# Energy of the complex He·Be: bounds proved in Lean

## Problem

I want rigorous lower and upper bounds on the ground-state energy of the complex He·Be, in hartree. It has 6 electrons, whose total spin is free. The Hamiltonian is the nonrelativistic Coulomb one, with fixed point nuclei, and the energy includes their repulsion. The Lean file below gives their positions in bohr.

## Result

The exact value is between -17.614394 and -17.568199. The bounds differ by 0.26% of the size of the lower one.

## The claim in Lean 4

```lean
import Mathlib

open MeasureTheory

abbrev Space := EuclideanSpace ℝ (Fin 3)

/-- `N` quantum particles: their masses, their potential energy, and a condition on their wave function. -/
structure Particles (N : ℕ) where
  mass : Fin N → ℝ
  potential : (Fin N → Space) → ℝ
  Allowed : ((Fin N → Space) → ℝ) → Prop

def Particles.IsState {N : ℕ} (S : Particles N) (ψ : (Fin N → Space) → ℝ) : Prop :=
  ContDiff ℝ (⊤ : ℕ∞) ψ ∧ HasCompactSupport ψ ∧ S.Allowed ψ ∧ ∫ x, ψ x ^ 2 = 1

noncomputable def kinetic {N : ℕ} (mass : Fin N → ℝ) (ψ : (Fin N → Space) → ℝ)
    (x : Fin N → Space) : ℝ :=
  ∑ i, ∑ k, fderiv ℝ ψ x (Pi.single i (EuclideanSpace.single k 1)) ^ 2 / (2 * mass i)

noncomputable def Particles.energy {N : ℕ} (S : Particles N) (ψ : (Fin N → Space) → ℝ) : ℝ :=
  ∫ x, (kinetic S.mass ψ x + S.potential x * ψ x ^ 2)

noncomputable def Particles.groundEnergy {N : ℕ} (S : Particles N) : ℝ :=
  sInf (S.energy '' {ψ | S.IsState ψ})

/-- The Pauli principle for electrons, of which the first `up` have spin up and the rest spin down. -/
def Pauli {N : ℕ} (up : ℕ) (ψ : (Fin N → Space) → ℝ) : Prop :=
  ∀ i j : Fin N, i ≠ j → (i.val < up ↔ j.val < up) → ∀ x, ψ (x ∘ Equiv.swap i j) = -ψ x

/-- The Coulomb energy of electrons at `x`, among nuclei given as (charge, position). -/
noncomputable def coulomb {N : ℕ} (nuclei : List (ℝ × Space)) (x : Fin N → Space) : ℝ :=
  ∑ i, ((∑ j ∈ Finset.Iio i, 1 / ‖x i - x j‖) - (nuclei.map fun n => n.1 / ‖x i - n.2‖).sum)

/-- The Coulomb repulsion of the nuclei, with each pair counted once. -/
noncomputable def nuclearRepulsion : List (ℝ × Space) → ℝ
  | [] => 0
  | n :: rest => (rest.map fun m => n.1 * m.1 / ‖n.2 - m.2‖).sum + nuclearRepulsion rest

/-- `N` electrons, `up` of them with spin up, among fixed nuclei. -/
noncomputable def molecule (N up : ℕ) (nuclei : List (ℝ × Space)) : Particles N where
  mass _ := 1
  potential x := coulomb nuclei x + nuclearRepulsion nuclei
  Allowed := Pauli up

/-- The same particles, with a further condition on their wave function. -/
def Particles.restrict {N : ℕ} (S : Particles N) (P : ((Fin N → Space) → ℝ) → Prop) : Particles N :=
  { S with Allowed := fun ψ => S.Allowed ψ ∧ P ψ }

/-- The same particles, with `V` added to their potential energy. -/
def Particles.perturb {N : ℕ} (S : Particles N) (V : (Fin N → Space) → ℝ) : Particles N :=
  { S with potential := fun x => S.potential x + V x }

/-- The energy levels, by the min-max principle. They are counted from 0, with multiplicity. -/
noncomputable def Particles.level {N : ℕ} (S : Particles N) (k : ℕ) : ℝ :=
  sInf {E | ∃ ψ : Fin (k + 1) → (Fin N → Space) → ℝ, ∀ c : Fin (k + 1) → ℝ, ∑ a, c a ^ 2 = 1 →
    S.IsState (∑ a, c a • ψ a) ∧ S.energy (∑ a, c a • ψ a) ≤ E}

noncomputable def mean {N : ℕ} (f ψ : (Fin N → Space) → ℝ) : ℝ :=
  ∫ x, f x * ψ x ^ 2

/-- The value of `A` in the ground state, or its least value if there are several: the lower limit of
`A ψ` as the energy of `ψ` tends to the lowest. -/
noncomputable def Particles.groundValue {N : ℕ} (S : Particles N) (A : ((Fin N → Space) → ℝ) → ℝ) : ℝ :=
  sSup {a | ∃ ε > 0, ∀ ψ, S.IsState ψ → S.energy ψ ≤ S.groundEnergy + ε → a ≤ A ψ}

noncomputable def nuclei : List (ℝ × Space) :=
  [(2, !₂[0, 0, -5.286]), (4, !₂[0, 0, 2.643])]

noncomputable def quantity : ℝ :=
  (molecule 6 3 nuclei).groundEnergy

def Claim (bound : ℝ) : Prop :=
  bound ≤ quantity
```

## Numerical facts

These assertions were checked in ball arithmetic. The proof assumes them, as the proposition `Facts` about exact real numbers, with their definitions in the namespace `Numerics`. A body of `...` stands for an array in the certificate.

```python
def sz(i0: Nat) -> Nat: ...
def pm(i0: Nat, i1: Nat) -> Nat: ...
def pinv(i0: Nat, i1: Nat) -> Nat: ...
def pmul(i0: Nat, i1: Nat) -> Nat: ...
def pdiv(i0: Nat, i1: Nat) -> Nat: ...
def psw(i0: Nat, i1: Nat) -> Nat: ...
def fc(i0: Nat) -> Nat: ...
def fp(i0: Nat) -> Nat: ...
def bx(i0: Nat) -> Nat: ...
def bw(i0: Nat) -> Nat: ...
def bz(i0: Nat) -> Nat: ...
def zf(i0: Nat, i1: Nat) -> Nat: ...
def cl(i0: Nat) -> Nat: ...
def ln(i0: Nat) -> Nat: ...
def li(i0: Nat, i1: Nat) -> Nat: ...
def lp(i0: Nat, i1: Nat) -> Nat: ...
def di(i0: Nat) -> Nat: ...
def dj(i0: Nat) -> Nat: ...
def dm(i0: Nat, i1: Nat) -> Nat: ...
def xf(i0: Nat, i1: Nat) -> Nat: ...
def d3(i0: Nat, i1: Nat) -> Nat: ...
def ex(i0: Nat) -> Nat: ...
def ey(i0: Nat) -> Nat: ...
def ez(i0: Nat) -> Nat: ...
def al(i0: Nat) -> Nat: ...
def ai(i0: Nat, i1: Nat) -> Nat: ...
def ja(i0: Nat) -> Nat: ...
def wn(i0: Nat) -> Nat: ...
def wi(i0: Nat, i1: Nat) -> Nat: ...
def wq(i0: Nat, i1: Nat) -> Nat: ...
def bk(i0: Nat) -> Nat: ...
def bp(i0: Nat) -> Nat: ...
def bn(i0: Nat) -> Nat: ...
def bi(i0: Nat, i1: Nat) -> Nat: ...
def rk(i0: Nat, i1: Nat) -> Nat: ...
def gn(i0: Nat) -> Nat: ...
def zn(i0: Nat, i1: Nat) -> Nat: ...
def GD(i0: Nat, i1: Nat, i2: Nat) -> Real: ...
def GS(i0: Nat) -> Real: ...
def GE(i0: Nat) -> Real: ...
def sg(i0: Nat) -> Real: ...
def pa(i0: Nat) -> Real: ...
def pv(i0: Nat) -> Real: ...
def pw(i0: Nat) -> Real: ...
def lc(i0: Nat) -> Real: ...
def ka(i0: Nat) -> Real: ...
def kc(i0: Nat) -> Real: ...
def gk(i0: Nat, i1: Nat) -> Real: ...
def fe(i0: Nat) -> Real: ...
def da(i0: Nat) -> Real: ...
def db(i0: Nat) -> Real: ...
def ac(i0: Nat, i1: Nat) -> Real: ...
def Cm(i0: Nat, i1: Nat) -> Real: ...
def Ud(i0: Nat, i1: Nat) -> Real: ...
def Yd(i0: Nat, i1: Nat) -> Real: ...
def gd(i0: Nat, i1: Nat) -> Real: ...
def Ld(i0: Nat, i1: Nat, i2: Nat) -> Real: ...
def YN(i0: Nat, i1: Nat) -> Real: ...
def YH(i0: Nat, i1: Nat) -> Real: ...
def zz(i0: Nat) -> Real: ...

RR = 7.929
nG = sz(0)
nv = sz(1)
nk = sz(2)
nf = sz(3)
nb = sz(4)
nl = sz(5)
ne = sz(6)
nP = sz(7)
nfe = sz(8)
nd = sz(9)
ndx = sz(10)
nt = sz(11)
MM = sz(12)
nj = sz(13)
nY = 170+MM+nj
nI = MM*MM+2
tk = 32767/32768
kap = 11/64
# ---- upper bound: correlated Gaussians ----
@table(nG,6,6)
def GA(i: Nat, a: Nat, b: Nat) -> Real:
    return GD(i,max(a,b),min(a,b))
@table(nG,6)
def GB(i: Nat, a: Nat) -> Real:
    return sum(GA(i,a,b)*GS(b) for b in range(6))
@table(nG)
def GC(i: Nat) -> Real:
    return GE(i)*exp(-sum(GB(i,a)*GS(a) for a in range(6)))
@table(nG,6,6)
def GQ(i: Nat, a: Nat, b: Nat) -> Real:
    return sum(GA(i,c,a)*GA(i,c,b) for c in range(6))
assert all(pm(p,a)<6 and pinv(p,a)<6 and pinv(p,pm(p,a))==a and pm(p,pinv(p,a))==a and pm(0,a)==a for p in range(72) for a in range(6))
assert all(pmul(p,q)<72 and pdiv(p,pmul(p,q))==q and sg(q)==sg(p)*sg(pmul(p,q)) and all(pinv(pmul(p,q),a)==pinv(p,pinv(q,a)) for a in range(6)) for p in range(72) for q in range(72))
assert all(a==b or a//3!=b//3 or (psw(a,b)<72 and sg(psw(a,b))==-1 and all(pinv(psw(a,b),c)==(b if c==a else a if c==b else c) for c in range(6))) for a in range(6) for b in range(6))
def piv(i: Nat, j: Nat, p: Nat) -> Real:
    def m(a: Nat, b: Nat) -> Real:
        return GA(i,a,b)+GA(j,pm(p,a),pm(p,b))
    w00 = m(0,0)
    w10 = m(1,0)
    l10 = w10/w00
    w11 = m(1,1) - w10*l10
    w20 = m(2,0)
    l20 = w20/w00
    w21 = m(2,1) - w20*l10
    l21 = w21/w11
    w22 = m(2,2) - w20*l20 - w21*l21
    w30 = m(3,0)
    l30 = w30/w00
    w31 = m(3,1) - w30*l10
    l31 = w31/w11
    w32 = m(3,2) - w30*l20 - w31*l21
    l32 = w32/w22
    w33 = m(3,3) - w30*l30 - w31*l31 - w32*l32
    w40 = m(4,0)
    l40 = w40/w00
    w41 = m(4,1) - w40*l10
    l41 = w41/w11
    w42 = m(4,2) - w40*l20 - w41*l21
    l42 = w42/w22
    w43 = m(4,3) - w40*l30 - w41*l31 - w42*l32
    l43 = w43/w33
    w44 = m(4,4) - w40*l40 - w41*l41 - w42*l42 - w43*l43
    w50 = m(5,0)
    l50 = w50/w00
    w51 = m(5,1) - w50*l10
    l51 = w51/w11
    w52 = m(5,2) - w50*l20 - w51*l21
    l52 = w52/w22
    w53 = m(5,3) - w50*l30 - w51*l31 - w52*l32
    l53 = w53/w33
    w54 = m(5,4) - w50*l40 - w51*l41 - w52*l42 - w53*l43
    l54 = w54/w44
    w55 = m(5,5) - w50*l50 - w51*l51 - w52*l52 - w53*l53 - w54*l54
    return min(w00,min(w11,min(w22,min(w33,min(w44,w55)))))
spi = sqrt(pi)
def cou(s: Real, d: Real, w: Real) -> Real:
    return abs(w)*(1+1/s) if abs(w)<0.000000000001 else w*2/spi/sqrt(s)*boys(0,d*d/s)
def elt(i: Nat, j: Nat, p: Nat) -> Real:
    def m(a: Nat, b: Nat) -> Real:
        return GA(i,a,b)+GA(j,pm(p,a),pm(p,b))
    w00 = m(0,0)
    w10 = m(1,0)
    l10 = w10/w00
    w11 = m(1,1) - w10*l10
    w20 = m(2,0)
    l20 = w20/w00
    w21 = m(2,1) - w20*l10
    l21 = w21/w11
    w22 = m(2,2) - w20*l20 - w21*l21
    w30 = m(3,0)
    l30 = w30/w00
    w31 = m(3,1) - w30*l10
    l31 = w31/w11
    w32 = m(3,2) - w30*l20 - w31*l21
    l32 = w32/w22
    w33 = m(3,3) - w30*l30 - w31*l31 - w32*l32
    w40 = m(4,0)
    l40 = w40/w00
    w41 = m(4,1) - w40*l10
    l41 = w41/w11
    w42 = m(4,2) - w40*l20 - w41*l21
    l42 = w42/w22
    w43 = m(4,3) - w40*l30 - w41*l31 - w42*l32
    l43 = w43/w33
    w44 = m(4,4) - w40*l40 - w41*l41 - w42*l42 - w43*l43
    w50 = m(5,0)
    l50 = w50/w00
    w51 = m(5,1) - w50*l10
    l51 = w51/w11
    w52 = m(5,2) - w50*l20 - w51*l21
    l52 = w52/w22
    w53 = m(5,3) - w50*l30 - w51*l31 - w52*l32
    l53 = w53/w33
    w54 = m(5,4) - w50*l40 - w51*l41 - w52*l42 - w53*l43
    l54 = w54/w44
    w55 = m(5,5) - w50*l50 - w51*l51 - w52*l52 - w53*l53 - w54*l54
    n10 = -l10
    n21 = -l21
    n20 = -l20 - n21*l10
    n32 = -l32
    n31 = -l31 - n32*l21
    n30 = -l30 - n31*l10 - n32*l20
    n43 = -l43
    n42 = -l42 - n43*l32
    n41 = -l41 - n42*l21 - n43*l31
    n40 = -l40 - n41*l10 - n42*l20 - n43*l30
    n54 = -l54
    n53 = -l53 - n54*l43
    n52 = -l52 - n53*l32 - n54*l42
    n51 = -l51 - n52*l21 - n53*l31 - n54*l41
    n50 = -l50 - n51*l10 - n52*l20 - n53*l30 - n54*l40
    v00 = 1/w00
    v10 = n10/w11
    v11 = 1/w11
    v20 = n20/w22
    v21 = n21/w22
    v22 = 1/w22
    v30 = n30/w33
    v31 = n31/w33
    v32 = n32/w33
    v33 = 1/w33
    v40 = n40/w44
    v41 = n41/w44
    v42 = n42/w44
    v43 = n43/w44
    v44 = 1/w44
    v50 = n50/w55
    v51 = n51/w55
    v52 = n52/w55
    v53 = n53/w55
    v54 = n54/w55
    v55 = 1/w55
    c00 = v00 + v10*n10 + v20*n20 + v30*n30 + v40*n40 + v50*n50
    c10 = v10 + v20*n21 + v30*n31 + v40*n41 + v50*n51
    c11 = v11 + v21*n21 + v31*n31 + v41*n41 + v51*n51
    c20 = v20 + v30*n32 + v40*n42 + v50*n52
    c21 = v21 + v31*n32 + v41*n42 + v51*n52
    c22 = v22 + v32*n32 + v42*n42 + v52*n52
    c30 = v30 + v40*n43 + v50*n53
    c31 = v31 + v41*n43 + v51*n53
    c32 = v32 + v42*n43 + v52*n53
    c33 = v33 + v43*n43 + v53*n53
    c40 = v40 + v50*n54
    c41 = v41 + v51*n54
    c42 = v42 + v52*n54
    c43 = v43 + v53*n54
    c44 = v44 + v54*n54
    c50 = v50
    c51 = v51
    c52 = v52
    c53 = v53
    c54 = v54
    c55 = v55
    def C(a: Nat, b: Nat) -> Real:
        return ((c00 if b==0 else (c10 if b==1 else (c20 if b==2 else (c30 if b==3 else (c40 if b==4 else c50))))) if a==0 else ((c10 if b==0 else (c11 if b==1 else (c21 if b==2 else (c31 if b==3 else (c41 if b==4 else c51))))) if a==1 else ((c20 if b==0 else (c21 if b==1 else (c22 if b==2 else (c32 if b==3 else (c42 if b==4 else c52))))) if a==2 else ((c30 if b==0 else (c31 if b==1 else (c32 if b==2 else (c33 if b==3 else (c43 if b==4 else c53))))) if a==3 else ((c40 if b==0 else (c41 if b==1 else (c42 if b==2 else (c43 if b==3 else (c44 if b==4 else c54))))) if a==4 else (c50 if b==0 else (c51 if b==1 else (c52 if b==2 else (c53 if b==3 else (c54 if b==4 else c55))))))))))
    @table(6)
    def h(a: Nat) -> Real:
        return GB(i,a)+GB(j,pm(p,a))
    @table(6)
    def mu(a: Nat) -> Real:
        return sum(C(a,b)*h(b) for b in range(6))
    det = w00*w11*w22*w33*w44*w55
    w = GC(i)*GC(j)*sg(p)/sqrt(det)**3*exp(sum(h(a)*mu(a) for a in range(6)))
    return w*(3*sum(GA(i,a,a)-sum(GQ(i,a,b)*C(a,b) for b in range(6)) for a in range(6))-2*sum((sum(GA(i,a,b)*mu(b) for b in range(6))-GB(i,a))**2 for a in range(6))+8/RR-zz(2))+sum(sum(cou(C(a,a)+C(b,b)-2*C(a,b),mu(a)-mu(b),w) for b in range(a))+cou(C(a,a),mu(a)+5.286,-2*w)+cou(C(a,a),mu(a)-2.643,-4*w) for a in range(6))
assert all(0<piv(i,j,p) for i in range(nG) for j in range(i+1) for p in range(72))
assert show(sum(sum(2*sum(elt(i,j,p) for p in range(72)) for j in range(i))+sum(elt(i,i,p) for p in range(72)) for i in range(nG))) < 0
# ---- radial inequalities ----
def pd(k: Nat) -> Real:
    return pv(k)-pw(k)-((kap-1/16)/6 if k==0 else 0)
def low(a: Real, c: Real, x: Real, y: Real) -> Real:
    return c if a==0 else 0 if c==0 else c*exp(-a*x**2) if c<0 else 0 if y<0 else c*exp(-a*y**2)
def gr(t: Nat, i: Nat) -> Real:
    return gk(t,i//64)+(gk(t,i//64+1)-gk(t,i//64))*(i%64)/64
def gy(t: Nat, i: Nat) -> Real:
    return gr(t,i+1) if i<gn(t) else -1
def gi(t: Nat, i: Nat) -> Real:
    return 1/gr(t,i+1) if i<gn(t) else 0
assert 0<nv and pa(0)==0 and all(0<=pa(k) and (pw(k)==0 or (0<pw(k) and 0<pa(k))) for k in range(nv)) and all(0<=ka(k) for k in range(nk))
assert all(gr(t,0)==0 and all(0<=gr(t,i) for i in range(gn(t)+1)) for t in range(3))
assert all((gr(0,i)+2*0.0000041)/(gr(0,i)+0.0000041)**2 <= sum(low(pa(k),pv(k),gr(0,i),gy(0,i)) for k in range(nv)) for i in range(gn(0)+1))
assert all(0 <= sum(low(pa(k),-lc(k),gr(1,i),gy(1,i)) for k in range(nv))+tk/6*220*gi(1,i)/(gy(1,i)+4)**2 and 1/192 <= sum(low(pa(k),lc(k)-pd(k),gr(1,i),gy(1,i)) for k in range(nv)) for i in range(gn(1)+1))
def uok(u: Real, v: Real) -> Real:
    return min(u,u*v-1)
assert all(0<uok(sum(low(ka(k),kc(k),gr(2,i),gy(2,i)) for k in range(nk)),gi(2,i)+0.000011+sum(low(pa(k),-pw(k),gr(2,i),gy(2,i)) for k in range(nv))) for i in range(gn(2)+1))
# ---- storage of symmetric tables ----
def eA(h: Nat, i: Nat, j: Nat) -> Nat:
    return max(i,j)-h if h<=max(i,j) else h-1-max(i,j)
def eB(h: Nat, i: Nat, j: Nat) -> Nat:
    return min(i,j) if h<=max(i,j) else 2*h-min(i,j)
def dA(h: Nat, r: Nat, c: Nat) -> Nat:
    return r+h if c<=r+h else h-1-r
def dB(h: Nat, r: Nat, c: Nat) -> Nat:
    return c if c<=r+h else 2*h-c
# ---- one-dimensional integrals ----
def mom(n: Nat, P: Real, v: Real, s: Real, x: Real, y: Real) -> Real:
    return y if n==0 else mom(n-1,P,v,s+v,y,P*y+s*x)
@table(24,24)
def bc(i: Nat, t: Nat) -> Real:
    return choose(i,t)*RR**(i-t)
def I0(a: Real, b: Real, i: Nat, j: Nat) -> Real:
    v = 0.5/(a+b)
    P = b*RR/(a+b)
    Q = P-RR
    return sqrt(spi*spi/(a+b))*exp(-a*P*RR)*(mom(i,P,v,0,0,1) if j==0 else sum(bc(i,t)*mom(j+t,Q,v,0,0,1) for t in range(i+1)))
def fa(n: Nat) -> Real:
    return fe(n) if fc(n)==0 else 0
def fb(n: Nat) -> Real:
    return 0 if fc(n)==0 else fe(n)
def fi(n: Nat, i: Nat) -> Nat:
    return i if fc(n)==0 else 0
def fj(n: Nat, i: Nat) -> Nat:
    return 0 if fc(n)==0 else i
def qa(k: Nat) -> Real:
    return pa(k) if k<nv else 0
def qb(k: Nat) -> Real:
    return 0 if k<nv else pa(k-nv)
def I1(n: Nat, i: Nat, m: Nat, j: Nat, k: Nat, l: Nat) -> Real:
    return I0(fa(n)+fa(m)+qa(k)+qa(l),fb(n)+fb(m)+qb(k)+qb(l),fi(n,i)+fi(m,j),fj(n,i)+fj(m,j))
def dco(d: Nat, n: Nat, t: Nat) -> Real:
    return 1 if d==0 else -2*fe(n)*(2*fp(n)+1) if t==0 else 4*fe(n)**2 if t==1 else real(fp(n)*(fp(n)-1))
def dpw(n: Nat, t: Nat) -> Nat:
    return fp(n) if t==0 else fp(n)+2 if t==1 else fp(n)-2
def I2(d: Nat, n: Nat, e: Nat, m: Nat, k: Nat) -> Real:
    return sum(dco(d,n,t)*dco(e,m,u)*I1(n,dpw(n,t),m,dpw(m,u),k,0) for t in range(2*d+1) for u in range(2*e+1))
assert all(0<fe(n) for n in range(nf)) and all(bx(a)<nf and bw(a)<nf and bz(a)<nf for a in range(nb)) and ne<=nb and nP<=ne
@table(2,nf,nf,nv+nv)
def TA(d: Nat, n: Nat, m: Nat, k: Nat) -> Real:
    return I2(d,n,0,m,k)
@table(2,2,nf,nf)
def TB(d: Nat, e: Nat, n: Nat, m: Nat) -> Real:
    return I2(d,n,e,m,0)
def dd(x: Nat, c: Nat) -> Nat:
    return 1 if x==c else 0
def Pb(x: Nat, y: Nat, a: Nat, b: Nat) -> Real:
    return TB(dd(x,0),dd(y,0),bx(a),bx(b))*TB(dd(x,1),dd(y,1),bw(a),bw(b))*TB(dd(x,2),dd(y,2),bz(a),bz(b))
@table(nb,nb)
def SS(a: Nat, b: Nat) -> Real:
    return Pb(3,3,a,b)
# ---- orthonormal orbitals ----
assert all(ai(k,t)<nP for k in range(MM) for t in range(al(k)))
@table(MM,MM)
def SA(k: Nat, l: Nat) -> Real:
    return sum(ac(k,t)*sum(ac(l,u)*SS(ai(k,t),ai(l,u)) for u in range(al(l))) for t in range(al(k)))
@table(MM,MM)
def SC(k: Nat, p: Nat) -> Real:
    return sum(Cm(p,l)*SA(k,l) for l in range(MM))
@table(MM,MM)
def OO(p: Nat, k: Nat) -> Real:
    return Cm(p,k)-sum(sum(OO(q,l)*SC(l,p) for l in range(MM))/sum(OO(q,l)*SC(l,q) for l in range(MM))*OO(q,k) for q in range(p))
def ON(p: Nat) -> Real:
    return sum(OO(p,l)*SC(l,p) for l in range(MM))
assert all(0<ON(p) for p in range(MM))
@table(MM,MM)
def CO(p: Nat, k: Nat) -> Real:
    return 1/sqrt(ON(p))*OO(p,k)
@table(nY,nb)
def Yc(i: Nat, a: Nat) -> Real:
    return sum(CO(i-170,k)*sum(ac(k,t) if ai(k,t)==a else 0 for t in range(al(k))) for k in range(MM)) if 170<=i and i<170+MM else Yd(i,a)
# ---- the sum of squares ----
def Xf(o: Nat, I: Nat, J: Nat) -> Real:
    return sum(0 if Ld(o,I,c)==0 else Ld(o,I,c)*Ld(o,J,c) for c in range(rk(o,bk(I))))/17592186044416 if bk(I)==bk(J) else 0
hI = (nI+1)//2
@table(3, hI, 2*hI+1, )
def XXT(o: Nat, r: Nat, c: Nat, ) -> Real:
    return Xf(o, dA(hI,r,c), dB(hI,r,c), )
def XX(o: Nat, i: Nat, j: Nat, ) -> Real:
    return XXT(o, eA(hI,i,j), eB(hI,i,j), )
def X4(o: Nat, p: Nat, q: Nat, r: Nat, s: Nat) -> Real:
    return XX(o,p*MM+q,r*MM+s)
def ke(p: Nat, q: Nat) -> Real:
    return 1 if p==q else 0
@table(MM,MM)
def XN(p: Nat, q: Nat) -> Real:
    return sum(YN(p,c)*YN(q,c) for c in range(MM))
@table(MM,MM)
def XH(p: Nat, q: Nat) -> Real:
    return sum(YH(p,c)*YH(q,c) for c in range(MM))
def x2(a: Nat, b: Nat, c: Nat, d: Nat) -> Real:
    return X4(0,c,a,b,d)-X4(1,d,a,b,c)-X4(1,c,a,b,d)/2+X4(2,a,b,c,d)+ke(b,d)*(XH(a,c)-XN(a,c)+zz(1)**2*ke(a,c))
@table(MM,MM)
def x1(a: Nat, b: Nat) -> Real:
    return sum(X4(0,p,a,p,b)+3/2*X4(1,p,a,p,b)-2*X4(2,p,a,p,b)-2*X4(2,a,p,b,p)+X4(2,p,a,b,p)+X4(2,a,p,p,b) for p in range(MM))+2*XX(0,MM*MM,a*MM+b)+5*XN(a,b)-5*XH(a,b)-ke(a,b)*(2*sum(XH(p,p) for p in range(MM))+zz(0)**2+10*zz(1)**2)
x0 = XX(0,MM*MM,MM*MM)+sum(4*X4(2,p,q,p,q)-2*X4(2,p,q,q,p) for p in range(MM) for q in range(MM))+12*sum(XH(p,p) for p in range(MM))+6*zz(0)**2+30*zz(1)**2
assert -17.614394 <= show(8/RR-13*sum(pw(k) for k in range(nv))-8*sum(pw(k)*exp(-pa(k)*RR**2) for k in range(nv))-6*kap-15*0.000011-x0) and zz(2) < -17.568199
# ---- one-electron inequality ----
def TVf(n: Nat, m: Nat, u: Nat, v: Nat) -> Real:
    return I1(n,fp(n),m,fp(m),dA(nv,u,v),dB(nv,u,v))
hf = nf//2
hb = nb//2
hl = nl//2
@table(hf, 2*hf+1, nv, 2*nv+1, )
def TVT(r: Nat, c: Nat, u: Nat, v: Nat, ) -> Real:
    return TVf(dA(hf,r,c), dB(hf,r,c), u, v, )
def TV(i: Nat, j: Nat, u: Nat, v: Nat, ) -> Real:
    return TVT(eA(hf,i,j), eB(hf,i,j), u, v, )
assert all(zf(n,m)==0 or all(TA(0,n,m,k)==0 and TA(1,n,m,k)==0 and all(TV(n,m,eA(nv,k,l),eB(nv,k,l))==0 for l in range(nv)) for k in range(nv)) for n in range(nf) for m in range(nf))
@table(3,nv+nv)
def vc(s: Nat, k: Nat) -> Real:
    return -4*(lc(k) if s==0 else 0 if s==1 else pd(k)) if k<nv else -2*(0 if s==0 else lc(k-nv) if s==1 else pd(k-nv))
def ts(s: Nat) -> Real:
    return 4*tk/6 if s==0 else 2*tk/6 if s==1 else tk
def ds(s: Nat) -> Real:
    return 1/48 if s==0 else 1/96 if s==1 else 1/16
def kx(k: Nat) -> Nat:
    return k if k<nv else k-nv
def Pv(s: Nat, x: Nat, a: Nat, b: Nat) -> Real:
    return sum(vc(s,k)*(TA(dd(x,0),bx(a),bx(b),kx(k))*TA(dd(x,1),bw(a),bw(b),kx(k))*TA(dd(x,2),bz(a),bz(b),k)) for k in range(nv+nv)) if zf(bx(a),bx(b))==0 and zf(bw(a),bw(b))==0 else 0
def PV(s: Nat, a: Nat, b: Nat) -> Real:
    @table(nv,nv)
    def xy(k: Nat, l: Nat) -> Real:
        return TVT(eA(hf,bx(a),bx(b)),eB(hf,bx(a),bx(b)),eA(nv,k,l),eB(nv,k,l))*TVT(eA(hf,bw(a),bw(b)),eB(hf,bw(a),bw(b)),eA(nv,k,l),eB(nv,k,l)) if l<=k else 0
    r = eA(hf,bz(a),bz(b))
    c = eB(hf,bz(a),bz(b))
    def f(k: Nat, l: Nat) -> Real:
        return vc(s,l)*(xy(max(kx(k),kx(l)),min(kx(k),kx(l)))*TVT(r,c,eA(nv,k,l),eB(nv,k,l)))
    return sum(0 if vc(s,k)==0 else vc(s,k)*(2*sum(f(k,l) for l in range(k))+f(k,k)) for k in range(nv+nv))
def Hf(s: Nat, o: Nat, a: Nat, b: Nat) -> Real:
    return -ts(s)/2*sum(Pb(x,3,a,b) for x in range(3))+Pv(s,3,a,b) if o==0 else ts(s)**2/4*sum(Pb(x,y,a,b) for x in range(3) for y in range(3))-ts(s)/2*sum(Pv(s,x,a,b)+Pv(s,x,b,a) for x in range(3))+(PV(s,a,b) if zf(bx(a),bx(b))==0 and zf(bw(a),bw(b))==0 else 0)
def Hm(o: Nat, a: Nat, b: Nat) -> Real:
    return Hf(2,o,a,b)
@table(2,2,hl,2*hl+1)
def HLT(s: Nat, o: Nat, r: Nat, c: Nat) -> Real:
    return Hf(s,o,dA(hl,r,c),dB(hl,r,c)) if fc(bz(dA(hl,r,c)))==s and fc(bz(dB(hl,r,c)))==s else 0
def HL(s: Nat, o: Nat, a: Nat, b: Nat) -> Real:
    return HLT(s,o,eA(hl,a,b),eB(hl,a,b)) if fc(bz(max(a,b)))==s and fc(bz(min(a,b)))==s else Hf(s,o,max(a,b),min(a,b))
@table(2, hb, 2*hb+1, )
def HMT(o: Nat, r: Nat, c: Nat, ) -> Real:
    return Hm(o, dA(hb,r,c), dB(hb,r,c), )
def HM(o: Nat, i: Nat, j: Nat, ) -> Real:
    return HMT(o, eA(hb,i,j), eB(hb,i,j), )
def HH(s: Nat, o: Nat, a: Nat, b: Nat) -> Real:
    return HM(o,a,b) if s==2 else HL(s,o,a,b)
# rows 0..169 are the Lehmann vectors, and row 170+i solves for the function i
def so(i: Nat) -> Nat:
    return min(i//85,2)
@table(170,nb)
def SF(i: Nat, b: Nat) -> Real:
    return sum(0 if Yd(i,a)==0 else Yd(i,a)*SS(a,b) for a in range(nb))
@table(170,nY)
def FU(k: Nat, i: Nat) -> Real:
    return sum(Ud(170+i,b)*SF(k,b) for b in range(nb))
@table(170+nY,nb)
def Qc(i: Nat, a: Nat) -> Real:
    return Yc(i,a) if i<170 else Yc(i-170,a)-sum(FU(k,i-170)*Yc(k,a) for k in range(170))
assert all(all(li(cl(i),t)<nb and lp(cl(i),li(cl(i),t))==t for t in range(ln(cl(i)))) and all((lp(cl(i),a)<ln(cl(i)) and li(cl(i),lp(cl(i),a))==a) or (Ud(i,a)==0 and Qc(i,a)==0) for a in range(nb)) for i in range(170+nY))
def Mf(o: Nat, i: Nat, b: Nat) -> Real:
    return sum(Qc(i,li(cl(i),t))*SS(b,li(cl(i),t)) for t in range(ln(cl(i)))) if o==2 else sum(0 if Ud(i,li(cl(i),t))==0 else Ud(i,li(cl(i),t))*HH(so(i),o,b,li(cl(i),t)) for t in range(ln(cl(i))))
@table(3,170+nY,nb)
def MT(o: Nat, i: Nat, b: Nat) -> Real:
    return 0 if i<170 and (nl<=b or fc(bz(b))!=so(i)) else Mf(o,i,b)
def Mg(o: Nat, i: Nat, b: Nat) -> Real:
    return Mf(o,i,b) if i<170 and (nl<=b or fc(bz(b))!=so(i)) else MT(o,i,b)
def GG(i: Nat, j: Nat) -> Real:
    def f(o: Nat) -> Real:
        return sum(Ud(i,li(cl(i),t))*Mg(o,j,li(cl(i),t)) for t in range(ln(cl(i))))
    def g(o: Nat) -> Real:
        return sum(Qc(i,li(cl(i),t))*Mg(o,j,li(cl(i),t)) for t in range(ln(cl(i))))
    return f(0)+(f(1)-2*g(0)+g(2))/ds(so(j))
assert all(psd(85, lambda i, j: -GG(85*s+i,85*s+j)-ke(i,j)) for s in range(2))
@table(nY,nY)
def G0(i: Nat, j: Nat) -> Real:
    return GG(170+i,170+j)+sum(FU(k,i)*FU(k,j) for k in range(170))
def G1(i: Nat, j: Nat) -> Real:
    return (G0(i,j)+G0(j,i))/2+ke(i,j)/1000000000000
def N1(i: Nat, j: Nat) -> Real:
    return x1(i-170,j-170) if 170<=i and i<170+MM and 170<=j and j<170+MM else ke(i,j)
@table(nY,nY)
def NG(k: Nat, j: Nat) -> Real:
    return sum(N1(k,l)*G1(l,j) for l in range(nY))
assert psd(nY, lambda i, j: G1(i,j)-ke(i,j)/10000000000000)
assert psd(nY, lambda i, j: G1(i,j)-sum(G1(k,i)*NG(k,j) for k in range(nY)))
# ---- two-electron integrals ----
@table(nd)
def dp(d: Nat) -> Real:
    return da(d)+db(d)
@table(nd)
def dP(d: Nat) -> Real:
    return db(d)*RR/dp(d)
@table(nd,17,18)
def EE(d: Nat, s: Nat, t: Nat) -> Real:
    return 0 if s<t else exp(-da(d)*dP(d)*RR) if s==0 else (dP(d)-(0 if s<=di(d) else RR))*EE(d,s-1,t)+(t+1)*EE(d,s-1,t+1)+(0 if t==0 else EE(d,s-1,t-1)/(2*dp(d)))
@table(nd,17)
def EN(d: Nat, t: Nat) -> Real:
    return (-1)**t*EE(d,di(d)+dj(d),t)
def hs(n: Nat, d: Nat, e: Nat, s: Nat, P: Real, v: Real, w: Real, x: Real, y: Real) -> Real:
    c = sum(EN(d,s-(di(e)+dj(e))+t)*EE(e,di(e)+dj(e),s-(s-(di(e)+dj(e))+t)) for t in range(min(s,di(d)+dj(d))+1-(s-(di(e)+dj(e)))))*y
    return c if n==0 else c+hs(n-1,d,e,s+1,P,v,w+v,y,P*y+w*x)
def JJ(d: Nat, e: Nat, k: Nat) -> Real:
    D = dp(d)*dp(e)+ka(k)*(dp(d)+dp(e))
    m = dp(d)*dp(e)*ka(k)/D
    z = dP(d)-dP(e)
    return spi*spi/sqrt(D)*exp(-m*z**2)*hs(di(d)+dj(d)+(di(e)+dj(e)),d,e,0,2*m*z,-2*m,0,0,1)
def JZ(d: Nat, e: Nat, k: Nat) -> Real:
    return kc(k)*JJ(d,e,k)
hd = sz(14)//2
ht = nt//2
hM = (MM+1)//2
hP = (nP+1)//2
@table(ndx,ndx,nk)
def TX(d: Nat, e: Nat, k: Nat) -> Real:
    return JJ(d,e,k)
@table(hd,2*hd+1,nk)
def TZT(r: Nat, c: Nat, k: Nat) -> Real:
    return 0 if zn(r,c)==0 else JZ(dA(hd,r,c),dB(hd,r,c),k)
assert all(0<=da(d) and 0<=db(d) and 0<dp(d) for d in range(nd)) and all(xf(d,e)==0 or all(TX(d,e,k)==0 for k in range(nk)) for d in range(ndx) for e in range(ndx))
assert all(dm(n,m)<nd and da(dm(n,m))==fa(n)+fa(m) and db(dm(n,m))==fb(n)+fb(m) and di(dm(n,m))==fi(n,fp(n))+fi(m,fp(m)) and dj(dm(n,m))==fj(n,fp(n))+fj(m,fp(m)) for n in range(nfe) for m in range(nfe))
assert all(bx(a)<nfe and bw(a)<nfe and bz(a)<nfe and all(dm(bx(a),bx(b))<ndx and dm(bw(a),bw(b))<ndx for b in range(ne)) for a in range(ne))
def E6(x: Nat, y: Nat, z: Nat, u: Nat, v: Nat, w: Nat) -> Real:
    r = eA(hd,z,w)
    c = eB(hd,z,w)
    return (sum(TX(x,u,k)*TX(y,v,k)*JZ(dA(hd,r,c),dB(hd,r,c),k) for k in range(nk)) if zn(r,c)==0 else sum(TX(x,u,k)*TX(y,v,k)*TZT(r,c,k) for k in range(nk))) if xf(x,u)==0 and xf(y,v)==0 else 0
def ER(a: Nat, b: Nat, c: Nat, d: Nat) -> Real:
    return E6(dm(bx(a),bx(c)),dm(bw(a),bw(c)),dm(bz(a),bz(c)),dm(bx(b),bx(d)),dm(bw(b),bw(d)),dm(bz(b),bz(d)))
def E3f(d: Nat, e: Nat) -> Real:
    return E6(ex(d),ey(d),ez(d),ex(e),ey(e),ez(e))
assert all(ex(d3(a,c))==dm(bx(a),bx(c)) and ey(d3(a,c))==dm(bw(a),bw(c)) and ez(d3(a,c))==dm(bz(a),bz(c)) for a in range(nP) for c in range(nP))
@table(ht, 2*ht+1, )
def E3T(r: Nat, c: Nat, ) -> Real:
    return E3f(dA(ht,r,c), dB(ht,r,c), )
def E3(i: Nat, j: Nat, ) -> Real:
    return E3T(eA(ht,i,j), eB(ht,i,j), )
def T1f(e: Nat, k: Nat, l: Nat) -> Real:
    return sum(ac(k,t)*sum(ac(l,u)*E3(d3(ai(k,t),ai(l,u)),e) for u in range(al(l))) for t in range(al(k)))
@table(nt, hM, 2*hM+1, )
def T1T(e: Nat, r: Nat, c: Nat, ) -> Real:
    return T1f(e, dA(hM,r,c), dB(hM,r,c), )
def T1(e: Nat, i: Nat, j: Nat, ) -> Real:
    return T1T(e, eA(hM,i,j), eB(hM,i,j), )
def T2f(k: Nat, l: Nat, m: Nat, n: Nat) -> Real:
    return sum(ac(m,t)*sum(ac(n,u)*T1(d3(ai(m,t),ai(n,u)),k,l) for u in range(al(n))) for t in range(al(m)))
@table(MM, MM, hM, 2*hM+1, )
def T2T(k: Nat, l: Nat, r: Nat, c: Nat, ) -> Real:
    return T2f(k, l, dA(hM,r,c), dB(hM,r,c), )
def T2(k: Nat, l: Nat, i: Nat, j: Nat, ) -> Real:
    return T2T(k, l, eA(hM,i,j), eB(hM,i,j), )
def T3f(p: Nat, l: Nat, m: Nat, n: Nat) -> Real:
    return sum(CO(p,k)*T2(k,l,m,n) for k in range(MM))
@table(MM, MM, hM, 2*hM+1, )
def T3T(p: Nat, l: Nat, r: Nat, c: Nat, ) -> Real:
    return T3f(p, l, dA(hM,r,c), dB(hM,r,c), )
def T3(p: Nat, l: Nat, i: Nat, j: Nat, ) -> Real:
    return T3T(p, l, eA(hM,i,j), eB(hM,i,j), )
def T4f(p: Nat, r: Nat, m: Nat, n: Nat) -> Real:
    return sum(CO(r,l)*T3(p,l,m,n) for l in range(MM))
@table(MM, MM, hM, 2*hM+1, )
def T4T(p: Nat, x: Nat, r: Nat, c: Nat, ) -> Real:
    return T4f(p, x, dA(hM,r,c), dB(hM,r,c), )
def T4(p: Nat, x: Nat, i: Nat, j: Nat, ) -> Real:
    return T4T(p, x, eA(hM,i,j), eB(hM,i,j), )
@table(MM,MM,MM,MM)
def T5(p: Nat, r: Nat, q: Nat, n: Nat) -> Real:
    return sum(CO(q,m)*T4(p,r,m,n) for m in range(MM))
def T6(p: Nat, r: Nat, q: Nat, s: Nat) -> Real:
    return sum(CO(s,n)*T5(p,r,q,n) for n in range(MM))
# the two extra pair functions
def WA(o: Nat, a: Nat, b: Nat) -> Real:
    return sum(Yd(170+MM+j,a)*gd(j,b) if ja(j)==o else 0 for j in range(nj))
@table(2,ne*ne)
def WC(o: Nat, I: Nat) -> Real:
    return WA(o,I//ne,I%ne)+WA(o,I%ne,I//ne) if I%ne<I//ne else WA(o,I//ne,I%ne) if I%ne==I//ne else 0
assert all(a<ne or Yd(170+MM+j,a)==0 for j in range(nj) for a in range(nb))
assert all(all(wi(o,t)<ne*ne and wq(o,wi(o,t))==t for t in range(wn(o))) and all((wq(o,I)<wn(o) and wi(o,wq(o,I))==I) or WC(o,I)==0 for I in range(ne*ne)) for o in range(2))
def WPf(o: Nat, c: Nat, d: Nat) -> Real:
    return sum(WC(o,wi(o,t))*(ER(wi(o,t)//ne,wi(o,t)%ne,c,d)+ER(wi(o,t)//ne,wi(o,t)%ne,d,c)) for t in range(wn(o)))
@table(2, hP, 2*hP+1, )
def WPT(o: Nat, r: Nat, c: Nat, ) -> Real:
    return WPf(o, dA(hP,r,c), dB(hP,r,c), )
def WP(o: Nat, i: Nat, j: Nat, ) -> Real:
    return WPT(o, eA(hP,i,j), eB(hP,i,j), )
def WWf(o: Nat, v: Nat) -> Real:
    return sum(WC(v,wi(v,t))*(2*WPf(o,wi(v,t)//ne,wi(v,t)%ne)) for t in range(wn(v)))
@table(1, 2*1+1, )
def WWT(r: Nat, c: Nat, ) -> Real:
    return WWf(dA(1,r,c), dB(1,r,c), )
def WW(i: Nat, j: Nat, ) -> Real:
    return WWT(eA(1,i,j), eB(1,i,j), )
@table(2,MM,MM)
def W1(o: Nat, k: Nat, l: Nat) -> Real:
    return sum(ac(k,t)*sum(ac(l,u)*WP(o,ai(k,t),ai(l,u)) for u in range(al(l))) for t in range(al(k)))
@table(2,MM,MM)
def W2(o: Nat, p: Nat, q: Nat) -> Real:
    return sum(CO(p,k)*sum(CO(q,l)*W1(o,k,l) for l in range(MM)) for k in range(MM))
@table(2)
def WG(o: Nat) -> Real:
    return sum(sum(0 if gd(j,a)==0 else gd(j,a)*sum(gd(j,b)*SS(a,b) for b in range(ne)) for a in range(ne)) if ja(j)==o else 0 for j in range(nj))
def Uf(I: Nat, J: Nat) -> Real:
    return (T6(I//MM,J//MM,I%MM,J%MM) if J<MM*MM else W2(J-MM*MM,I//MM,I%MM)) if I<MM*MM else (W2(I-MM*MM,J//MM,J%MM) if J<MM*MM else WW(I-MM*MM,J-MM*MM))
def Zf(I: Nat, J: Nat) -> Real:
    return x2(I//MM,I%MM,J//MM,J%MM)+x2(I%MM,I//MM,J%MM,J//MM) if I<MM*MM and J<MM*MM else -1/(2*WG(I-MM*MM)) if I==J else 0
assert all(0<WG(o) for o in range(2)) and all(bk(I)<4 and bp(I)<bn(bk(I)) and bi(bk(I),bp(I))==I for I in range(nI)) and all(bi(b,i)<nI and bk(bi(b,i))==b and bp(bi(b,i))==i for b in range(4) for i in range(bn(b)))
assert all(bk(I)==bk(J) or (Uf(I,J)==0 and Zf(I,J)==0) for I in range(nI) for J in range(nI))
@table(4,bn(0),bn(0))
def UB(b: Nat, j: Nat, i: Nat) -> Real:
    return Uf(bi(b,i),bi(b,j)) if i<bn(b) and j<bn(b) else 0
@table(4,bn(0),bn(0))
def ZB(b: Nat, i: Nat, j: Nat) -> Real:
    return Zf(bi(b,i),bi(b,j)) if i<bn(b) and j<bn(b) else 0
@table(4,bn(0),bn(0))
def ZU(b: Nat, j: Nat, k: Nat) -> Real:
    return sum(ZB(b,k,l)*UB(b,j,l) for l in range(bn(b))) if k<bn(b) and j<bn(b) else 0
assert all(psd(bn(b), lambda i, j: UB(b,j,i)-ke(i,j)/10000000000000) for b in range(4))
assert all(psd(bn(b), lambda i, j: UB(b,j,i)-sum(UB(b,i,k)*ZU(b,j,k) for k in range(bn(b)))) for b in range(4))
```

The certificate's arrays, by value or by size: Ld: 3 × 3252 × 141; rk = [[119, 71, 71, 38], [141, 71, 71, 37], [2, 0, 0, 0]]; bk: 3252; YN: 57 × 57; YH: 57 × 57; zz = [0.0031622776601683794, 0.3207352957945693, -17.5682]; GD: 294 × 6 × 6; GE: 294; GS = [2.643, 2.643, -5.286, 2.643, 2.643, -5.286]; pm: 72 × 6; pinv: 72 × 6; pmul: 72 × 72; pdiv: 72 × 72; sg: 72; psw: 6 × 6; pa: 31; pv: 31; pw: 31; lc: 31; ka: 17; kc: 17; gk: 3 × 19103; gn = [671680, 20608, 1222464]; fc: 412; fe: 412; fp: 412; zf: 412 × 412; bx: 3008; bw: 3008; bz: 3008; cl: 715; ln = [1160, 694, 694, 460, 456, 263, 263, 165, 411, 239, 239, 151]; li: 12 × 1161; lp: 12 × 3008; da: 4374; db: 4374; di: 4374; dj: 4374; dm: 113 × 113; xf: 754 × 754; d3: 172 × 172; ex: 7912; ey: 7912; ez: 7912; al: 58; ai: 57 × 28; ac: 57 × 28; Cm: 57 × 57; Ud: 715 × 3008; Yd: 545 × 3008; gd: 318 × 996; ja: 318; wn = [7120, 6496]; wi: 2 × 7121; wq: 2 × 992016; bn = [1147, 792, 792, 520]; bi: 4 × 1148; bp: 3251; zn: 2016 × 4033; sz = [294, 31, 17, 412, 3008, 2188, 996, 172, 113, 4374, 754, 7912, 57, 318, 4032].

The calls to `show` printed:

```text
[-1.447622093285471477370643e-5 +/- 9.05e-31]
[-17.61439357399450550544765 +/- 9.68e-25]
```

## Proof

Comments that start with `-->` or `/->` are Lean's own output: what is new in the first goal and its hypotheses before the next tactic, apart from very long entries. In them, … is a subterm that hasn't changed since that goal or hypothesis was last shown.

```lean
-- Left out here: 29 repetitive declarations (F0, F1, F2, …, F28).
open MeasureTheory Real Finset Filter Topology
noncomputable section
section
section Classes
variable {E F : Type*} [NormedAddCommGroup E] [NormedAddCommGroup F] {f g : E → ℝ}
@[fun_prop] def Gr (f : E → ℝ) : Prop := Continuous f ∧ ∃ k C : ℝ, 0 ≤ k ∧ ∀ x, |f x| ≤ C * exp (k * ‖x‖)
def Dk (f : E → ℝ) : Prop := Continuous f ∧ ∀ k : ℝ, ∃ C : ℝ, ∀ x, |f x| ≤ C * exp (-k * ‖x‖)
lemma Cnn {a C t : ℝ} (h : |a| ≤ C * exp t) : 0 ≤ C := nonneg_of_mul_nonneg_left ((abs_nonneg _).trans h) (exp_pos _)
lemma mulb {a b C D s t : ℝ} (h : |a| ≤ C * exp s) (k : |b| ≤ D * exp t) {u : ℝ} (e : s+t ≤ u) : |a*b| ≤ C*D*exp u := by
  have := Cnn h; have := Cnn k
  --> this✝ : 0 ≤ C;  this : 0 ≤ D
  calc _ ≤ (C*exp s)*(D*exp t) := by rw [abs_mul]; /-> ⊢ |a| * |b| ≤ C * rexp s * (D * rexp t) -/ gcongr
    _ = C*D*exp (s+t) := by rw [exp_add]; /-> ⊢ C * rexp s * (D * rexp t) = C * D * (rexp s * rexp t) -/ ring
    _ ≤ _ := by gcongr
lemma Gr.bdd (h : Continuous f) (C : ℝ) (b : ∀ x, |f x| ≤ C) : Gr f := ⟨h,0,C,le_rfl,by simpa⟩
@[fun_prop] lemma Gr.const (c : ℝ) : Gr fun _ : E => c := .bdd continuous_const _ fun _ => le_rfl
lemma Gr.lin (h : Continuous f) (b : ∀ x, |f x| ≤ ‖x‖) : Gr f := ⟨h,1,1,by simp,fun x => by simp; /-> ⊢ |f x| ≤ rexp ‖x‖ -/ linarith [b x, add_one_le_exp ‖x‖]⟩
@[fun_prop] lemma Gr.id : Gr fun x : ℝ => x := .lin continuous_id fun _ => le_rfl
@[fun_prop] lemma Gr.mul (a : Gr f) (b : Gr g) : Gr fun x => f x * g x := by
  obtain ⟨a,k,C,hk,h⟩ := a; obtain ⟨b,l,D,hl,i⟩ := b
  --> a : Continuous[PseudoMetricSpace.toUniformSpace.toTopologicalSpace, _] f;  k C : ℝ;  hk : 0 ≤ k
  --> h : ∀ (x : E), |f x| ≤ C * rexp (k * ‖x‖)
  --> b : Continuous[PseudoMetricSpace.toUniformSpace.toTopologicalSpace, _] g;  l D : ℝ;  hl : 0 ≤ l
  --> i : ∀ (x : E), |g x| ≤ D * rexp (l * ‖x‖)
  exact ⟨a.mul b,k+l,C*D,by positivity,fun x => mulb (h x) (i x) (by linarith)⟩
@[fun_prop] lemma Gr.add (a : Gr f) (b : Gr g) : Gr fun x => f x + g x := by
  obtain ⟨a,k,C,hk,h⟩ := a; obtain ⟨b,l,D,hl,i⟩ := b
  --> a : Continuous[PseudoMetricSpace.toUniformSpace.toTopologicalSpace, _] f;  k C : ℝ;  hk : 0 ≤ k
  --> h : ∀ (x : E), |f x| ≤ C * rexp (k * ‖x‖)
  --> b : Continuous[PseudoMetricSpace.toUniformSpace.toTopologicalSpace, _] g;  l D : ℝ;  hl : 0 ≤ l
  --> i : ∀ (x : E), |g x| ≤ D * rexp (l * ‖x‖)
  refine ⟨a.add b,k+l,C+D,by positivity,fun x => ?_⟩
  --> x : E  ⊢ |(fun x => f x + g x) x| ≤ (C + D) * rexp ((k + l) * ‖x‖)
  have := Cnn (h 0); have := Cnn (i 0)
  --> this✝ : 0 ≤ C;  this : 0 ≤ D
  grw [abs_add_le, h, i, add_mul C]; /-> ⊢ C * rexp (k * ‖x‖) + D * rexp (l * ‖x‖) ≤ C * rexp ((k + l) * ‖x‖) + D * rexp ((k + l) * ‖x‖) -/ gcongr <;> linarith
@[fun_prop] lemma Gr.neg (a : Gr f) : Gr fun x => -f x := by simpa using (Gr.const (-1)).mul a
@[fun_prop] lemma Gr.sub (a : Gr f) (b : Gr g) : Gr fun x => f x - g x := a.add b.neg
@[fun_prop] lemma Gr.pow (a : Gr f) (n : ℕ) : Gr fun x => f x ^ n := by
  induction n with
  --> ⊢ Gr fun x => f x ^ 0
  | zero => simpa using Gr.const 1
  --> h : Gr fun x => f x ^ n  ⊢ Gr fun x => f x ^ (n + 1)
  | succ n h => exact h.mul a
@[fun_prop] lemma Gr.sum {ι} (s : Finset ι) {f : ι → E → ℝ} (h : ∀ i ∈ s, Gr (f i)) : Gr fun x => ∑ i ∈ s, f i x := …  -- left out, as it's much like another proof
lemma Gr.gau {a : ℝ} (h : 0 ≤ a) (c : Continuous f) : Gr fun x => exp (-a * f x^2) :=
  .bdd (by fun_prop) 1 fun x => by simp; /-> ⊢ 0 ≤ a * f x ^ 2 -/ positivity
lemma Dk.gr (a : Dk f) : Gr f := by obtain ⟨C,h⟩ := a.2 0; /-> C : ℝ;  h : ∀ (x : E), |f x| ≤ C * rexp (-0 * ‖x‖) -/ exact .bdd a.1 C (by simpa using h)
lemma Dk.mul (a : Dk f) (b : Gr g) : Dk fun x => g x * f x := by
  obtain ⟨b,l,D,hl,i⟩ := b
  --> b : Continuous[PseudoMetricSpace.toUniformSpace.toTopologicalSpace, _] g;  l D : ℝ;  hl : 0 ≤ l
  --> i : ∀ (x : E), |g x| ≤ D * rexp (l * ‖x‖)
  refine ⟨b.mul a.1,fun k => ?_⟩
  --> k : ℝ  ⊢ ∃ C, ∀ (x : E), |(fun x => g x * f x) x| ≤ C * rexp (-k * ‖x‖)
  obtain ⟨C,h⟩ := a.2 (k+l)
  --> C : ℝ;  h : ∀ (x : E), |f x| ≤ C * rexp (-(k + l) * ‖x‖)
  exact ⟨_,fun x => mulb (i x) (h x) (by linarith)⟩
lemma Dk.of (a : Dk f) (h : ∀ x, g x = f x) : Dk g := by rwa [funext h]
lemma Dk.mul' (a : Dk f) (b : Gr g) : Dk fun x => f x * g x := (a.mul b).of fun _ => mul_comm _ _
lemma Dk.add (a : Dk f) (b : Dk g) : Dk fun x => f x + g x := by
  refine ⟨a.1.add b.1,fun k => ?_⟩
  obtain ⟨C,h⟩ := a.2 k; obtain ⟨D,i⟩ := b.2 k
  exact ⟨C+D,fun x => by grw [abs_add_le,h,i,add_mul]⟩
lemma Dk.cs (c : Continuous f) (h : HasCompactSupport f) : Dk f := by
  refine ⟨c,fun k => ?_⟩
  obtain ⟨C,h⟩ := (h.mul_right (f' := fun x => exp (k*‖x‖))).exists_bound_of_continuous (by fun_prop)
  exact ⟨C,fun x => by rw [neg_mul,exp_neg,le_mul_inv_iff₀ (exp_pos _)]; simpa using h x⟩
lemma Dk.zero : Dk fun _ : E => (0:ℝ) := .cs continuous_const .zero
lemma Dk.comp (a : Dk f) {L : F → E} (c : Continuous L) (m b : ℝ) (hm : 0 ≤ m) (h : ∀ x, ‖x‖ ≤ m*‖L x‖+b) : Dk fun x => f (L x) := by
  refine ⟨a.1.comp c,fun k => ?_⟩
  --> k : ℝ  ⊢ ∃ C, ∀ (x : F), |(fun x => f (L x)) x| ≤ C * rexp (-k * ‖x‖)
  obtain ⟨C,i⟩ := a.2 (|k| * m)
  --> C : ℝ;  i : ∀ (x : E), |f x| ≤ C * rexp (-(|k| * m) * ‖x‖)
  refine ⟨C*exp (|k| * b),fun x => ?_⟩
  --> x : F  ⊢ |(fun x => f (L x)) x| ≤ C * rexp (|k| * b) * rexp (-k * ‖x‖)
  have := Cnn (i 0)
  --> this : 0 ≤ C
  grw [i,mul_assoc,← exp_add]; gcongr _ * exp ?_
  --> ⊢ -(|k| * m) * ‖L x‖ ≤ |k| * b + -k * ‖x‖
  nlinarith [h x,abs_nonneg k,le_abs_self k,norm_nonneg x]
lemma Dk.gau {a : ℝ} (h : 0 < a) (P : ℝ) : Dk fun x : ℝ => exp (-a*(x-P)^2) := by
  have : Dk fun x : ℝ => exp (-a*x^2) := ⟨by fun_prop,fun k => ⟨exp (k^2/(4*a)),fun x => by
    --> k x : ℝ  ⊢ |(fun x => rexp (-a * x ^ 2)) x| ≤ rexp (k ^ 2 / (4 * a)) * rexp (-k * ‖x‖)
    rw [abs_exp,← exp_add,exp_le_exp,← sq_abs x,← sub_le_iff_le_add,le_div_iff₀ (by positivity),norm_eq_abs]
    --> ⊢ (-a * |x| ^ 2 - -k * |x|) * (4 * a) ≤ k ^ 2
    nlinarith [sq_nonneg (2*a*|x|-k)]⟩⟩
  exact this.comp (by fun_prop) 1 ‖P‖ (by simp) fun x => by simpa using norm_add_le (x-P) P
lemma Dk.pi {ι} [Fintype ι] {f : ι → E → ℝ} (h : ∀ i, Dk (f i)) : Dk fun x : ι → E => ∏ i, f i (x i) := by
  refine ⟨continuous_finset_prod _ fun i _ => (h i).1.comp (continuous_apply i),fun k => ?_⟩
  --> k : ℝ  ⊢ ∃ C, ∀ (x : ι → E), |(fun x => ∏ i, f i (x i)) x| ≤ C * rexp (-k * ‖x‖)
  choose C c using fun i => (h i).2 |k|
  --> C : ι → ℝ;  c : ∀ (i : ι) (x : E), |f i x| ≤ C i * rexp (-|k| * ‖x‖)
  refine ⟨∏ i, C i,fun x => ?_⟩
  --> x : ι → E  ⊢ |(fun x => ∏ i, f i (x i)) x| ≤ (∏ i, C i) * rexp (-k * ‖x‖)
  have : 0 ≤ ∏ i, C i := prod_nonneg fun i _ => Cnn (c i 0)
  have n : ‖x‖ ≤ ∑ i, ‖x i‖ := (pi_norm_le_iff_of_nonneg (by positivity)).2 fun i => single_le_sum (f := fun i => ‖x i‖) (by simp) (mem_univ i)
  rw [abs_prod]; refine (prod_le_prod (by simp) fun i _ => c i _).trans ?_
  --> ⊢ ∏ i, C i * rexp (-|k| * ‖x i‖) ≤ (∏ i, C i) * rexp (-k * ‖x‖)
  rw [prod_mul_distrib,← exp_sum,← mul_sum]; gcongr _ * exp ?_
  --> ⊢ -|k| * ∑ i, ‖x i‖ ≤ -k * ‖x‖
  nlinarith [abs_nonneg k,le_abs_self k,norm_nonneg x]
lemma Dk.prod {g : F → ℝ} (a : Dk f) (b : Dk g) : Dk fun x : E × F => f x.1 * g x.2 := by
  refine ⟨a.1.fst'.mul b.1.snd',fun k => ?_⟩
  --> k : ℝ  ⊢ ∃ C, ∀ (x : E × F), |(fun x => f x.1 * g x.2) x| ≤ C * rexp (-k * ‖x‖)
  obtain ⟨C,h⟩ := a.2 |k|; obtain ⟨D,i⟩ := b.2 |k|
  --> C : ℝ;  h : ∀ (x : E), |f x| ≤ C * rexp (-|k| * ‖x‖);  D : ℝ
  --> i : ∀ (x : F), |g x| ≤ D * rexp (-|k| * ‖x‖)
  refine ⟨_,fun x => mulb (h _) (i _) ?_⟩
  --> x : E × F  ⊢ -|k| * ‖x.1‖ + -|k| * ‖x.2‖ ≤ -k * ‖x‖
  have : ‖x‖ ≤ ‖x.1‖+‖x.2‖ := max_le (by simp) (by simp)
  nlinarith [abs_nonneg k,le_abs_self k,norm_nonneg x]
lemma Dk.bd (a : Dk f) : ∃ C, ∀ x, |f x| ≤ C := by simpa using a.2 0
lemma Dk.pw (a : Dk f) (n : ℕ) : ∃ C, ∀ x, |f x| ≤ C / (1+‖x‖)^n := by
  obtain ⟨C,h⟩ := (a.mul' (((Gr.const 1).add (.lin continuous_norm (by simp))).pow n)).bd
  --> C : ℝ;  h : ∀ (x : E), |f x * (1 + ‖x‖) ^ n| ≤ C
  refine ⟨C,fun x => ?_⟩
  --> x : E
  have p : 0 < (1+‖x‖)^n := by positivity
  rw [le_div_iff₀ p,← abs_of_pos p,← abs_mul]; /-> ⊢ |f x * (1 + ‖x‖) ^ n| ≤ C -/ exact h x
variable (E) in
def DD : Submodule ℝ (E → ℝ) where
  carrier := {f | Dk f}
  add_mem' := Dk.add
  zero_mem' := Dk.zero
  smul_mem' c _ h := Dk.mul h (.const c)
lemma dk (f : DD E) : Dk f.1 := f.2
variable [NormedSpace ℝ E] [NormedSpace ℝ F]
lemma Dk.cl (a : Dk f) (L : F → E) (c : Continuous L) (K : E →L[ℝ] F) (h : ∀ x, K (L x) = x) : Dk fun x => f (L x) :=
  a.comp c ‖K‖ 0 (by simp) fun x => by simpa [h] using K.le_opNorm (L x)
def pD (v : E) (f : E → ℝ) (x : E) : ℝ := fderiv ℝ f x v
lemma pD_add (a : Differentiable ℝ f) (b : Differentiable ℝ g) (v : E) : pD v (f+g) = pD v f + pD v g := by
  ext x; /-> x : E  ⊢ pD v (f + g) x = (pD v f + pD v g) x -/ simp [pD,fderiv_add (a x) (b x)]
lemma pD_smul (a : Differentiable ℝ f) (c : ℝ) (v : E) : pD v (c • f) = c • pD v f := by
  ext x; /-> x : E  ⊢ pD v (c • f) x = (c • pD v f) x -/ simp [pD,fderiv_const_smul (a x)]
lemma pD_line {x v : E} {d : ℝ} (a : DifferentiableAt ℝ f x) (h : HasDerivAt (fun t : ℝ => f (x+t•v)) d 0) : pD v f x = d :=
  (a.hasFDerivAt.hasLineDerivAt v).unique h
lemma Dk.pd (a : ContDiff ℝ (⊤:ℕ∞) f) (h : HasCompactSupport f) (v : E) : Dk (pD v f) :=
  .cs ((a.continuous_fderiv (by simp)).clm_apply continuous_const) (h.fderiv_apply ℝ v)
variable [FiniteDimensional ℝ E] [MeasureSpace E] [BorelSpace E] [(volume : Measure E).IsAddHaarMeasure]
lemma int_pw (C : ℝ) (n : ℕ) (h : Module.finrank ℝ E < n) : Integrable fun x : E => C/(1+‖x‖)^n := by
  simpa [div_eq_mul_inv] using (integrable_one_add_norm (E := E) (μ := volume) (r := n) (by exact_mod_cast h)).const_mul C
lemma Dk.int (a : Dk f) : Integrable f := by
  obtain ⟨C,h⟩ := a.pw (Module.finrank ℝ E+1)
  --> C : ℝ;  h : ∀ (x : E), |f x| ≤ C / (1 + ‖x‖) ^ (Module.finrank ℝ E + 1)
  exact (int_pw C _ (Nat.lt_succ_self _)).mono' a.1.aestronglyMeasurable (.of_forall h)
end Classes
def mkB {X} [MeasureSpace X] (S : Submodule ℝ (X → ℝ)) (w : X → ℝ) (h : ∀ f g : S, Integrable fun x => w x * (f.1 x * g.1 x)) : S →ₗ[ℝ] S →ₗ[ℝ] ℝ :=
  LinearMap.mk₂ ℝ (fun f g => ∫ x, w x * (f.1 x * g.1 x))
    (fun f g k => by rw [← integral_add (h _ _) (h _ _)]; congr 1; ext; simp only [Submodule.coe_add,Pi.add_apply]; /-> x✝ : X  ⊢ w x✝ * ((↑f x✝ + ↑g x✝) * ↑k x✝) = w x✝ * (↑f x✝ * ↑k x✝) + w x✝ * (↑g x✝ * ↑k x✝) -/ ring)
    (fun f g k => by rw [smul_eq_mul,← integral_const_mul]; congr 1; ext; simp only [Submodule.coe_smul,Pi.smul_apply,smul_eq_mul]; /-> x✝ : X  ⊢ w x✝ * (f * ↑g x✝ * ↑k x✝) = f * (w x✝ * (↑g x✝ * ↑k x✝)) -/ ring)
    (fun f g k => by rw [← integral_add (h _ _) (h _ _)]; congr 1; ext; simp only [Submodule.coe_add,Pi.add_apply]; /-> x✝ : X  ⊢ w x✝ * (↑f x✝ * (↑g x✝ + ↑k x✝)) = w x✝ * (↑f x✝ * ↑g x✝) + w x✝ * (↑f x✝ * ↑k x✝) -/ ring)
    (fun f g k => by rw [smul_eq_mul,← integral_const_mul]; congr 1; ext; simp only [Submodule.coe_smul,Pi.smul_apply,smul_eq_mul]; /-> x✝ : X  ⊢ w x✝ * (↑g x✝ * (f * ↑k x✝)) = f * (w x✝ * (↑g x✝ * ↑k x✝)) -/ ring)
lemma mkB_ap {X} [MeasureSpace X] (S : Submodule ℝ (X → ℝ)) (w h f g) : mkB S w h f g = ∫ x, w x * (f.1 x * g.1 x) := rfl
lemma mkB_symm {X} [MeasureSpace X] (S : Submodule ℝ (X → ℝ)) (w h f g) : mkB S w h f g = mkB S w h g f := by simp only [mkB_ap,mul_comm]
macro "bil" : tactic => `(tactic| simp only [map_add,map_sub,map_neg,map_smul,map_sum,LinearMap.add_apply,LinearMap.sub_apply,LinearMap.neg_apply,LinearMap.smul_apply,LinearMap.sum_apply,smul_eq_mul])
macro "bil" "at" h:ident : tactic => `(tactic| simp only [map_add,map_sub,map_neg,map_smul,map_sum,LinearMap.add_apply,LinearMap.sub_apply,LinearMap.neg_apply,LinearMap.smul_apply,LinearMap.sum_apply,smul_eq_mul] at $h:ident)
macro "sc" : tactic => `(tactic| repeat (with_reducible_and_instances refine Finset.sum_congr rfl fun _ _ => ?_))
macro "ic" x:ident : tactic => `(tactic| (refine congrArg (MeasureTheory.integral _) (funext fun $x => ?_); try beta_reduce))
lemma bsum {V W ι κ} [AddCommGroup V] [Module ℝ V] [AddCommGroup W] [Module ℝ W] (B : V →ₗ[ℝ] W →ₗ[ℝ] ℝ) (s : Finset ι) (t : Finset κ) (c : ι → ℝ) (d : κ → ℝ) (f : ι → V) (g : κ → W) :
    B (∑ i ∈ s, c i • f i) (∑ j ∈ t, d j • g j) = ∑ i ∈ s, c i * ∑ j ∈ t, d j * B (f i) (g j) := by
  rw [map_sum B,LinearMap.sum_apply]; sc; rw [map_smul,LinearMap.smul_apply]; /-> x✝¹ : ι;  x✝ : x✝¹ ∈ s  ⊢ c x✝¹ • (B (f x✝¹)) (∑ j ∈ t, d j • g j) = c x✝¹ * ∑ j ∈ t, d j * (B (f x✝¹)) (g j) -/ bil
lemma bsum' {V W ι κ} [AddCommGroup V] [Module ℝ V] [AddCommGroup W] [Module ℝ W] (B : V →ₗ[ℝ] W →ₗ[ℝ] ℝ) (s : Finset ι) (t : Finset κ) (c : ι → ℝ) (d : κ → ℝ) (f : ι → V) (g : κ → W) :
    B (∑ i ∈ s, c i • f i) (∑ j ∈ t, d j • g j) = ∑ i ∈ s, ∑ j ∈ t, c i * B (f i) (g j) * d j := by
  rw [bsum]; simp only [mul_sum]; sc; ring
lemma tri_sum (n : ℕ) (f : ℕ → ℕ → ℝ) (h : ∀ i < n, ∀ j < n, f i j = f j i) : ∑ i ∈ range n, ∑ j ∈ range n, f i j = ∑ i ∈ range n, (2*∑ j ∈ range i, f i j + f i i) := by
  induction n with
  | zero => simp
  | succ n k =>
    rw [sum_range_succ,sum_range_succ _ n,sum_range_succ _ n,← k (fun i a j b => h i (by omega) j (by omega))]
    simp only [sum_range_succ,sum_add_distrib]
    rw [sum_congr rfl fun i (m : i ∈ range n) => h i (by simp at m; omega) n (by omega)]; ring
def ax (k : Fin 3) : Space := EuclideanSpace.single k 1
lemma ax_ap (k j : Fin 3) : ax k j = if j = k then 1 else 0 := by simp [ax]
lemma nsq (x : Space) : ‖x‖^2 = x 0^2+x 1^2+x 2^2 := by simp [EuclideanSpace.norm_sq_eq,Fin.sum_univ_three]
lemma int3 (f : Fin 3 → ℝ → ℝ) : ∫ x : Space, ∏ k, f k (x k) = ∏ k, ∫ t, f k t := …  -- left out, as it's much like another proof
lemma Dk.p3 {f : Fin 3 → ℝ → ℝ} (h : ∀ k, Dk (f k)) : Dk fun x : Space => ∏ k, f k (x k) :=
  (Dk.pi h).cl (fun x : Space => x.ofLp) (by fun_prop) (EuclideanSpace.equiv (Fin 3) ℝ).symm.toContinuousLinearMap fun _ => rfl
lemma gint (a P : ℝ) : ∫ x : ℝ, exp (-a*(x-P)^2) = √(π/a) := by
  rw [integral_sub_right_eq_self (fun x => exp (-a*x^2)),integral_gaussian]
lemma ae0 (c : Space) : ∀ᵐ x : Space, x ≠ c := Measure.ae_ne _ _
lemma int_sing (C : ℝ) : Integrable fun x : Space => C/(‖x‖*(1+‖x‖)^3) := by
  rw [integrable_fun_norm_addHaar volume (f := fun r => C/(r*(1+r)^3))]
  --> ⊢ IntegrableOn (fun y => y ^ (Module.finrank ℝ Space - 1) • (C / (y * (1 + y) ^ 3))) (Set.Ioi 0) volume
  refine (int_pw (E := ℝ) |C| 2 (by simp)).integrableOn.mono' (by apply Measurable.aestronglyMeasurable; fun_prop) ?_
  --> ⊢ ∀ᵐ (a : ℝ) ∂volume.restrict (Set.Ioi 0), ‖a ^ (Module.finrank ℝ Space - 1) • (C / (a * (1 + a) ^ 3))‖ ≤ |C| / (1 + ‖a‖) ^ 2
  filter_upwards [ae_restrict_mem measurableSet_Ioi] with r (h : 0 < r)
  --> r : ℝ;  h : 0 < r
  --> ⊢ ‖r ^ (Module.finrank ℝ Space - 1) • (C / (r * (1 + r) ^ 3))‖ ≤ |C| / (1 + ‖r‖) ^ 2
  simp [abs_of_pos h,abs_of_pos (show 0 < 1+r by linarith)]
  --> ⊢ r ^ 2 * (|C| / (r * (1 + r) ^ 3)) ≤ |C| / (1 + r) ^ 2
  field_simp; /-> ⊢ r * |C| ≤ |C| * (1 + r) -/ nlinarith [abs_nonneg C]
lemma Dk.cou {f : Space → ℝ} (h : Dk f) (c : Space) : Integrable fun x => 1/‖x-c‖ * f x := by
  have k := h.comp (L := fun x => x+c) (by fun_prop) 1 ‖c‖ (by simp) fun x => by simpa using norm_sub_le (x+c) c
  --> k : Dk fun x => f (x + c)
  obtain ⟨C,b⟩ := k.pw 3
  --> C : ℝ;  b : ∀ (x : Space), |f (x + c)| ≤ C / (1 + ‖x‖) ^ 3
  have := h.1
  --> this : Continuous f
  have : Integrable fun x : Space => 1/‖x‖*f (x+c) := (int_sing C).mono' (by apply Measurable.aestronglyMeasurable; fun_prop) (.of_forall fun x => by
    --> x : Space  ⊢ ‖1 / ‖x‖ * f (x + c)‖ ≤ C / (‖x‖ * (1 + ‖x‖) ^ 3)
    simp; grw [b]; apply le_of_eq; rw [← div_div]; /-> ⊢ ‖x‖⁻¹ * (C / (1 + ‖x‖) ^ 3) = C / ‖x‖ / (1 + ‖x‖) ^ 3 -/ ring)
  simpa using this.comp_sub_right c
def H1 : Submodule ℝ (Space → ℝ) where
  carrier := {f | Differentiable ℝ f ∧ Dk f ∧ ∀ k, Dk (pD (ax k) f)}
  add_mem' a b := ⟨a.1.add b.1,a.2.1.add b.2.1,fun k => by rw [pD_add a.1 b.1]; /-> ⊢ Dk (pD (ax k) a✝ + pD (ax k) b✝) -/ exact (a.2.2 k).add (b.2.2 k)⟩
  zero_mem' := ⟨differentiable_const 0,Dk.zero,fun k => Dk.zero.of (by simp [pD])⟩
  smul_mem' c _ a := ⟨a.1.const_smul c,a.2.1.mul (.const c),fun k => by rw [pD_smul a.1]; /-> ⊢ Dk (c • pD (ax k) x✝) -/ exact (a.2.2 k).mul (.const c)⟩
abbrev Cf (n : ℕ) := Fin n → Space
lemma int_cons {X} [MeasureSpace X] [SigmaFinite (volume : Measure X)] {n} {F : (Fin (n+1) → X) → ℝ} (h : Integrable F) :
    Integrable (fun p : X × (Fin n → X) => F (Fin.cons p.1 p.2)) (volume.prod volume) ∧ ∫ x, F x = ∫ z, ∫ y, F (Fin.cons y z) := by
  have m := (volume_preserving_piFinSuccAbove (fun _ : Fin (n+1) => X) 0).symm
  --> m : MeasurePreserving (⇑(MeasurableEquiv.piFinSuccAbove (fun x => X) 0).symm) volume volume
  have e : ∀ p, (MeasurableEquiv.piFinSuccAbove (fun _ : Fin (n+1) => X) 0).symm p = Fin.cons p.1 p.2 := fun p => by simp [Fin.consEquiv]
  --> e : ∀ (p : X × (Fin n → X)), (MeasurableEquiv.piFinSuccAbove (fun x => X) 0).symm p = Fin.cons p.1 p.2
  have a := m.integrable_comp_of_integrable h
  --> a : Integrable (F ∘ ⇑(MeasurableEquiv.piFinSuccAbove (fun x => X) 0).symm) volume
  simp only [Function.comp_def,e] at a
  --> a : Integrable (fun x => F (Fin.cons x.1 x.2)) volume
  refine ⟨a,?_⟩
  --> ⊢ ∫ (x : Fin (n + 1) → X), F x = ∫ (z : Fin n → X) (y : X), F (Fin.cons y z)
  rw [← m.integral_comp']; simp only [e]; /-> ⊢ ∫ (x : X × (Fin n → X)), F (Fin.cons x.1 x.2) ∂volume = ∫ (z : Fin n → X) (y : X), F (Fin.cons y z) -/ exact integral_prod_symm _ a
lemma cons_int {X} [MeasureSpace X] [SigmaFinite (volume : Measure X)] {n} {F : X × (Fin n → X) → ℝ} (h : Integrable F (volume.prod volume)) : Integrable fun x : Fin (n+1) → X => F (x 0,Fin.tail x) :=
  (volume_preserving_piFinSuccAbove (fun _ : Fin (n+1) => X) 0).integrable_comp_of_integrable h
lemma mp_perm {X} [MeasureSpace X] [SigmaFinite (volume : Measure X)] {n} (σ : Equiv.Perm (Fin n)) : MeasurePreserving (fun x : Fin n → X => x ∘ σ) :=
  (volume_measurePreserving_piCongrLeft (fun _ => X) σ).symm
lemma int_perm {X} [MeasureSpace X] [SigmaFinite (volume : Measure X)] {n} (σ : Equiv.Perm (Fin n)) (F : (Fin n → X) → ℝ) : ∫ x : Fin n → X, F (x ∘ σ) = ∫ x, F x :=
  (volume_measurePreserving_piCongrLeft (fun _ => X) σ).symm.integral_comp' F
def pL {n} (σ : Equiv.Perm (Fin n)) : Cf n ≃L[ℝ] Cf n := (LinearEquiv.funCongrLeft ℝ Space σ).toContinuousLinearEquiv
lemma Dk.perm {n} {f : Cf n → ℝ} (h : Dk f) (σ : Equiv.Perm (Fin n)) : Dk fun x : Cf n => f (x ∘ σ) :=
  h.cl (pL σ) (pL σ).continuous (pL σ).symm (by simp)
def e6 {n} (i : Fin n) (k : Fin 3) : Cf n := Pi.single i (ax k)
lemma pD_perm {n} (f : Cf n → ℝ) (σ : Equiv.Perm (Fin n)) (i k x) : pD (e6 (σ i) k) (fun x => f (x ∘ σ)) x = pD (e6 i k) f (x ∘ σ) := by
  change fderiv ℝ (f ∘ pL σ) x _ = _
  --> ⊢ (fderiv ℝ (f ∘ ⇑(pL σ)) x) (e6 (σ i) k) = pD (e6 i k) f (x ∘ ⇑σ)
  rw [ContinuousLinearEquiv.comp_right_fderiv]
  --> ⊢ (fderiv ℝ f ((pL σ) x) ∘SL ↑(pL σ)) (e6 (σ i) k) = pD (e6 i k) f (x ∘ ⇑σ)
  change fderiv ℝ f (x ∘ σ) (e6 (σ i) k ∘ σ) = _
  --> ⊢ (fderiv ℝ f (x ∘ ⇑σ)) (e6 (σ i) k ∘ ⇑σ) = pD (e6 i k) f (x ∘ ⇑σ)
  unfold pD; congr 1; funext j; /-> j : Fin n  ⊢ (e6 (σ i) k ∘ ⇑σ) j = e6 i k j -/ simp [e6,Pi.single_apply]
lemma Dk.c0 {n} {f : Cf (n+1) → ℝ} (h : Dk f) (c : Cf n → Space) (hc : Continuous c) (b : ℝ) (hb : ∀ z, ‖c z‖ ≤ ‖z‖+b) : Integrable fun x => 1/‖x 0-c (Fin.tail x)‖*f x := by
  obtain ⟨C,k⟩ := h.2 3
  --> C : ℝ;  k : ∀ (x : Cf (n + 1)), |f x| ≤ C * rexp (-3 * ‖x‖)
  have := Cnn (k 0)
  --> this : 0 ≤ C
  have i1 : Integrable fun z : Cf n => exp (-‖z‖) := by
    set m := Module.finrank ℝ (Cf n)+1
    refine (int_pw (m.factorial*exp 1) m (Nat.lt_succ_self _)).mono' (by fun_prop) (.of_forall fun z => ?_)
    --> z : Cf n  ⊢ ‖rexp (-‖z‖)‖ ≤ ↑m.factorial * rexp 1 / (1 + ‖z‖) ^ m
    have := pow_div_factorial_le_exp (1+‖z‖) (by positivity) m
    --> this : (1 + ‖z‖) ^ m / ↑m.factorial ≤ rexp (1 + ‖z‖)
    simp only [norm_eq_abs,abs_exp]; rw [exp_add] at this; rw [exp_neg]; field_simp at this ⊢; /-> this : (1 + ‖z‖) ^ m ≤ ↑m.factorial * rexp 1 * rexp ‖z‖  ⊢ (1 + ‖z‖) ^ m ≤ ↑m.factorial * rexp 1 * rexp ‖z‖ -/ linarith
  have i2 := (int_sing (C*(6*exp (1+b)))).mul_prod i1
  --> i2 : Integrable (fun z => C * (6 * rexp (1 + b)) / (‖z.1‖ * (1 + ‖z.1‖) ^ 3) * rexp (-‖z.2‖)) (volume.prod volume)
  have m : MeasurePreserving (fun p : Cf n × Space => (p.1,p.2-c p.1)) (volume.prod volume) (volume.prod volume) :=
    (MeasurePreserving.id volume).skew_product (g := fun z y => y-c z) (by fun_prop) (.of_forall fun z => map_sub_right_eq_self _ _)
  have := h.1
  --> this : Continuous f
  refine (cons_int (m.integrable_comp_of_integrable i2.swap).swap).mono' (by apply Measurable.aestronglyMeasurable; unfold Fin.tail; fun_prop) (.of_forall fun x => ?_)
  --> x : Fin (n + 1) → Space
  --> ⊢ ‖1 / ‖x 0 - c (Fin.tail x)‖ * f x‖ ≤ ((((fun z => C * (6 * rexp (1 + b)) / (‖z.1‖ * (1 + ‖z.1‖) ^ 3) * rexp (-‖z.2‖)) ∘ Prod.swap) ∘ fun p => (p.1, p.2 - c p.1)) ∘ Prod.swap) (x 0, Fin.tail x)
  have a1 := norm_le_pi_norm x 0
  --> a1 : ‖x 0‖ ≤ ‖x‖
  have a2 : ‖Fin.tail x‖ ≤ ‖x‖ := (pi_norm_le_iff_of_nonneg (by simp)).2 fun i => norm_le_pi_norm x _
  have a3 := norm_sub_le (x 0) (c (Fin.tail x))
  --> a3 : ‖x 0 - c (Fin.tail x)‖ ≤ ‖x 0‖ + ‖c (Fin.tail x)‖
  have a4 := hb (Fin.tail x)
  --> a4 : ‖c (Fin.tail x)‖ ≤ ‖Fin.tail x‖ + b
  simp; have a0 := norm_nonneg (x 0-c (Fin.tail x)); generalize ‖x 0-c (Fin.tail x)‖ = r at *
  --> r : ℝ;  a3 : r ≤ ‖x 0‖ + ‖c (Fin.tail x)‖;  a0 : 0 ≤ r
  --> ⊢ r⁻¹ * |f x| ≤ C * (6 * rexp (1 + b)) / (r * (1 + r) ^ 3) * rexp (-‖Fin.tail x‖)
  have p := pow_div_factorial_le_exp (1+r) (by positivity) 3
  --> p : (1 + r) ^ 3 / ↑(Nat.factorial 3) ≤ rexp (1 + r)
  have q : exp (-3*‖x‖) ≤ exp (1+b)*exp (-‖Fin.tail x‖)/exp (1+r) := by rw [← exp_add,← exp_sub]; gcongr; /-> ⊢ -3 * ‖x‖ ≤ 1 + b + -‖Fin.tail x‖ - (1 + r) -/ linarith
  grw [k,q,← p]; apply le_of_eq; simp only [Nat.factorial,div_eq_mul_inv,mul_inv]; norm_num; /-> ⊢ r⁻¹ * (C * (rexp (1 + b) * rexp (-‖Fin.tail x‖) * (((1 + r) ^ 3)⁻¹ * 6))) = C * (6 * rexp (1 + b)) * (r⁻¹ * ((1 + r) ^ 3)⁻¹) * rexp (-‖Fin.tail x‖) -/ ring
lemma Dk.cn {f : Cf 6 → ℝ} (h : Dk f) (i) (c : Space) : Integrable fun x => 1/‖x i-c‖*f x := by
  have := (mp_perm (Equiv.swap 0 i)).integrable_comp_of_integrable ((h.perm (Equiv.swap 0 i)).c0 (fun _ => c) continuous_const ‖c‖ (by simp))
  --> this : Integrable ((fun x => 1 / ‖x 0 - c‖ * f (x ∘ ⇑(Equiv.swap 0 i))) ∘ fun x => x ∘ ⇑(Equiv.swap 0 i)) volume
  simpa [Function.comp_def] using this
lemma ex_perm (i j : Fin 6) (h : i ≠ j) : ∃ σ : Equiv.Perm (Fin 6), σ 0 = i ∧ σ 1 = j :=
  ⟨Equiv.swap 0 i * Equiv.swap 1 (Equiv.swap 0 i j),by revert i j; decide⟩
lemma Dk.ce {f : Cf 6 → ℝ} (h : Dk f) (i j) : Integrable fun x => 1/‖x i-x j‖*f x := by
  by_cases e : i = j
  --> e : i = j
  · simp [e]
  --> e : ¬i = j
  obtain ⟨σ,rfl,rfl⟩ := ex_perm i j e
  --> σ : Equiv.Perm (Fin 6);  e : ¬σ 0 = σ 1  ⊢ Integrable (fun x => 1 / ‖x (σ 0) - x (σ 1)‖ * f x) volume
  have := (mp_perm σ).integrable_comp_of_integrable ((h.perm σ.symm).c0 (fun z => z 0) (by fun_prop) 0 (by simp [norm_le_pi_norm]))
  --> this : Integrable ((fun x => 1 / ‖x 0 - Fin.tail x 0‖ * f (x ∘ ⇑(Equiv.symm σ))) ∘ fun x => x ∘ ⇑σ) volume
  simpa [Function.comp_def,Fin.tail] using this
abbrev Mol := molecule 6 3 nuclei
def cA : Space := !₂[0,0,2.643]
def cB : Space := !₂[0,0,-5.286]
lemma dAB : ‖cB-cA‖ = 7.929 := by
  rw [← sq_eq_sq₀ (by simp) (by norm_num),nsq]; simp [cA,cB]; /-> ⊢ (-5.286 - 2.643) ^ 2 = 7.929 ^ 2 -/ norm_num
lemma pot_eq (x : Cf 6) : Mol.potential x = ∑ i, (∑ j ∈ Iio i, 1/‖x i-x j‖ - 2*(1/‖x i-cB‖) - 4*(1/‖x i-cA‖)) + 8/7.929 := by
  have : nuclei = [(2,cB),(4,cA)] := rfl
  simp only [molecule,coulomb,this,nuclearRepulsion,List.map,List.sum_cons,List.sum_nil,dAB]
  --> ⊢ ∑ x_1, (∑ j < x_1, 1 / ‖x x_1 - x j‖ - (2 / ‖x x_1 - cB‖ + (4 / ‖x x_1 - cA‖ + 0))) + (2 * 4 / 7.929 + 0 + (0 + 0)) = …
  congr 1
  --> ⊢ ∑ x_1, (∑ j < x_1, 1 / ‖x x_1 - x j‖ - (2 / ‖x x_1 - cB‖ + (4 / ‖x x_1 - cA‖ + 0))) = ∑ i, (∑ j < i, 1 / ‖x i - x j‖ - 2 * (1 / ‖x i - cB‖) - 4 * (1 / ‖x i - cA‖))
  · sc; /-> x✝¹ : Fin 6;  x✝ : x✝¹ ∈ univ  ⊢ ∑ j < x✝¹, 1 / ‖x x✝¹ - x j‖ - (2 / ‖x x✝¹ - cB‖ + (4 / ‖x x✝¹ - cA‖ + 0)) = ∑ j < x✝¹, 1 / ‖x x✝¹ - x j‖ - 2 * (1 / ‖x x✝¹ - cB‖) - 4 * (1 / ‖x x✝¹ - cA‖) -/ ring
  --> ⊢ 2 * 4 / 7.929 + 0 + (0 + 0) = 8 / 7.929
  · norm_num
lemma half_sum (f : Fin 6 → Fin 6 → ℝ) (h : ∀ i j, f i j = f j i) : ∑ i, ∑ j ∈ Iio i, f i j = (∑ i, ∑ j, f i j - ∑ i, f i i)/2 := by
  simp only [← filter_gt_eq_Iio,sum_filter,Fin.sum_univ_six]; simp; grind
lemma pot_perm (x : Cf 6) (σ : Equiv.Perm (Fin 6)) : Mol.potential (x ∘ σ) = Mol.potential x := by
  simp only [pot_eq,sum_sub_distrib]
  --> ⊢ ∑ x_1, ∑ j < x_1, 1 / ‖(x ∘ ⇑σ) x_1 - (x ∘ ⇑σ) j‖ - ∑ x_1, 2 * (1 / ‖(x ∘ ⇑σ) x_1 - cB‖) - ∑ x_1, 4 * (1 / ‖(x ∘ ⇑σ) x_1 - cA‖) + 8 / 7.929 = ∑ x_1, ∑ j < x_1, 1 / ‖x x_1 - x j‖ - ∑ x_1, 2 * (1 / ‖x x_1 - cB‖) - ∑ x_1, 4 * (1 / ‖x x_1 - cA‖) + 8 / 7.929
  rw [half_sum _ (by simp [norm_sub_rev]),half_sum _ (by simp [norm_sub_rev])]
  --> ⊢ (∑ i, ∑ j, 1 / ‖(x ∘ ⇑σ) i - (x ∘ ⇑σ) j‖ - ∑ i, 1 / ‖(x ∘ ⇑σ) i - (x ∘ ⇑σ) i‖) / 2 - … - … + 8 / 7.929 = (∑ i, ∑ j, 1 / ‖x i - x j‖ - ∑ i, 1 / ‖x i - x i‖) / 2 - ∑ x_1, 2 * (1 / ‖x x_1 - cB‖) - ∑ x_1, 4 * (1 / ‖x x_1 - cA‖) + 8 / 7.929
  congr 2
  --> ⊢ (∑ i, ∑ j, 1 / ‖(x ∘ ⇑σ) i - (x ∘ ⇑σ) j‖ - ∑ i, 1 / ‖(x ∘ ⇑σ) i - (x ∘ ⇑σ) i‖) / 2 - ∑ x_1, 2 * (1 / ‖(x ∘ ⇑σ) x_1 - cB‖) = (∑ i, ∑ j, 1 / ‖x i - x j‖ - ∑ i, 1 / ‖x i - x i‖) / 2 - ∑ x_1, 2 * (1 / ‖x x_1 - cB‖)
  · congr 1
    --> ⊢ (∑ i, ∑ j, 1 / ‖(x ∘ ⇑σ) i - (x ∘ ⇑σ) j‖ - ∑ i, 1 / ‖(x ∘ ⇑σ) i - (x ∘ ⇑σ) i‖) / 2 = (∑ i, ∑ j, 1 / ‖x i - x j‖ - ∑ i, 1 / ‖x i - x i‖) / 2
    · congr 2
      --> ⊢ ∑ i, ∑ j, 1 / ‖(x ∘ ⇑σ) i - (x ∘ ⇑σ) j‖ = ∑ i, ∑ j, 1 / ‖x i - x j‖
      · exact Fintype.sum_equiv σ _ _ fun i => Fintype.sum_equiv σ _ _ fun _ => rfl
      --> ⊢ ∑ i, 1 / ‖(x ∘ ⇑σ) i - (x ∘ ⇑σ) i‖ = ∑ i, 1 / ‖x i - x i‖
      · simp
    --> ⊢ ∑ x_1, 2 * (1 / ‖(x ∘ ⇑σ) x_1 - cB‖) = ∑ x_1, 2 * (1 / ‖x x_1 - cB‖)
    · exact Fintype.sum_equiv σ _ _ fun _ => rfl
  --> ⊢ ∑ x_1, 4 * (1 / ‖(x ∘ ⇑σ) x_1 - cA‖) = ∑ x_1, 4 * (1 / ‖x x_1 - cA‖)
  · exact Fintype.sum_equiv σ _ _ fun _ => rfl
def HI {X} [MeasureSpace X] (f : X → ℝ) (v : ℝ) : Prop := Integrable f ∧ ∫ x, f x = v
section
variable {X : Type*} [MeasureSpace X] {f g : X → ℝ} {a b : ℝ}
lemma MeasureTheory.Integrable.hi (h : Integrable f) : HI f (∫ x, f x) := ⟨h,rfl⟩
lemma HI.add (h : HI f a) (k : HI g b) : HI (fun x => f x+g x) (a+b) := ⟨h.1.add k.1,by rw [integral_add h.1 k.1,h.2,k.2]⟩
lemma HI.sub (h : HI f a) (k : HI g b) : HI (fun x => f x-g x) (a-b) := ⟨h.1.sub k.1,by rw [integral_sub h.1 k.1,h.2,k.2]⟩
lemma HI.mul (h : HI f a) (c : ℝ) : HI (fun x => c*f x) (c*a) := ⟨h.1.const_mul c,by rw [integral_const_mul,h.2]⟩
lemma HI.sum {ι} (s : Finset ι) {f : ι → X → ℝ} {a : ι → ℝ} (h : ∀ i ∈ s, HI (f i) (a i)) : HI (fun x => ∑ i ∈ s, f i x) (∑ i ∈ s, a i) := …  -- left out, as it's much like another proof
lemma HI.of (h : HI f a) (e : ∀ x, g x = f x) (v : b = a) : HI g b := by rwa [funext e,v]
lemma HI.eq (h : HI f a) (e : ∀ x, g x = f x) : ∫ x, g x = a := (h.of e rfl).2
lemma HI.le (h : HI f a) (k : HI g b) (e : ∀ᵐ x, f x ≤ g x) : a ≤ b := by rw [← h.2,← k.2]; exact integral_mono_ae h.1 k.1 e
end
lemma Dk.pot {f : Cf 6 → ℝ} (h : Dk f) : HI (fun x => Mol.potential x * f x)
    (∑ i, ((∑ j ∈ Iio i, ∫ x, 1/‖x i-x j‖*f x) - 2*(∫ x, 1/‖x i-cB‖*f x) - 4*(∫ x, 1/‖x i-cA‖*f x)) + 8/7.929*∫ x, f x) :=
  ((HI.sum _ fun i _ => ((HI.sum _ fun j _ => (h.ce i j).hi).sub ((h.cn i cB).hi.mul 2)).sub ((h.cn i cA).hi.mul 4)).add (h.int.hi.mul _)).of
    (fun x => by simp only [pot_eq,add_mul,sum_mul,sub_mul,mul_assoc]) rfl
lemma kin_eq (f : Cf 6 → ℝ) (x) : kinetic Mol.mass f x = 1/2*∑ i, ∑ k, pD (e6 i k) f x*pD (e6 i k) f x := by
  simp only [kinetic,molecule,mul_sum,pD,e6,ax]; sc; /-> x✝³ : Fin 6;  x✝² : x✝³ ∈ univ;  x✝¹ : Fin 3;  x✝ : x✝¹ ∈ univ  ⊢ (fderiv ℝ f x) (Pi.single x✝³ (EuclideanSpace.single x✝¹ 1)) ^ 2 / (2 * 1) = 1 / 2 * ((fderiv ℝ f x) (Pi.single x✝³ (EuclideanSpace.single x✝¹ 1)) * (fderiv ℝ f x) (Pi.single x✝³ (EuclideanSpace.single x✝¹ 1))) -/ ring
lemma pD_mul {E} [NormedAddCommGroup E] [NormedSpace ℝ E] (f : E → ℝ) (c : ℝ) (v x) : pD v (fun x => c*f x) x = c*pD v f x := by
  change fderiv ℝ (c • f) x v = _
  --> ⊢ (fderiv ℝ (c • f) x) v = c * pD v f x
  rw [fderiv_const_smul_field]; /-> ⊢ ((c • fderiv ℝ f) x) v = c * pD v f x -/ rfl
lemma en_smul (f : Cf 6 → ℝ) (c : ℝ) : Mol.energy (fun x => c*f x) = c^2*Mol.energy f := by
  simp only [Particles.energy,← integral_const_mul,kin_eq,pD_mul]; ic x
  --> x : Fin 6 → Space
  --> ⊢ 1 / 2 * ∑ x_1, ∑ x_2, c * pD (e6 x_1 x_2) f x * (c * pD (e6 x_1 x_2) f x) + Mol.potential x * (c * f x) ^ 2 = c ^ 2 * (1 / 2 * ∑ i, ∑ k, pD (e6 i k) f x * pD (e6 i k) f x + Mol.potential x * f x ^ 2)
  simp only [mul_mul_mul_comm c _ c,← mul_sum]; /-> ⊢ 1 / 2 * (c * c * ∑ i, ∑ i_1, pD (e6 i i_1) f x * pD (e6 i i_1) f x) + Mol.potential x * (c * f x) ^ 2 = … -/ ring
end
section
lemma div0 (F G : Space → ℝ) (k : Fin 3) (hG : Integrable G) (d : ∀ x ≠ 0, HasLineDerivAt ℝ F (G x) x (ax k))
    (C : ℝ) (b : ∀ x ≠ 0, |F x| ≤ C/(1+‖x‖)) : ∫ x, G x = 0 := by
  let e : ℝ × (Fin 2 → ℝ) ≃ᵐ Space := (MeasurableEquiv.piFinSuccAbove (fun _ => ℝ) k).symm.trans (MeasurableEquiv.toLp 2 _)
  have m : MeasurePreserving e := (volume_preserving_piFinSuccAbove (fun _ => ℝ) k).symm.trans (EuclideanSpace.volume_preserving_symm_measurableEquiv_toLp (Fin 3)).symm
  have e1 : ∀ t z, e (t,z) k = t := by simp [e]
  have e2 : ∀ t z j, e (t,z) (k.succAbove j) = z j := by simp [e]
  have i : Integrable (fun p => G (e p)) (volume.prod volume) := m.integrable_comp_of_integrable hG
  rw [← m.integral_comp']; refine (integral_prod_symm _ i).trans (integral_eq_zero_of_ae ?_)
  --> ⊢ (fun y => ∫ (x : ℝ), G (e (x, y))) =ᵐ[volume] 0
  filter_upwards [i.prod_left_ae,Measure.ae_ne volume (0 : Fin 2 → ℝ)] with z hz n
  --> z : Fin 2 → ℝ;  hz : Integrable (fun x => G (e (x, z))) volume;  n : z ≠ 0
  --> ⊢ ∫ (x : ℝ), G (e (x, z)) = 0 z
  have n0 : ∀ t, e (t,z) ≠ 0 := fun t h => n (funext fun j => by rw [← e2 t z,h]; /-> t : ℝ;  h : e (t, z) = 0;  j : Fin 2  ⊢ WithLp.ofLp 0 (k.succAbove j) = 0 j -/ rfl)
  have l : ∀ l : Filter ℝ, Tendsto (|·|) l atTop → Tendsto (fun t => F (e (t,z))) l (𝓝 0) := fun l h =>
    squeeze_zero_norm (fun t => b _ (n0 t)) (tendsto_const_nhds.div_atTop (tendsto_atTop_mono (fun t => by
      --> l : Filter ℝ;  h : Tendsto (fun x => |x|) l atTop;  t : ℝ  ⊢ |t| ≤ 1 + ‖e (t, z)‖
      have := PiLp.norm_apply_le (e (t,z)) k; rw [e1,norm_eq_abs] at this; linarith) h))
  rw [integral_of_hasDerivAt_of_tendsto (fun t => ?_) hz (l _ tendsto_abs_atBot_atTop) (l _ tendsto_abs_atTop_atTop)]; /-> ⊢ 0 - 0 = 0 z -/ simp
  --> t : ℝ  ⊢ HasDerivAt (fun t => F (e (t, z))) (G (e (t, z))) t
  have := HasDerivAt.comp_sub_const t t (by rw [sub_self]; /-> ⊢ HasDerivAt ?m.398 ?m.399 0 -/ exact d _ (n0 t))
  --> this : HasDerivAt (fun x => F (e (t, z) + (x - t) • ax k)) (G (e (t, z))) t
  refine this.congr_of_eventuallyEq (.of_forall fun s => congrArg F ?_)
  --> s : ℝ  ⊢ e (s, z) = e (t, z) + (s - t) • ax k
  ext j; /-> j : Fin 3  ⊢ (e (s, z)).ofLp j = (e (t, z) + (s - t) • ax k).ofLp j -/ refine Fin.succAboveCases k ?_ (fun j => ?_) j <;> simp [e1,e2,ax_ap]
def Bd (n : ℕ) (f : Space → ℝ) : Prop := Measurable f ∧ ∃ C, ∀ x, |f x| ≤ C/(1+‖x‖)^n
section
variable {n m : ℕ} {f g : Space → ℝ}
lemma Bd.mul (a : Bd n f) (b : Bd m g) : Bd (n+m) fun x => f x*g x := by
  obtain ⟨a,C,h⟩ := a; obtain ⟨b,D,k⟩ := b
  --> a : Measurable f;  C : ℝ;  h : ∀ (x : Space), |f x| ≤ C / (1 + ‖x‖) ^ n;  b : Measurable g;  D : ℝ
  --> k : ∀ (x : Space), |g x| ≤ D / (1 + ‖x‖) ^ m
  exact ⟨a.mul b,C*D,fun x => by rw [abs_mul,pow_add,mul_div_mul_comm]; /-> x : Space  ⊢ |f x| * |g x| ≤ C / (1 + ‖x‖) ^ n * (D / (1 + ‖x‖) ^ m) -/ exact mul_le_mul (h x) (k x) (by simp) ((abs_nonneg _).trans (h x))⟩
lemma Bd.add (a : Bd n f) (b : Bd n g) : Bd n fun x => f x+g x := …  -- left out, as it's much like another proof
lemma Bd.of (a : Bd n f) (l : m ≤ n) (e : ∀ x, g x = f x) : Bd m g := by
  rw [funext e]; obtain ⟨a,C,h⟩ := a
  --> a : Measurable f;  C : ℝ;  h : ∀ (x : Space), |f x| ≤ C / (1 + ‖x‖) ^ n  ⊢ Bd m f
  exact ⟨a,|C|,fun x => by grw [h]; gcongr; exact le_abs_self _; /-> x : Space  ⊢ 1 ≤ 1 + ‖x‖ -/ simp⟩
lemma Bd.const (c : ℝ) : Bd 0 fun _ => c := ⟨by simp,|c|,by simp⟩
lemma Bd.sm (a : Bd n f) (c : ℝ) : Bd n fun x => c*f x := by simpa using (Bd.const c).mul a
lemma Bd.pow (a : Bd n f) (m : ℕ) : Bd (n*m) fun x => f x^m := by
  induction m with
  --> ⊢ Bd (n * 0) fun x => f x ^ 0
  | zero => simpa using Bd.const 1
  --> h : Bd (n * m) fun x => f x ^ m  ⊢ Bd (n * (m + 1)) fun x => f x ^ (m + 1)
  | succ m h => exact h.mul a
lemma Dk.Bd (a : Dk f) (n) : Bd n f := ⟨a.1.measurable,a.pw n⟩
lemma Bd.int (a : Bd 4 f) : Integrable f := by
  obtain ⟨a,C,h⟩ := a; /-> a : Measurable f;  C : ℝ;  h : ∀ (x : Space), |f x| ≤ C / (1 + ‖x‖) ^ 4 -/ exact (int_pw C 4 (by simp)).mono' a.aestronglyMeasurable (.of_forall h)
lemma Bd.sing (a : Bd 3 f) : Integrable fun x => f x/‖x‖ := by
  obtain ⟨a,C,h⟩ := a
  --> a : Measurable f;  C : ℝ;  h : ∀ (x : Space), |f x| ≤ C / (1 + ‖x‖) ^ 3
  refine (int_sing C).mono' (by apply Measurable.aestronglyMeasurable; fun_prop) (.of_forall fun x => ?_)
  --> x : Space  ⊢ ‖f x / ‖x‖‖ ≤ C / (‖x‖ * (1 + ‖x‖) ^ 3)
  simp; grw [h]; /-> ⊢ C / (1 + ‖x‖) ^ 3 / ‖x‖ ≤ C / (‖x‖ * (1 + ‖x‖) ^ 3) -/ rw [div_div,mul_comm]
end
def TS : Submodule ℝ (Space → ℝ) where
  carrier := {f | (∀ x ≠ 0, DifferentiableAt ℝ f x) ∧ Bd 1 f ∧ ∀ k, ∃ g, Bd 2 g ∧ ∀ x ≠ 0, pD (ax k) f x = g x}
  add_mem' a b := ⟨fun x n => (a.1 x n).add (b.1 x n),a.2.1.add b.2.1,fun k => by
    --> ⊢ ∃ g, Bd 2 g ∧ ∀ (x : Space), x ≠ 0 → pD (ax k) (a✝ + b✝) x = g x
    obtain ⟨g,h,e⟩ := a.2.2 k; obtain ⟨g',h',e'⟩ := b.2.2 k
    --> g : Space → ℝ;  h : Bd 2 g;  e : ∀ (x : Space), x ≠ 0 → pD (ax k) a✝ x = g x;  g' : Space → ℝ
    --> h' : Bd 2 g';  e' : ∀ (x : Space), x ≠ 0 → pD (ax k) b✝ x = g' x
    exact ⟨_,h.add h',fun x n => by simp [← e x n,← e' x n,pD,fderiv_add (a.1 x n) (b.1 x n)]⟩⟩
  zero_mem' := ⟨fun _ _ => differentiableAt_const 0,Dk.zero.Bd 1,fun k => ⟨_,Dk.zero.Bd 2,by simp [pD]⟩⟩
  smul_mem' c _ a := ⟨fun x n => (a.1 x n).const_smul c,a.2.1.sm c,fun k => by
    --> ⊢ ∃ g, Bd 2 g ∧ ∀ (x : Space), x ≠ 0 → pD (ax k) (c • x✝) x = g x
    obtain ⟨g,h,e⟩ := a.2.2 k
    --> g : Space → ℝ;  h : Bd 2 g;  e : ∀ (x : Space), x ≠ 0 → pD (ax k) x✝ x = g x
    exact ⟨_,h.sm c,fun x n => by rw [← e x n]; /-> x : Space;  n : x ≠ 0  ⊢ pD (ax k) (c • x✝) x = c * pD (ax k) x✝ x -/ exact pD_mul _ _ _ _⟩⟩
lemma TSi (f g : TS) (k) : Integrable fun x => pD (ax k) f.1 x*pD (ax k) g.1 x := by
  obtain ⟨_,h,e⟩ := f.2.2.2 k; obtain ⟨_,h',e'⟩ := g.2.2.2 k
  --> w✝¹ : Space → ℝ;  h : Bd 2 w✝¹;  e : ∀ (x : Space), x ≠ 0 → pD (ax k) (↑f) x = w✝¹ x;  w✝ : Space → ℝ
  --> h' : Bd 2 w✝;  e' : ∀ (x : Space), x ≠ 0 → pD (ax k) (↑g) x = w✝ x
  exact (h.mul h').int.congr ((ae0 0).mono fun x n => by simp only [e x n,e' x n])
def tk1 (f g : TS) : ℝ := ∑ k, ∫ x, pD (ax k) f.1 x*pD (ax k) g.1 x
lemma tk1s (f g) : tk1 f g = tk1 g f := by simp only [tk1,mul_comm]
lemma tk1a (f g h) : tk1 (f+g) h = tk1 f h+tk1 g h := by
  simp only [tk1,← sum_add_distrib,← integral_add (TSi _ _ _) (TSi _ _ _)]; sc
  --> x✝¹ : Fin 3;  x✝ : x✝¹ ∈ univ
  --> ⊢ ∫ (x : Space), pD (ax x✝¹) (↑(f + g)) x * pD (ax x✝¹) (↑h) x = ∫ (a : Space), pD (ax x✝¹) (↑f) a * pD (ax x✝¹) (↑h) a + pD (ax x✝¹) (↑g) a * pD (ax x✝¹) (↑h) a
  exact integral_congr_ae ((ae0 0).mono fun x n => by simp [pD,fderiv_add (f.2.1 x n) (g.2.1 x n),add_mul])
lemma tk1m (c : ℝ) (f h) : tk1 (c • f) h = c*tk1 f h := by
  simp [tk1,pD,fderiv_const_smul_field,mul_assoc,integral_const_mul,mul_sum]
def tK : TS →ₗ[ℝ] TS →ₗ[ℝ] ℝ := LinearMap.mk₂ ℝ tk1 tk1a tk1m (fun f g h => by simp only [tk1s f,tk1a]) (fun c f h => by simp [tk1s f,tk1m])
lemma tKs (f g) : tK f g = tK g f := tk1s f g
lemma tKp (f) : 0 ≤ tK f f := show 0 ≤ ∑ k, ∫ x, pD (ax k) f.1 x*pD (ax k) f.1 x from sum_nonneg fun _ _ => integral_nonneg fun _ => mul_self_nonneg _
abbrev Po := {b : ℝ // 0 < b}
section
variable (b : Po)
def tt (x : Space) : ℝ := (‖x‖+b.1)⁻¹
lemma ttp (x) : 0 < tt b x := by have := b.2; unfold tt; /-> this : 0 < ↑b  ⊢ 0 < (‖x‖ + ↑b)⁻¹ -/ positivity
lemma ttc : Continuous (tt b) := (continuous_norm.add continuous_const).inv₀ fun x => by have := b.2; dsimp; /-> this : 0 < ↑b  ⊢ ¬‖x‖ + ↑b = 0 -/ positivity
lemma ttb : Bd 1 (tt b) := ⟨(ttc b).measurable,1+1/b.1,fun x => by
  --> ⊢ |tt b x| ≤ (1 + 1 / ↑b) / (1 + ‖x‖) ^ 1
  have := b.2; rw [abs_of_pos (ttp b x),tt]; field_simp; /-> this : 0 < ↑b  ⊢ ↑b * (1 + ‖x‖) ≤ (‖x‖ + ↑b) * (↑b + 1) -/ nlinarith [norm_nonneg x]⟩
lemma ttx (k) : Bd 0 fun x => tt b x*x k := ⟨(ttc b).measurable.mul (by fun_prop),1,fun x => by
  --> ⊢ |(fun x => tt b x * x.ofLp k) x| ≤ 1 / (1 + ‖x‖) ^ 0
  have := b.2; have := PiLp.norm_apply_le x k
  --> this✝ : 0 < ↑b;  this : ‖x.ofLp k‖ ≤ ‖x‖
  rw [abs_mul,abs_of_pos (ttp b x),tt,← norm_eq_abs]; field_simp; /-> ⊢ ‖x.ofLp k‖ ≤ ‖x‖ + ↑b -/ linarith⟩
lemma ttn (k) : Bd 0 fun x : Space => x k/‖x‖ := ⟨by fun_prop,1,fun x => by
  --> ⊢ |(fun x => x.ofLp k / ‖x‖) x| ≤ 1 / (1 + ‖x‖) ^ 0
  simpa [abs_div] using div_le_one_of_le₀ (PiLp.norm_apply_le x k) (by simp)⟩
def mo (a : Fin 3 → ℕ) (x : Space) : ℝ := ∏ k, x k^a k
def dg (a : Fin 3 → ℕ) := a 0+a 1+a 2
def dc (a : Fin 3 → ℕ) (k : Fin 3) : Fin 3 → ℕ := Function.update a k (a k-1)
lemma dg_dc (a k) : dg (dc a k) + min 1 (a k) = dg a := by fin_cases k <;> simp [dg,dc] <;> omega
def tm (n : ℕ) (a : Fin 3 → ℕ) (x : Space) : ℝ := tt b x^n*mo a x
lemma tmb (n a m) (h : dg a+m ≤ n) : Bd m (tm b n a) := by
  obtain ⟨j,rfl⟩ := Nat.exists_eq_add_of_le (show dg a ≤ n by omega)
  --> j : ℕ;  h : dg a + m ≤ dg a + j  ⊢ Bd m (tm b (dg a + j) a)
  exact (((((ttx b 0).pow (a 0)).mul ((ttx b 1).pow (a 1))).mul ((ttx b 2).pow (a 2))).mul ((ttb b).pow j)).of (by omega) fun x => by
    --> x : Space
    --> ⊢ tm b (dg a + j) a x = (tt b x * x.ofLp 0) ^ a 0 * (tt b x * x.ofLp 1) ^ a 1 * (tt b x * x.ofLp 2) ^ a 2 * tt b x ^ j
    simp only [tm,mo,dg,Fin.prod_univ_three]; /-> ⊢ tt b x ^ (a 0 + a 1 + a 2 + j) * (x.ofLp 0 ^ a 0 * x.ofLp 1 ^ a 1 * x.ofLp 2 ^ a 2) = … -/ ring
lemma ldn (x : Space) (h : x ≠ 0) (k) : HasDerivAt (fun t : ℝ => ‖x+t•ax k‖) (x k/‖x‖) 0 := by
  have := ((((hasDerivAt_id (0:ℝ)).smul_const (ax k)).const_add x).norm_sq).sqrt (by simpa)
  simp [ax,EuclideanSpace.inner_single_right,mul_div_mul_left] at this; exact this
lemma ldx (x : Space) (k j) : HasDerivAt (fun t : ℝ => (x+t•ax k) j) (ax k j) 0 := by
  simpa using ((hasDerivAt_id (0:ℝ)).mul_const (ax k j)).const_add (x j)
def tm1 (n : ℕ) (a : Fin 3 → ℕ) (k : Fin 3) (x : Space) : ℝ := -n*(tm b (n+1) a x*(x k/‖x‖))+a k*tm b n (dc a k) x
lemma ldm (n a) (x : Space) (h : x ≠ 0) (k) : HasDerivAt (fun t : ℝ => tm b n a (x+t•ax k)) (tm1 b n a k x) 0 := by
  have := b.2
  --> this : 0 < ↑b
  have h1 : HasDerivAt (fun t : ℝ => tt b (x+t•ax k)^n) (-n*tt b x^(n+1)*(x k/‖x‖)) 0 :=
    ((((ldn x h k).add_const b.1).fun_inv (by positivity)).fun_pow n).congr_deriv (by
      --> ⊢ ↑n * (‖x + 0 • ax k‖ + ↑b)⁻¹ ^ (n - 1) * (-(x.ofLp k / ‖x‖) / (‖x + 0 • ax k‖ + ↑b) ^ 2) = -↑n * tt b x ^ (n + 1) * (x.ofLp k / ‖x‖)
      cases n <;> simp [tt]; field_simp; /-> ⊢ -((↑n✝ + 1) * x.ofLp k * (‖x‖ + ↑b) ^ (n✝ + 1 + 1)) = (‖x‖ + ↑b) ^ 2 * (‖x‖ + ↑b) ^ n✝ * x.ofLp k * (-1 + -↑n✝) -/ ring)
  have h2 : HasDerivAt (fun t : ℝ => mo a (x+t•ax k)) (a k*mo (dc a k) x) 0 := by
    simp only [mo,Fin.prod_univ_three]
    --> ⊢ HasDerivAt (fun t => (x + t • ax k).ofLp 0 ^ a 0 * (x + t • ax k).ofLp 1 ^ a 1 * (x + t • ax k).ofLp 2 ^ a 2) (↑(a k) * (x.ofLp 0 ^ dc a k 0 * x.ofLp 1 ^ dc a k 1 * x.ofLp 2 ^ dc a k 2)) 0
    refine ((((ldx x k 0).fun_pow _).fun_mul ((ldx x k 1).fun_pow _)).fun_mul ((ldx x k 2).fun_pow _)).congr_deriv ?_
    --> ⊢ (↑(a 0) * (x + 0 • ax k).ofLp 0 ^ (a 0 - 1) * (ax k).ofLp 0 * (x + 0 • ax k).ofLp 1 ^ a 1 + (x + 0 • ax k).ofLp 0 ^ a 0 * (↑(a 1) * (x + 0 • ax k).ofLp 1 ^ (a 1 - 1) * (ax k).ofLp 1)) * (x + 0 • ax k).ofLp 2 ^ a 2 + (x + 0 • ax k).ofLp 0 ^ a 0 * (x + 0 • ax k).ofLp 1 ^ a 1 * (↑(a 2) * (x + 0 • ax k).ofLp 2 ^ (a 2 - 1) * (ax k).ofLp 2) = ↑(a k) * …
    fin_cases k <;> simp [ax_ap,dc] <;> ring
  exact (h1.fun_mul h2).congr_deriv (by simp [tm1,tm]; /-> ⊢ -(↑n * tt b x ^ (n + 1) * (x.ofLp k / ‖x‖) * mo a x) + tt b x ^ n * (↑(a k) * mo (dc a k) x) = -(↑n * (tt b x ^ (n + 1) * mo a x * (x.ofLp k / ‖x‖))) + ↑(a k) * (tt b x ^ n * mo (dc a k) x) -/ ring)
lemma tm1b (n a k m) (h : dg a+m ≤ n+1) : Bd m (tm1 b n a k) := by
  refine (((tmb b _ a m h).mul (ttn k)).sm _).add ?_
  --> ⊢ Bd (m + 0) fun x => ↑(a k) * tm b n (dc a k) x
  by_cases z : a k = 0
  --> z : a k = 0
  · simpa [z] using Dk.zero.Bd m
  --> z : ¬a k = 0
  · exact (tmb b _ _ m (by have := dg_dc a k; omega)).sm _
lemma tmd (n a) (x : Space) (h : x ≠ 0) : DifferentiableAt ℝ (tm b n a) x := by
  have := b.2
  --> this : 0 < ↑b
  refine ((((differentiableAt_id.norm ℝ h).add_const b.1).fun_inv (by positivity)).fun_pow n).fun_mul ?_
  --> ⊢ DifferentiableAt ℝ (mo a) x
  unfold mo; simp only [Fin.prod_univ_three]; /-> ⊢ DifferentiableAt ℝ (fun x => x.ofLp 0 ^ a 0 * x.ofLp 1 ^ a 1 * x.ofLp 2 ^ a 2) x -/ fun_prop
def tM (n : ℕ) (a : Fin 3 → ℕ) : TS := if h : dg a < n then ⟨tm b n a,tmd b n a,tmb b n a 1 h,fun k =>
  ⟨_,tm1b b n a k 2 (by omega),fun x n => pD_line (tmd b _ _ x n) (ldm b _ _ x n k)⟩⟩ else 0
lemma tMe {n a} (h : dg a < n) : (tM b n a).1 = tm b n a := by simp [tM,h]
lemma tWi (f g : TS) : Integrable fun x => tt b x^2/‖x‖*(f.1 x*g.1 x) :=
  ((((ttb b).pow 2).mul (f.2.2.1.mul g.2.2.1)).of (m := 3) (by omega) fun _ => rfl).sing.congr (.of_forall fun x => by ring)
def tW := mkB TS _ (tWi b)
lemma tWs (f g) : tW b f g = tW b g f := mkB_symm ..
lemma tWp (f) : 0 ≤ tW b f f := integral_nonneg fun _ => mul_nonneg (by positivity) (mul_self_nonneg _)
def tm2 (n : ℕ) (a : Fin 3 → ℕ) (k : Fin 3) (x : Space) : ℝ :=
  -n*(tm1 b (n+1) a k x*(x k/‖x‖)+tm b (n+1) a x*(1-(x k/‖x‖)^2)/‖x‖)+a k*tm1 b n (dc a k) k x
lemma ibpT (n a k) (h : dg a < n) (g : TS) : HI (fun x => -(tm2 b n a k x*g.1 x)) (∫ x, pD (ax k) (tM b n a).1 x*pD (ax k) g.1 x) := by
  have i3 : Bd 3 fun x => a k*tm1 b n (dc a k) k x := by
    by_cases z : a k = 0
    --> z : a k = 0
    · simpa [z] using Dk.zero.Bd 3
    --> z : ¬a k = 0
    · exact (tm1b b _ _ _ 3 (by have := dg_dc a k; omega)).sm _
  have i : Integrable fun x => tm2 b n a k x*g.1 x :=
    ((((((tm1b b (n+1) a k 3 (by omega)).mul (ttn k)).mul g.2.2.1).int.hi.add
      (((tmb b (n+1) a 2 (by omega)).mul ((Bd.const 1).add (((ttn k).pow 2).sm (-1)))).mul g.2.2.1).sing.hi).mul (-n)).add (i3.mul g.2.2.1).int.hi).of (fun x => by unfold tm2; ring) rfl |>.1
  obtain ⟨C,c⟩ := ((tm1b b n a k 0 (by omega)).mul g.2.2.1).2
  --> C : ℝ;  c : ∀ (x : Space), |(fun x => tm1 b n a k x * ↑g x) x| ≤ C / (1 + ‖x‖) ^ (0 + 1)
  have s := i.hi.add (TSi (tM b n a) g k).hi
  --> s : HI (fun x => tm2 b n a k x * ↑g x + pD (ax k) (↑(tM b n a)) x * pD (ax k) (↑g) x) ((∫ (x : Space), tm2 b n a k x * ↑g x) + ∫ (x : Space), pD (ax k) (↑(tM b n a)) x * pD (ax k) (↑g) x)
  have := div0 (fun x => tm1 b n a k x*g.1 x) _ k s.1 (fun x z => by
    --> x : Space;  z : x ≠ 0
    --> ⊢ HasLineDerivAt ℝ (fun x => tm1 b n a k x * ↑g x) (tm2 b n a k x * ↑g x + …) x (ax k)
    have : ‖x‖ ≠ 0 := by simpa
    refine (((((ldm b (n+1) a x z k).fun_mul ((ldx x k k).fun_div (ldn x z k) (by simpa))).const_mul (-n:ℝ)).fun_add ((ldm b n (dc a k) x z k).const_mul (a k:ℝ))).fun_mul
      ((g.2.1 x z).hasFDerivAt.hasLineDerivAt (ax k))).congr_deriv ?_
    rw [tMe b h,pD_line (tmd b _ _ x z) (ldm b _ _ x z k)]
    simp only [zero_smul,add_zero,ax_ap,if_true,tm2,pD,tm1]; field_simp) C (fun x _ => by simpa using c x)
  --> this : ∫ (x : Space), tm2 b n a k x * ↑g x + pD (ax k) (↑(tM b n a)) x * pD (ax k) (↑g) x = 0
  exact ⟨i.neg,by rw [integral_neg]; /-> ⊢ -∫ (a_1 : Space), tm2 b n a k a_1 * ↑g a_1 = ∫ (x : Space), pD (ax k) (↑(tM b n a)) x * pD (ax k) (↑g) x -/ linarith [s.2]⟩
def FP (N : ℕ) : Submodule ℝ TS := Submodule.span ℝ {f | ∃ n a, 2*dg a < n ∧ n ≤ N ∧ f = tM b n a}
lemma FPm {N n a} (h : 2*dg a < n) (l : n ≤ N) : tM b n a ∈ FP b N := Submodule.subset_span ⟨n,a,h,l,rfl⟩
lemma FPmono : Monotone (FP b) := fun _ _ l => Submodule.span_mono fun _ ⟨n,a,h,k,e⟩ => ⟨n,a,h,k.trans l,e⟩
lemma lapT (n a) (x : Space) (z : x ≠ 0) : ∑ k, tm2 b n a k x = n*(n+1)*tm b (n+2) a x - 2*n*(1+dg a)/‖x‖*tm b (n+1) a x + ∑ k, a k*dc a k k*tm b n (dc (dc a k) k) x := by
  have r : ‖x‖ ≠ 0 := by simpa
  have e : ∀ k, a k*mo (dc a k) x*x k = a k*mo a x := fun k => by
    --> k : Fin 3  ⊢ ↑(a k) * mo (dc a k) x * x.ofLp k = ↑(a k) * mo a x
    rcases h : a k with _|m
    --> h : a k = 0  ⊢ ↑0 * mo (dc a k) x * x.ofLp k = ↑0 * mo a x
    · simp
    --> m : ℕ;  h : a k = m + 1  ⊢ ↑(m + 1) * mo (dc a k) x * x.ofLp k = ↑(m + 1) * mo a x
    · fin_cases k <;> simp at h <;> simp [mo,dc,Fin.prod_univ_three,h] <;> ring
  have q : (x 0/‖x‖)^2+(x 1/‖x‖)^2+(x 2/‖x‖)^2 = 1 := by field_simp; /-> ⊢ x.ofLp 0 ^ 2 + x.ofLp 1 ^ 2 + x.ofLp 2 ^ 2 = ‖x‖ ^ 2 -/ rw [nsq]
  simp only [Fin.sum_univ_three,tm2,tm1,tm,dg]; push_cast
  linear_combination (-2*n*tt b x^(n+1)/‖x‖)*(e 0+e 1+e 2)+(n*(n+1)*tt b x^(n+2)*mo a x+n*tt b x^(n+1)*mo a x/‖x‖)*q
lemma triT (n a) (h : 2*dg a ≤ n) : ∃ l ∈ FP b n, ∀ g, tK (tM b (n+1) a) g = b.1*(n+1)*(n+2)*tW b (tM b (n+1) a) g + tW b l g := by
  have s : ∀ (c : ℝ) m a, (c = 0 ∨ 2*dg a < m ∧ m ≤ n) → ∃ l ∈ FP b n, ∀ x, l.1 x = c*tm b m a x := by
    rintro c m a (h|h)
    --> h✝ : 2 * dg a✝ ≤ n;  c : ℝ;  m : ℕ;  h : c = 0
    · exact ⟨0,by simp,by simp [h]⟩
    --> h✝ : 2 * dg a✝ ≤ n;  c : ℝ;  m : ℕ;  h : 2 * dg a < m ∧ m ≤ n
    · exact ⟨c • tM b m a,Submodule.smul_mem _ _ (FPm b h.1 h.2),by simp [tMe b (show dg a < m by omega)]⟩
  have z : ∀ k, (a k*dc a k k:ℝ) = 0 ∨ dg (dc (dc a k) k)+2 = dg a := fun k => by
    --> k : Fin 3  ⊢ ↑(a k) * ↑(dc a k k) = 0 ∨ dg (dc (dc a k) k) + 2 = dg a
    have := dg_dc a k; have := dg_dc (dc a k) k; simp; /-> this✝ : dg (dc a k) + min 1 (a k) = dg a;  this : dg (dc (dc a k) k) + min 1 (dc a k k) = dg (dc a k)  ⊢ (a k = 0 ∨ dc a k k = 0) ∨ dg (dc (dc a k) k) + 2 = dg a -/ omega
  obtain ⟨l,hl,el⟩ := s (2*dg a-n) n a (by rcases h.eq_or_lt with h|h <;> [(left; simp [← h]);exact .inr ⟨h,le_rfl⟩])
  --> l : ↥TS;  hl : l ∈ FP b n;  el : ∀ (x : Space), ↑l x = (2 * ↑(dg a) - ↑n) * tm b n a x
  choose u hu eu using fun k => s _ (n-2) (dc (dc a k) k) ((z k).imp_right (by omega))
  --> u : Fin 3 → ↥TS;  hu : ∀ (k : Fin 3), u k ∈ FP b n
  --> eu : ∀ (k : Fin 3) (x : Space), ↑(u k) x = ↑(a k) * ↑(dc a k k) * tm b (n - 2) (dc (dc a k) k) x
  choose v hv ev using fun k => s _ (n-1) (dc (dc a k) k) ((z k).imp_right (by omega))
  --> v : Fin 3 → ↥TS;  hv : ∀ (k : Fin 3), v k ∈ FP b n
  --> ev : ∀ (k : Fin 3) (x : Space), ↑(v k) x = ↑(a k) * ↑(dc a k k) * tm b (n - 1) (dc (dc a k) k) x
  refine ⟨(n+1:ℝ) • l+∑ k, (b.1 • v k-u k),add_mem (Submodule.smul_mem _ _ hl) (sum_mem fun k _ => sub_mem (Submodule.smul_mem _ _ (hv k)) (hu k)),fun g => ?_⟩
  --> g : ↥TS  ⊢ (tK (tM b (n + 1) a)) g = … + ((tW b) ((↑n + 1) • l + ∑ k, (↑b • v k - u k))) g
  refine (HI.sum univ fun k _ => ibpT b (n+1) a k (by omega) g).2.symm.trans (.trans (integral_congr_ae ((ae0 0).mono fun x x0 => ?_)) (((tWi b _ g).hi.mul _).add (tWi b _ g).hi).2)
  --> x : Space;  x0 : x ≠ 0
  --> ⊢ (fun x => ∑ i, -(tm2 b (n + 1) a i x * ↑g x)) x = ↑b * (↑n + 1) * (↑n + 2) * (tt b x ^ 2 / ‖x‖ * (↑(tM b (n + 1) a) x * ↑g x)) + tt b x ^ 2 / ‖x‖ * (↑… x * ↑g x)
  have r : ‖x‖ ≠ 0 := by simpa
  have p := ttp b x
  --> p : 0 < tt b x
  have eb : b.1 = 1/tt b x-‖x‖ := by simp [tt]
  have w : ∀ k, a k*dc a k k*tm b (n+1) (dc (dc a k) k) x = -(tt b x^2/‖x‖)*(b.1*(v k).1 x-(u k).1 x) := fun k => by
    --> k : Fin 3
    --> ⊢ ↑(a k) * ↑(dc a k k) * tm b (n + 1) (dc (dc a k) k) x = -(tt b x ^ 2 / ‖x‖) * (↑b * ↑(v k) x - ↑(u k) x)
    rw [eu,ev]; rcases z k with z|z
    --> z : ↑(a k) * ↑(dc a k k) = 0
    --> ⊢ … = -(tt b x ^ 2 / ‖x‖) * (↑b * (↑(a k) * ↑(dc a k k) * tm b (n - 1) (dc (dc a k) k) x) - ↑(a k) * ↑(dc a k k) * tm b (n - 2) (dc (dc a k) k) x)
    · simp [z]
    --> z : dg (dc (dc a k) k) + 2 = dg a
    --> ⊢ … = -(tt b x ^ 2 / ‖x‖) * (↑b * (↑(a k) * ↑(dc a k k) * tm b (n - 1) (dc (dc a k) k) x) - ↑(a k) * ↑(dc a k k) * tm b (n - 2) (dc (dc a k) k) x)
    · obtain ⟨m,rfl⟩ : ∃ m, n = m+2 := ⟨n-2,by omega⟩
      --> ⊢ ↑(a k) * ↑(dc a k k) * tm b (m + 2 + 1) (dc (dc a k) k) x = -(tt b x ^ 2 / ‖x‖) * (↑b * (↑(a k) * ↑(dc a k k) * tm b (m + 2 - 1) (dc (dc a k) k) x) - ↑(a k) * ↑(dc a k k) * tm b (m + 2 - 2) (dc (dc a k) k) x)
      simp only [tm,eb,show m+2-1=m+1 from rfl,Nat.add_sub_cancel]; field_simp; /-> ⊢ ↑(a k) * ↑(dc a k k) * tt b x ^ (m + 2 + 1) * mo (dc (dc a k) k) x * ‖x‖ = -(↑(a k) * ↑(dc a k k) * mo (dc (dc a k) k) x * tt b x * ((1 - tt b x * ‖x‖) * tt b x ^ (m + 1) - tt b x * tt b x ^ m)) -/ ring
  simp only [sum_neg_distrib,← sum_mul,lapT b _ _ x x0,w]
  --> ⊢ -((↑(n + 1) * (↑(n + 1) + 1) * tm b (n + 1 + 2) a x - 2 * ↑(n + 1) * (1 + ↑(dg a)) / ‖x‖ * tm b (n + 1 + 1) a x + ∑ x_1, -(tt b x ^ 2 / ‖x‖) * (↑b * ↑(v x_1) x - ↑(u x_1) x)) * ↑g x) = …
  simp [tMe b (show dg a < n+1 by omega),el,Fin.sum_univ_three,tm,eb]; field_simp; ring
lemma triP (n) (f) (h : f ∈ FP b (n+1)) : ∃ l ∈ FP b n, ∀ g, tK f g = b.1*(n+1)*(n+2)*tW b f g + tW b l g := by
  induction h using Submodule.span_induction with
  | mem f h =>
    --> h : f ∈ {f | ∃ n_1 a, 2 * dg a < n_1 ∧ n_1 ≤ n + 1 ∧ f = tM b n_1 a}
    obtain ⟨_|m,a,h,k,rfl⟩ := h; /-> a : Fin 3 → ℕ;  h : 2 * dg a < 0;  k : 0 ≤ n + 1  ⊢ ∃ l ∈ FP b n, ∀ (g : ↥TS), (tK (tM b 0 a)) g = ↑b * (↑n + 1) * (↑n + 2) * ((tW b) (tM b 0 a)) g + ((tW b) l) g -/ omega
    --> m : ℕ;  a : Fin 3 → ℕ;  h : 2 * dg a < m + 1;  k : m + 1 ≤ n + 1
    --> ⊢ ∃ l ∈ FP b n, ∀ (g : ↥TS), (tK (tM b (m + 1) a)) g = ↑b * (↑n + 1) * (↑n + 2) * ((tW b) (tM b (m + 1) a)) g + ((tW b) l) g
    obtain ⟨l,hl,e⟩ := triT b m a (by omega)
    --> l : ↥TS;  hl : l ∈ FP b m
    --> e : ∀ (g : ↥TS), (tK (tM b (m + 1) a)) g = ↑b * (↑m + 1) * (↑m + 2) * ((tW b) (tM b (m + 1) a)) g + ((tW b) l) g
    by_cases q : m = n
    --> q : m = n
    · subst q; /-> k : m + 1 ≤ m + 1  ⊢ ∃ l ∈ FP b m, ∀ (g : ↥TS), (tK (tM b (m + 1) a)) g = ↑b * (↑m + 1) * (↑m + 2) * ((tW b) (tM b (m + 1) a)) g + ((tW b) l) g -/ exact ⟨l,hl,e⟩
    --> q : ¬m = n
    · exact ⟨l+(b.1*(m+1)*(m+2)-b.1*(n+1)*(n+2)) • tM b (m+1) a,add_mem (FPmono b (by omega) hl) (Submodule.smul_mem _ _ (FPm b h (by omega))),fun g => by rw [e]; bil; /-> g : ↥TS  ⊢ ↑b * (↑m + 1) * (↑m + 2) * ((tW b) (tM b (m + 1) a)) g + ((tW b) l) g = … + (((tW b) l) g + (↑b * (↑m + 1) * (↑m + 2) - ↑b * (↑n + 1) * (↑n + 2)) * ((tW b) (tM b (m + 1) a)) g) -/ ring⟩
  --> ⊢ ∃ l ∈ FP b n, ∀ (g : ↥TS), (tK 0) g = ↑b * (↑n + 1) * (↑n + 2) * ((tW b) 0) g + ((tW b) l) g
  | zero => exact ⟨0,by simp,by simp⟩
  --> g : ↥TS;  hx✝ : f ∈ Submodule.span ℝ {f | ∃ n_1 a, 2 * dg a < n_1 ∧ n_1 ≤ n + 1 ∧ f = tM b n_1 a}
  --> hy✝ : g ∈ Submodule.span ℝ {f | ∃ n_1 a, 2 * dg a < n_1 ∧ n_1 ≤ n + 1 ∧ f = tM b n_1 a}
  --> a : ∃ l ∈ FP b n, ∀ (g : ↥TS), (tK f) g = ↑b * (↑n + 1) * (↑n + 2) * ((tW b) f) g + ((tW b) l) g
  --> c : ∃ l ∈ FP b n, ∀ (g_1 : ↥TS), (tK g) g_1 = ↑b * (↑n + 1) * (↑n + 2) * ((tW b) g) g_1 + ((tW b) l) g_1
  --> ⊢ ∃ l ∈ FP b n, ∀ (g_1 : ↥TS), (tK (f + g)) g_1 = ↑b * (↑n + 1) * (↑n + 2) * ((tW b) (f + g)) g_1 + ((tW b) l) g_1
  | add f g _ _ a c => obtain ⟨l,h,e⟩ := a; obtain ⟨m,k,d⟩ := c; /-> l : ↥TS;  h : l ∈ FP b n;  e : ∀ (g : ↥TS), (tK f) g = ↑b * (↑n + 1) * (↑n + 2) * ((tW b) f) g + ((tW b) l) g;  m : ↥TS;  k : m ∈ FP b n;  d : ∀ (g_1 : ↥TS), (tK g) g_1 = ↑b * (↑n + 1) * (↑n + 2) * ((tW b) g) g_1 + ((tW b) m) g_1 -/ exact ⟨l+m,add_mem h k,fun g => by bil; rw [e,d]; /-> hy✝ : g✝ ∈ Submodule.span ℝ {f | ∃ n_1 a, 2 * dg a < n_1 ∧ n_1 ≤ n + 1 ∧ f = tM b n_1 a};  d : ∀ (g : ↥TS), (tK g✝) g = ↑b * (↑n + 1) * (↑n + 2) * ((tW b) g✝) g + ((tW b) m) g  ⊢ ↑b * (↑n + 1) * (↑n + 2) * ((tW b) f) g + ((tW b) l) g + (↑b * (↑n + 1) * (↑n + 2) * ((tW b) g✝) g + ((tW b) m) g) = ↑b * (↑n + 1) * (↑n + 2) * (((tW b) f) g + ((tW b) g✝) g) + (((tW b) l) g + ((tW b) m) g) -/ ring⟩
  --> c : ℝ;  hx✝ : f ∈ Submodule.span ℝ {f | ∃ n_1 a, 2 * dg a < n_1 ∧ n_1 ≤ n + 1 ∧ f = tM b n_1 a}
  --> a : ∃ l ∈ FP b n, ∀ (g : ↥TS), (tK f) g = ↑b * (↑n + 1) * (↑n + 2) * ((tW b) f) g + ((tW b) l) g
  --> ⊢ ∃ l ∈ FP b n, ∀ (g : ↥TS), (tK (c • f)) g = ↑b * (↑n + 1) * (↑n + 2) * ((tW b) (c • f)) g + ((tW b) l) g
  | smul c f _ a => obtain ⟨l,h,e⟩ := a; /-> l : ↥TS;  h : l ∈ FP b n;  e : ∀ (g : ↥TS), (tK f) g = ↑b * (↑n + 1) * (↑n + 2) * ((tW b) f) g + ((tW b) l) g -/ exact ⟨c • l,Submodule.smul_mem _ _ h,fun g => by bil; rw [e]; /-> g : ↥TS  ⊢ c * (↑b * (↑n + 1) * (↑n + 2) * ((tW b) f) g + ((tW b) l) g) = ↑b * (↑n + 1) * (↑n + 2) * (c * ((tW b) f) g) + c * ((tW b) l) g -/ ring⟩
def Ix (N : ℕ) := (range (N+1) ×ˢ range N ×ˢ range N ×ˢ range 2).filter fun p => 2*(p.2.1+p.2.2.1+p.2.2.2) < p.1
def Iv (N : ℕ) (p : Ix N) : TS := tM b p.1.1 ![p.1.2.1,p.1.2.2.1,p.1.2.2.2]
lemma FPs (N) : FP b N ≤ Submodule.span ℝ (Set.range (Iv b N)) := by
  have : ∀ k n i j, 2*(i+j+k) < n → n ≤ N → tM b n ![i,j,k] ∈ Submodule.span ℝ (Set.range (Iv b N)) := by
    intro k; induction k using Nat.strong_induction_on with | _ k ih => ?_
    --> k : ℕ
    --> ih : ∀ m < k, ∀ (n i j : ℕ), 2 * (i + j + m) < n → n ≤ N → tM b n ![i, j, m] ∈ Submodule.span ℝ (Set.range (Iv b N))
    --> ⊢ ∀ (n i j : ℕ), 2 * (i + j + k) < n → n ≤ N → tM b n ![i, j, k] ∈ Submodule.span ℝ (Set.range (Iv b N))
    intro n i j h l
    --> n i j : ℕ;  h : 2 * (i + j + k) < n;  l : n ≤ N
    by_cases q : k < 2
    --> q : k < 2
    · exact Submodule.subset_span ⟨⟨(n,i,j,k),by simp [Ix]; omega⟩,rfl⟩
    --> q : ¬k < 2
    obtain ⟨k,rfl⟩ : ∃ m, k = m+2 := ⟨k-2,by omega⟩
    --> ⊢ tM b n ![i, j, k + 2] ∈ Submodule.span ℝ (Set.range (Iv b N))
    obtain ⟨n,rfl⟩ : ∃ m, n = m+2 := ⟨n-2,by omega⟩
    --> ⊢ tM b (n + 2) ![i, j, k + 2] ∈ Submodule.span ℝ (Set.range (Iv b N))
    have : tM b (n+2) ![i,j,k+2] = tM b n ![i,j,k]-(2*b.1) • tM b (n+1) ![i,j,k]+b.1^2 • tM b (n+2) ![i,j,k]-tM b (n+2) ![i+2,j,k]-tM b (n+2) ![i,j+2,k] := by
      ext x; simp (disch := (simp [dg]; omega)) only [Submodule.coe_sub,Submodule.coe_add,Submodule.coe_smul,tMe]
      --> x : Space
      --> ⊢ tm b (n + 2) ![i, j, k + 2] x = (tm b n ![i, j, k] - (2 * ↑b) • tm b (n + 1) ![i, j, k] + ↑b ^ 2 • tm b (n + 2) ![i, j, k] - tm b (n + 2) ![i + 2, j, k] - tm b (n + 2) ![i, j + 2, k]) x
      have p := ttp b x
      --> p : 0 < tt b x
      have eb : b.1 = 1/tt b x-‖x‖ := by simp [tt]
      have e : x 2^2 = ‖x‖^2-x 0^2-x 1^2 := by rw [nsq]; /-> ⊢ x.ofLp 2 ^ 2 = x.ofLp 0 ^ 2 + x.ofLp 1 ^ 2 + x.ofLp 2 ^ 2 - x.ofLp 0 ^ 2 - x.ofLp 1 ^ 2 -/ ring
      simp [tm,mo,Fin.prod_univ_three,pow_add,e,eb]; field_simp; /-> ⊢ tt b x ^ 2 * x.ofLp 0 ^ i * x.ofLp 1 ^ j * x.ofLp 2 ^ k * (‖x‖ ^ 2 - x.ofLp 0 ^ 2 - x.ofLp 1 ^ 2) = x.ofLp 0 ^ i * x.ofLp 1 ^ j * x.ofLp 2 ^ k * (1 - 2 * (1 - tt b x * ‖x‖) + (1 - tt b x * ‖x‖) ^ 2 - tt b x ^ 2 * x.ofLp 0 ^ 2 - tt b x ^ 2 * x.ofLp 1 ^ 2) -/ ring
    rw [this]
    --> ⊢ tM b n ![i, j, k] - (2 * ↑b) • tM b (n + 1) ![i, j, k] + ↑b ^ 2 • tM b (n + 2) ![i, j, k] - tM b (n + 2) ![i + 2, j, k] - tM b (n + 2) ![i, j + 2, k] ∈ …
    refine sub_mem (sub_mem (add_mem (sub_mem ?_ (Submodule.smul_mem _ _ ?_)) (Submodule.smul_mem _ _ ?_)) ?_) ?_ <;> apply ih <;> omega
  refine Submodule.span_le.2 ?_
  --> ⊢ {f | ∃ n a, 2 * dg a < n ∧ n ≤ N ∧ f = tM b n a} ⊆ ↑(Submodule.span ℝ (Set.range (Iv b N)))
  rintro _ ⟨n,a,h,l,rfl⟩
  --> n : ℕ;  a : Fin 3 → ℕ;  h : 2 * dg a < n;  l : n ≤ N
  --> ⊢ tM b n a ∈ ↑(Submodule.span ℝ (Set.range (Iv b N)))
  rw [show a = ![a 0,a 1,a 2] by ext k; fin_cases k <;> rfl]; /-> ⊢ tM b n ![a 0, a 1, a 2] ∈ ↑(Submodule.span ℝ (Set.range (Iv b N))) -/ exact this _ _ _ _ h l
lemma tproj (S : Submodule ℝ TS) (h : S.FG) : ∀ f, ∃ p ∈ S, ∀ q ∈ S, tW b q (f-p) = 0 := by
  induction S, h using Submodule.fg_sup_span_induction with
  --> ⊢ ∀ (f : ↥TS), ∃ p ∈ ⊥, ∀ q ∈ ⊥, ((tW b) q) (f - p) = 0
  | bot => simp
  | sup S v _ ih =>
    --> v : ↥TS;  ih : ∀ (f : ↥TS), ∃ p ∈ S, ∀ q ∈ S, ((tW b) q) (f - p) = 0
    --> ⊢ ∀ (f : ↥TS), ∃ p ∈ S ⊔ ℝ ∙ v, ∀ q ∈ S ⊔ ℝ ∙ v, ((tW b) q) (f - p) = 0
    intro f
    --> f : ↥TS
    obtain ⟨p,hp,e⟩ := ih f; obtain ⟨w,hw,d⟩ := ih v
    --> p : ↥TS;  hp : p ∈ S;  e : ∀ q ∈ S, ((tW b) q) (f - p) = 0;  w : ↥TS;  hw : w ∈ S
    --> d : ∀ q ∈ S, ((tW b) q) (v - w) = 0
    have : ∃ c : ℝ, tW b (v-w) (f-p) = c*tW b (v-w) (v-w) := by
      generalize v-w = x; generalize f-p = y
      --> x y : ↥TS  ⊢ ∃ c, ((tW b) x) y = c * ((tW b) x) x
      by_cases z : tW b x x = 0
      --> z : ((tW b) x) x = 0
      · refine ⟨0,?_⟩; by_contra n; simp at n
        --> n : ¬((tW b) x) y = 0  ⊢ False
        have := tWp b (y-((tW b y y+1)/(2*tW b x y)) • x)
        --> this : 0 ≤ ((tW b) (y - ((((tW b) y) y + 1) / (2 * ((tW b) x) y)) • x)) (y - ((((tW b) y) y + 1) / (2 * ((tW b) x) y)) • x)
        bil at this; rw [z,tWs b y x] at this; have k := div_mul_cancel₀ (tW b y y+1) (mul_ne_zero two_ne_zero n); /-> this : 0 ≤ ((tW b) y) y - (((tW b) y) y + 1) / (2 * ((tW b) x) y) * ((tW b) x) y - (((tW b) y) y + 1) / (2 * ((tW b) x) y) * (((tW b) x) y - (((tW b) y) y + 1) / (2 * ((tW b) x) y) * 0);  k : (((tW b) y) y + 1) / (2 * ((tW b) x) y) * (2 * ((tW b) x) y) = ((tW b) y) y + 1 -/ linarith
      --> z : ¬((tW b) x) x = 0
      · exact ⟨_,(div_mul_cancel₀ _ z).symm⟩
    obtain ⟨c,hc⟩ := this
    --> c : ℝ;  hc : ((tW b) (v - w)) (f - p) = c * ((tW b) (v - w)) (v - w)
    refine ⟨p+c • (v-w),add_mem (Submodule.mem_sup_left hp) (Submodule.smul_mem _ _ (sub_mem (Submodule.mem_sup_right (Submodule.mem_span_singleton_self v)) (Submodule.mem_sup_left hw))),fun q m => ?_⟩
    --> q : ↥TS;  m : q ∈ S ⊔ ℝ ∙ v  ⊢ ((tW b) q) (f - (p + c • (v - w))) = 0
    obtain ⟨s,hs,_,m2,rfl⟩ := Submodule.mem_sup.1 m
    --> s : ↥TS;  hs : s ∈ S;  m2 : w✝ ∈ ℝ ∙ v;  m : s + w✝ ∈ S ⊔ ℝ ∙ v
    --> ⊢ ((tW b) (s + w✝)) (f - (p + c • (v - w))) = 0
    obtain ⟨t,rfl⟩ := Submodule.mem_span_singleton.1 m2
    --> t : ℝ;  m2 : t • v ∈ ℝ ∙ v;  m : s + t • v ∈ S ⊔ ℝ ∙ v
    --> ⊢ ((tW b) (s + t • v)) (f - (p + c • (v - w))) = 0
    linear_combination (norm := (bil; ring)) e s hs-c*d s hs+t*(hc+e w hw-c*d w hw)
lemma descT (N j : ℕ) (f : TS) (h : ∀ q ∈ FP b N, tW b q f = 0) : ∃ p ∈ FP b (N+j), (∀ q ∈ FP b (N+j), tW b q (f-p) = 0) ∧
    tK (f-p) (f-p)-b.1*(N+1)*(N+2)*tW b (f-p) (f-p) ≤ tK f f-b.1*(N+1)*(N+2)*tW b f f := by
  induction j with
  --> ⊢ ∃ p ∈ FP b (N + 0), (∀ q ∈ FP b (N + 0), ((tW b) q) (f - p) = 0) ∧ …
  | zero => exact ⟨0,by simp,by rwa [sub_zero],by simp⟩
  | succ j ih =>
    --> ih : ∃ p ∈ FP b (N + j), (∀ q ∈ FP b (N + j), ((tW b) q) (f - p) = 0) ∧ (tK (f - p)) (f - p) - ↑b * (↑N + 1) * (↑N + 2) * ((tW b) (f - p)) (f - p) ≤ (tK f) f - ↑b * (↑N + 1) * (↑N + 2) * ((tW b) f) f
    --> ⊢ ∃ p ∈ FP b (N + (j + 1)), (∀ q ∈ FP b (N + (j + 1)), ((tW b) q) (f - p) = 0) ∧ …
    obtain ⟨p,hp,o,l⟩ := ih
    --> p : ↥TS;  hp : p ∈ FP b (N + j);  o : ∀ q ∈ FP b (N + j), ((tW b) q) (f - p) = 0
    --> l : (tK (f - p)) (f - p) - ↑b * (↑N + 1) * (↑N + 2) * ((tW b) (f - p)) (f - p) ≤ (tK f) f - ↑b * (↑N + 1) * (↑N + 2) * ((tW b) f) f
    have mo := FPmono b (Nat.le_succ (N+j))
    --> mo : FP b (N + j) ≤ FP b (N + j).succ
    obtain ⟨e,he,oe⟩ := tproj b (FP b (N+j+1)) ((Submodule.fg_span (Set.finite_range _)).of_le (FPs b _)) (f-p)
    --> e : ↥TS;  he : e ∈ FP b (N + j + 1);  oe : ∀ q ∈ FP b (N + j + 1), ((tW b) q) (f - p - e) = 0
    refine ⟨p+e,add_mem (mo hp) he,by rwa [← sub_sub],le_trans ?_ l⟩
    --> ⊢ (tK (f - (p + e))) (f - (p + e)) - ↑b * (↑N + 1) * (↑N + 2) * ((tW b) (f - (p + e))) (f - (p + e)) ≤ …
    rw [← sub_sub]; generalize f-p = g at *
    --> g : ↥TS;  o : ∀ q ∈ FP b (N + j), ((tW b) q) g = 0
    --> l : (tK g) g - ↑b * (↑N + 1) * (↑N + 2) * ((tW b) g) g ≤ (tK f) f - ↑b * (↑N + 1) * (↑N + 2) * ((tW b) f) f
    --> oe : ∀ q ∈ FP b (N + j + 1), ((tW b) q) (g - e) = 0
    --> ⊢ (tK (g - e)) (g - e) - ↑b * (↑N + 1) * (↑N + 2) * ((tW b) (g - e)) (g - e) ≤ (tK g) g - ↑b * (↑N + 1) * (↑N + 2) * ((tW b) g) g
    obtain ⟨w,hw,k⟩ := triP b _ e he
    --> w : ↥TS;  hw : w ∈ FP b (N + j)
    --> k : ∀ (g : ↥TS), (tK e) g = ↑b * (↑(N + j) + 1) * (↑(N + j) + 2) * ((tW b) e) g + ((tW b) w) g
    have a1 := oe w (mo hw); have a2 := oe e he
    --> a1 : ((tW b) w) (g - e) = 0;  a2 : ((tW b) e) (g - e) = 0
    simp only [map_sub,sub_eq_zero] at a1 a2
    --> a1 : ((tW b) w) g = ((tW b) w) e;  a2 : ((tW b) e) g = ((tW b) e) e
    bil; rw [tKs g e,tWs b g e,k,k,← a1,o w hw,a2]; push_cast
    --> ⊢ (tK g) g - (↑b * (↑N + ↑j + 1) * (↑N + ↑j + 2) * ((tW b) e) e + 0) - (↑b * (↑N + ↑j + 1) * (↑N + ↑j + 2) * ((tW b) e) e + 0 - (↑b * (↑N + ↑j + 1) * (↑N + ↑j + 2) * ((tW b) e) e + 0)) - ↑b * (↑N + 1) * (↑N + 2) * (((tW b) g) g - ((tW b) e) e - (((tW b) e) e - ((tW b) e) e)) ≤ …
    have := tWp b e; have := b.2
    --> this✝ : 0 ≤ ((tW b) e) e;  this : 0 < ↑b
    have : 0 ≤ b.1*(j*(2*N+j+3))*tW b e e := by positivity
    linarith
lemma denseT (f : TS) (h : Dk f.1) (ε : ℝ) (e : 0 < ε) : ∃ N, ∃ p ∈ FP b N, ∀ x, |(f-p).1 x| ≤ ε*tt b x := by
  have ex : ∀ g, Continuous g → Bd 1 g → ∃ G : C(OnePoint Space,ℝ), G OnePoint.infty = 0 ∧ ∀ x : Space, G x = g x := fun g c ⟨_,C,k⟩ =>
    ⟨OnePoint.continuousMapMk ⟨g,c⟩ 0 (squeeze_zero_norm k (tendsto_const_nhds.div_atTop (by
      --> g : Space → ℝ;  c : Continuous g;  x✝ : Bd 1 g;  left✝ : Measurable g;  C : ℝ
      --> k : ∀ (x : Space), |g x| ≤ C / (1 + ‖x‖) ^ 1
      --> ⊢ Tendsto (fun n => (1 + ‖n‖) ^ 1) (coclosedCompact Space) atTop
      rw [coclosedCompact_eq_cocompact]; simpa using tendsto_atTop_add_const_left _ 1 (tendsto_norm_cocompact_atTop (E := Space))))),rfl,fun _ => rfl⟩
  obtain ⟨T,T0,hT⟩ := ex _ (ttc b) (ttb b)
  --> T : C(OnePoint Space, ℝ);  T0 : T OnePoint.infty = 0;  hT : ∀ (x : Space), T ↑x = tt b x
  choose Y _ hY using fun k => ex (fun x => tt b x*(tt b x*x k)) (by have := ttc b; fun_prop) ((ttb b).mul (ttx b k))
  --> Y : Fin 3 → C(OnePoint Space, ℝ);  h✝ : ∀ (k : Fin 3), (Y k) OnePoint.infty = 0
  --> hY : ∀ (k : Fin 3) (x : Space), (Y k) ↑x = tt b x * (tt b x * x.ofLp k)
  have d := h.mul ((Gr.lin continuous_norm (by simp)).add (.const b.1))
  --> d : Dk fun x => (‖x‖ + ↑b) * ↑f x
  obtain ⟨G,-,hG⟩ := ex _ d.1 (d.Bd 1)
  --> G : C(OnePoint Space, ℝ);  hG : ∀ (x : Space), G ↑x = (‖x‖ + ↑b) * ↑f x
  let A := Algebra.adjoin ℝ (insert T (Set.range Y))
  obtain ⟨⟨g,m⟩,k⟩ := ContinuousMap.exists_mem_subalgebra_near_continuous_of_separatesPoints A (by
    --> ⊢ A.SeparatesPoints
    intro x y n; by_contra! c; apply n
    --> x y : OnePoint Space;  n : x ≠ y;  c : ∀ f ∈ (fun f => ⇑f) '' ↑A, f x = f y  ⊢ x = y
    have t := c T ⟨T,Algebra.subset_adjoin (by simp),rfl⟩
    --> t : T x = T y
    have u := fun k => c (Y k) ⟨Y k,Algebra.subset_adjoin (by simp),rfl⟩
    --> u : ∀ (k : Fin 3), (Y k) x = (Y k) y
    cases x <;> cases y <;> simp only [hT,T0,hY] at t u
    --> n : OnePoint.infty ≠ OnePoint.infty
    --> c : ∀ f ∈ (fun f => ⇑f) '' ↑A, f OnePoint.infty = f OnePoint.infty;  t : True
    --> u : ∀ (k : Fin 3), True  ⊢ OnePoint.infty = OnePoint.infty
    · rfl
    --> x✝ : Space;  n : OnePoint.infty ≠ ↑x✝;  c : ∀ f ∈ (fun f => ⇑f) '' ↑A, f OnePoint.infty = f ↑x✝
    --> t : 0 = tt b x✝;  u : ∀ (k : Fin 3), (Y k) OnePoint.infty = tt b x✝ * (tt b x✝ * x✝.ofLp k)
    --> ⊢ OnePoint.infty = ↑x✝
    · exact ((ttp b _).ne t).elim
    --> x✝ : Space;  n : ↑x✝ ≠ OnePoint.infty;  c : ∀ f ∈ (fun f => ⇑f) '' ↑A, f ↑x✝ = f OnePoint.infty
    --> t : tt b x✝ = 0;  u : ∀ (k : Fin 3), tt b x✝ * (tt b x✝ * x✝.ofLp k) = (Y k) OnePoint.infty
    --> ⊢ ↑x✝ = OnePoint.infty
    · exact ((ttp b _).ne' t).elim
    --> x✝¹ x✝ : Space;  n : ↑x✝¹ ≠ ↑x✝;  c : ∀ f ∈ (fun f => ⇑f) '' ↑A, f ↑x✝¹ = f ↑x✝
    --> t : tt b x✝¹ = tt b x✝
    --> u : ∀ (k : Fin 3), tt b x✝¹ * (tt b x✝¹ * x✝¹.ofLp k) = tt b x✝ * (tt b x✝ * x✝.ofLp k)  ⊢ ↑x✝¹ = ↑x✝
    · congr 1; ext k; simpa [t,(ttp b _).ne'] using u k) G G.2 ε e
  --> g : C(OnePoint Space, ℝ);  m : g ∈ A;  k : ∀ (x : OnePoint Space), ‖↑⟨g, m⟩ x - G x‖ < ε
  have m' : g ∈ Submodule.span ℝ (Submonoid.closure (insert T (Set.range Y)) : Set _) := by rw [← Algebra.adjoin_eq_span]; /-> ⊢ g ∈ Subalgebra.toSubmodule (Algebra.adjoin ℝ (insert T (Set.range Y))) -/ exact m
  --> m' : g ∈ Submodule.span ℝ ↑(Submonoid.closure (insert T (Set.range Y)))
  have : ∃ N, ∃ p ∈ FP b N, ∀ x : Space, p.1 x = g x*tt b x := by
    clear k m
    induction m' using Submodule.span_induction with
    | mem g m =>
      --> m : g ∈ ↑(Submonoid.closure (insert T (Set.range Y)))
      have : ∃ n a, 2*dg a ≤ n ∧ ∀ x : Space, g x = tm b n a x := by
        induction m using Submonoid.closure_induction with
        | mem g m =>
          --> m : g ∈ insert T (Set.range Y)
          rcases m with rfl|⟨k,rfl⟩
          --> T0 : g OnePoint.infty = 0;  hT : ∀ (x : Space), g ↑x = tt b x
          · exact ⟨1,0,by simp [dg],by simp [hT,tm,mo]⟩
          --> k : Fin 3  ⊢ ∃ n a, 2 * dg a ≤ n ∧ ∀ (x : Space), (Y k) ↑x = tm b n a x
          · exact ⟨2,Pi.single k 1,by revert k; decide,fun x => by simp [hY,tm,mo,Pi.single_apply]; /-> x : Space  ⊢ tt b x * (tt b x * x.ofLp k) = tt b x ^ 2 * x.ofLp k -/ ring⟩
        --> ⊢ ∃ n a, 2 * dg a ≤ n ∧ ∀ (x : Space), 1 ↑x = tm b n a x
        | one => exact ⟨0,0,by simp [dg],by simp [tm,mo]⟩
        | mul _ _ _ _ u v =>
          --> hx✝ : x✝ ∈ Submonoid.closure (insert T (Set.range Y))
          --> hy✝ : y✝ ∈ Submonoid.closure (insert T (Set.range Y))
          --> u : ∃ n a, 2 * dg a ≤ n ∧ ∀ (x : Space), x✝ ↑x = tm b n a x
          --> v : ∃ n a, 2 * dg a ≤ n ∧ ∀ (x : Space), y✝ ↑x = tm b n a x
          --> ⊢ ∃ n a, 2 * dg a ≤ n ∧ ∀ (x : Space), (x✝ * y✝) ↑x = tm b n a x
          obtain ⟨n,a,h,e⟩ := u; obtain ⟨m,c,k,d⟩ := v
          --> n : ℕ;  a : Fin 3 → ℕ;  h : 2 * dg a ≤ n;  e : ∀ (x : Space), x✝ ↑x = tm b n a x;  m : ℕ
          --> c : Fin 3 → ℕ;  k : 2 * dg c ≤ m;  d : ∀ (x : Space), y✝ ↑x = tm b m c x
          exact ⟨n+m,a+c,by simp [dg] at h k ⊢; omega,fun x => by simp [e,d,tm,mo,pow_add,prod_mul_distrib]; /-> x : Space  ⊢ (tt b x ^ n * ∏ x_1, x.ofLp x_1 ^ a x_1) * (tt b x ^ m * ∏ x_1, x.ofLp x_1 ^ c x_1) = tt b x ^ n * tt b x ^ m * ((∏ x_1, x.ofLp x_1 ^ a x_1) * ∏ x_1, x.ofLp x_1 ^ c x_1) -/ ring⟩
      obtain ⟨n,a,h,e⟩ := this
      --> n : ℕ;  a : Fin 3 → ℕ;  h : 2 * dg a ≤ n;  e : ∀ (x : Space), g ↑x = tm b n a x
      exact ⟨n+1,tM b (n+1) a,FPm b (by omega) le_rfl,fun x => by rw [tMe b (by omega),e,tm,tm]; /-> x : Space  ⊢ tt b x ^ (n + 1) * mo a x = tt b x ^ n * mo a x * tt b x -/ ring⟩
    --> ⊢ ∃ N, ∃ p ∈ FP b N, ∀ (x : Space), ↑p x = 0 ↑x * tt b x
    | zero => exact ⟨0,0,by simp,by simp⟩
    | add _ _ _ _ u v =>
      --> hx✝ : x✝ ∈ Submodule.span ℝ ↑(Submonoid.closure (insert T (Set.range Y)))
      --> hy✝ : y✝ ∈ Submodule.span ℝ ↑(Submonoid.closure (insert T (Set.range Y)))
      --> u : ∃ N, ∃ p ∈ FP b N, ∀ (x : Space), ↑p x = x✝ ↑x * tt b x
      --> v : ∃ N, ∃ p ∈ FP b N, ∀ (x : Space), ↑p x = y✝ ↑x * tt b x
      --> ⊢ ∃ N, ∃ p ∈ FP b N, ∀ (x : Space), ↑p x = (x✝ + y✝) ↑x * tt b x
      obtain ⟨n,a,h,e⟩ := u; obtain ⟨m,c,k,d⟩ := v
      --> n : ℕ;  a : ↥TS;  h : a ∈ FP b n;  e : ∀ (x : Space), ↑a x = x✝ ↑x * tt b x;  m : ℕ;  c : ↥TS
      --> k : c ∈ FP b m;  d : ∀ (x : Space), ↑c x = y✝ ↑x * tt b x
      exact ⟨n+m,a+c,add_mem (FPmono b (by omega) h) (FPmono b (by omega) k),by simp [e,d,add_mul]⟩
    --> c : ℝ;  hx✝ : x✝ ∈ Submodule.span ℝ ↑(Submonoid.closure (insert T (Set.range Y)))
    --> u : ∃ N, ∃ p ∈ FP b N, ∀ (x : Space), ↑p x = x✝ ↑x * tt b x
    --> ⊢ ∃ N, ∃ p ∈ FP b N, ∀ (x : Space), ↑p x = (c • x✝) ↑x * tt b x
    | smul c _ _ u => obtain ⟨n,a,h,e⟩ := u; /-> n : ℕ;  a : ↥TS;  h : a ∈ FP b n;  e : ∀ (x : Space), ↑a x = x✝ ↑x * tt b x -/ exact ⟨n,c • a,Submodule.smul_mem _ _ h,by simp [e,mul_assoc]⟩
  obtain ⟨N,p,hp,q⟩ := this
  --> N : ℕ;  p : ↥TS;  hp : p ∈ FP b N;  q : ∀ (x : Space), ↑p x = g ↑x * tt b x
  refine ⟨N,p,hp,fun x => ?_⟩
  --> x : Space
  have t := ttp b x
  --> t : 0 < tt b x
  have : (f-p).1 x = (G x-g x)*tt b x := by have := b.2; simp [q,hG,tt]; /-> this : 0 < ↑b  ⊢ ↑f x - g ↑x * (‖x‖ + ↑b)⁻¹ = ((‖x‖ + ↑b) * ↑f x - g ↑x) * (‖x‖ + ↑b)⁻¹ -/ field_simp
  rw [this,abs_mul,abs_of_pos t,abs_sub_comm]; gcongr; /-> ⊢ |g ↑x - G ↑x| ≤ ε -/ exact (k x).le
lemma specT (N : ℕ) (f : TS) (d : Dk f.1) (h : ∀ q ∈ FP b N, tW b q f = 0) : b.1*(N+1)*(N+2)*tW b f f ≤ tK f f := by
  set c := b.1*(N+1)*(N+2) with hc
  --> ⊢ c * ((tW b) f) f ≤ (tK f) f
  have c0 : 0 ≤ c := by have := b.2; /-> this : 0 < ↑b -/ positivity
  have : ∀ ε : ℝ, 0 < ε → c*tW b f f ≤ tK f f+c*(ε^2*tW b (tM b 1 0) (tM b 1 0)) := fun ε e => by
    --> ε : ℝ;  e : 0 < ε  ⊢ c * ((tW b) f) f ≤ (tK f) f + c * (ε ^ 2 * ((tW b) (tM b 1 0)) (tM b 1 0))
    obtain ⟨j,q,hq,k⟩ := denseT b f d ε e
    --> j : ℕ;  q : ↥TS;  hq : q ∈ FP b j;  k : ∀ (x : Space), |↑(f - q) x| ≤ ε * tt b x
    obtain ⟨p,hp,o,l⟩ := descT b N j f h
    --> p : ↥TS;  hp : p ∈ FP b (N + j);  o : ∀ q ∈ FP b (N + j), ((tW b) q) (f - p) = 0
    --> l : (tK (f - p)) (f - p) - ↑b * (↑N + 1) * (↑N + 2) * ((tW b) (f - p)) (f - p) ≤ (tK f) f - ↑b * (↑N + 1) * (↑N + 2) * ((tW b) f) f
    have a : tW b (f-q) (f-q) ≤ ε^2*tW b (tM b 1 0) (tM b 1 0) := (tWi b _ _).hi.le ((tWi b _ _).hi.mul _) (.of_forall fun x => by
      --> x : Space
      --> ⊢ tt b x ^ 2 / ‖x‖ * (↑(f - q) x * ↑(f - q) x) ≤ ε ^ 2 * (tt b x ^ 2 / ‖x‖ * (↑(tM b 1 0) x * ↑(tM b 1 0) x))
      rw [← abs_mul_abs_self,tMe b (by decide)]; have := ttp b x; grw [k x,k x]; apply le_of_eq; simp [tm,mo]; /-> this : 0 < tt b x  ⊢ tt b x ^ 2 / ‖x‖ * (ε * tt b x * (ε * tt b x)) = ε ^ 2 * (tt b x ^ 2 / ‖x‖ * (tt b x * tt b x)) -/ ring)
    have a1 := o (p-q) (sub_mem hp (FPmono b (by omega) hq))
    --> a1 : ((tW b) (p - q)) (f - p) = 0
    have a2 : tW b (f-p) (f-p) ≤ tW b (f-q) (f-q) := by
      rw [← sub_add_sub_cancel f p q]; simp only [map_add,LinearMap.add_apply]; /-> ⊢ ((tW b) (f - p)) (f - p) ≤ ((tW b) (f - p)) (f - p) + ((tW b) (p - q)) (f - p) + (((tW b) (f - p)) (p - q) + ((tW b) (p - q)) (p - q)) -/ linarith [tWp b (p-q),tWs b (p-q) (f-p)]
    grw [← a,← a2]; rw [← hc] at l; /-> l : (tK (f - p)) (f - p) - c * ((tW b) (f - p)) (f - p) ≤ (tK f) f - c * ((tW b) f) f  ⊢ c * ((tW b) f) f ≤ (tK f) f + c * ((tW b) (f - p)) (f - p) -/ linarith [tKp (f-p)]
  refine ge_of_tendsto (x := 𝓝[>] 0) ((Continuous.tendsto' ?_ _ _ ?_).mono_left nhdsWithin_le_nhds) (eventually_nhdsWithin_of_forall this)
  --> ⊢ Continuous fun x => (tK f) f + c * (x ^ 2 * ((tW b) (tM b 1 0)) (tM b 1 0))
  fun_prop; /-> ⊢ (tK f) f + c * (0 ^ 2 * ((tW b) (tM b 1 0)) (tM b 1 0)) = (tK f) f -/ simp
lemma tietz (N : ℕ) (c : Space) : ∃ L : H1 →ₗ[ℝ] (Ix N → ℝ), ∀ f, L f = 0 → ∃ v, HI (fun x => 1/(‖x-c‖*(‖x-c‖+b.1)^2)*(f.1 x*f.1 x)) v ∧
    b.1*(N+1)*(N+2)*v ≤ ∑ k, ∫ x, pD (ax k) f.1 x*pD (ax k) f.1 x := by
  have sh : ∀ f : Space → ℝ, Dk f → Dk fun x => f (x+c) := fun f h => h.comp (by fun_prop) 1 ‖c‖ (by simp) fun x => by simpa using norm_sub_le (x+c) c
  have pd : ∀ (f : Space → ℝ) v x, pD v (fun x => f (x+c)) x = pD v f (x+c) := fun f v x => by simp [pD,fderiv_comp_add_right]
  let S : H1 →ₗ[ℝ] TS := ⟨⟨fun f => ⟨fun x => f.1 (x+c),fun x _ => by have := f.2.1; fun_prop,(sh _ f.2.2.1).Bd 1,fun k => ⟨_,(sh _ (f.2.2.2 k)).Bd 2,fun x _ => pd _ _ _⟩⟩,fun _ _ => rfl⟩,fun _ _ => rfl⟩
  refine ⟨LinearMap.pi fun p => tW b (Iv b N p) ∘ₗ S,fun f h => ⟨tW b (S f) (S f),?_,(specT b N (S f) (sh _ f.2.2.1) fun q m => ?_).trans_eq ?_⟩⟩
  --> f : ↥H1;  h : (LinearMap.pi fun p => (tW b) (Iv b N p) ∘ₗ S) f = 0
  --> ⊢ HI (fun x => 1 / (‖x - c‖ * (‖x - c‖ + ↑b) ^ 2) * (↑f x * ↑f x)) (((tW b) (S f)) (S f))
  · refine HI.of ⟨(tWi b (S f) (S f)).comp_sub_right c,integral_sub_right_eq_self (fun x => tt b x^2/‖x‖*((S f).1 x*(S f).1 x)) c⟩ (fun x => ?_) rfl
    --> x : Space  ⊢ … = tt b (x - c) ^ 2 / ‖x - c‖ * (↑(S f) (x - c) * ↑(S f) (x - c))
    simp [S,tt,div_eq_mul_inv]
  --> f : ↥H1;  h : (LinearMap.pi fun p => (tW b) (Iv b N p) ∘ₗ S) f = 0;  q : ↥TS;  m : q ∈ FP b N
  --> ⊢ ((tW b) q) (S f) = 0
  · exact (Submodule.span_le (p := LinearMap.ker ((tW b).flip (S f)))).2 (by rintro _ ⟨p,rfl⟩; exact congrFun h p) (FPs b N m)
  --> f : ↥H1;  h : (LinearMap.pi fun p => (tW b) (Iv b N p) ∘ₗ S) f = 0
  --> ⊢ (tK (S f)) (S f) = ∑ k, ∫ (x : Space), pD (ax k) (↑f) x * pD (ax k) (↑f) x
  · change tk1 _ _ = _; unfold tk1; refine sum_congr rfl fun k _ => .trans ?_ (integral_add_right_eq_self (μ := volume) (fun x => pD (ax k) f.1 x*pD (ax k) f.1 x) c)
    --> k : Fin 3;  x✝ : k ∈ univ
    --> ⊢ ∫ (x : Space), pD (ax k) (↑(S f)) x * pD (ax k) (↑(S f)) x = ∫ (x : Space), pD (ax k) (↑f) (x + c) * pD (ax k) (↑f) (x + c)
    ic x; rw [← pd]; /-> x : Space  ⊢ … = pD (ax k) (fun x => ↑f (x + c)) x * pD (ax k) (fun x => ↑f (x + c)) x -/ rfl
end
end
section
section Fock
open Equiv
variable {X Y : Type} [MeasureSpace X] [MeasureSpace Y]
variable (X) in
def BI : Submodule ℝ (X → ℝ) where
  carrier := {f | Measurable f ∧ Integrable f ∧ ∃ C, ∀ x, ‖f x‖ ≤ C}
  add_mem' := fun ⟨a,b,C,c⟩ ⟨d,e,D,f⟩ => ⟨a.add d,b.add e,C+D,fun x => norm_add_le_of_le (c x) (f x)⟩
  zero_mem' := ⟨measurable_const,integrable_zero _ _ _,0,by simp⟩
  smul_mem' := fun t _ ⟨a,b,C,c⟩ => ⟨a.const_mul t,b.const_mul t,‖t‖*C,fun x => norm_mul_le_of_le le_rfl (c x)⟩
lemma BIi (f : BI X) (g : BI Y) {L : X → Y} (m : Measurable L) : Integrable fun x => f.1 x*g.1 (L x) := by
  obtain ⟨C,c⟩ := g.2.2.2
  --> C : ℝ;  c : ∀ (x : Y), ‖↑g x‖ ≤ C
  exact f.2.2.1.mul_bdd (g.2.1.comp m).aestronglyMeasurable (.of_forall fun x => c _)
def ip : BI X →ₗ[ℝ] BI X →ₗ[ℝ] ℝ := mkB _ (fun _ => 1) fun f g => (BIi f g measurable_id).const_mul 1
lemma ip_ap (f g : BI X) : ip f g = ∫ x, f.1 x*g.1 x := by simp [ip,mkB_ap]
lemma ips (f g : BI X) : ip f g = ip g f := mkB_symm ..
lemma ipp (f : BI X) : 0 ≤ ip f f := by rw [ip_ap]; /-> ⊢ 0 ≤ ∫ (x : X), ↑f x * ↑f x -/ exact integral_nonneg fun _ => mul_self_nonneg _
variable [SigmaFinite (volume : Measure X)] {n : ℕ}
abbrev FS (X : Type) [MeasureSpace X] (n : ℕ) := BI (Fin n → X)
lemma mcons : Measurable fun p : X × (Fin n → X) => (Fin.cons p.1 p.2 : Fin (n+1) → X) :=
  measurable_pi_iff.2 fun i => by refine Fin.cases ?_ (fun j => ?_) i <;> simp <;> fun_prop
lemma ani (p : BI X) (F : FS X (n+1)) (z) : Integrable fun y => p.1 y*F.1 (Fin.cons y z) := BIi p F (mcons.comp measurable_prodMk_right)
def an0 (p : BI X) (F : FS X (n+1)) : FS X n := ⟨fun z => ∫ y, p.1 y*F.1 (Fin.cons y z),by
  --> ⊢ (fun z => ∫ (y : X), ↑p y * ↑F (Fin.cons y z)) ∈ FS X n
  obtain ⟨a,b,C,c⟩ := p.2; obtain ⟨d,e,D,f⟩ := F.2
  --> a : Measurable ↑p;  b : Integrable (↑p) volume;  C : ℝ;  c : ∀ (x : X), ‖↑p x‖ ≤ C;  d : Measurable ↑F
  --> e : Integrable (↑F) volume;  D : ℝ;  f : ∀ (x : Fin (n + 1) → X), ‖↑F x‖ ≤ D
  exact ⟨((a.comp measurable_fst).mul (d.comp mcons)).stronglyMeasurable.integral_prod_left'.measurable,
    ((int_cons e).1.bdd_mul (a.comp measurable_fst).aestronglyMeasurable (.of_forall fun _ => c _)).integral_prod_right,
    _,fun z => norm_integral_le_of_norm_le (b.norm.mul_const D) (.of_forall fun y => norm_mul_le_of_le le_rfl (f _))⟩⟩
def an : BI X →ₗ[ℝ] FS X (n+1) →ₗ[ℝ] FS X n := LinearMap.mk₂ ℝ an0
  (fun p q F => by ext z; /-> z : Fin n → X  ⊢ ↑(an0 (p + q) F) z = ↑(an0 p F + an0 q F) z -/ simp [an0,add_mul,integral_add (ani p F z) (ani q F z)])
  (fun p q F => by ext z; /-> z : Fin n → X  ⊢ ↑(an0 (p • q) F) z = ↑(p • an0 q F) z -/ simp [an0,mul_assoc,integral_const_mul])
  (fun p G F => by ext z; /-> z : Fin n → X  ⊢ ↑(an0 p (G + F)) z = ↑(an0 p G + an0 p F) z -/ simp [an0,mul_add,integral_add (ani p G z) (ani p F z)])
  (fun c q F => by ext z; /-> z : Fin n → X  ⊢ ↑(an0 q (c • F)) z = ↑(c • an0 q F) z -/ simp [an0,mul_left_comm _ c,integral_const_mul])
lemma an_ap (p : BI X) (F : FS X (n+1)) (z) : (an p F).1 z = ∫ y, p.1 y*F.1 (Fin.cons y z) := rfl
def te (p : BI X) (F : FS X n) : FS X (n+1) := ⟨fun x => p.1 (x 0)*F.1 (Fin.tail x),by
  --> ⊢ (fun x => ↑p (x 0) * ↑F (Fin.tail x)) ∈ FS X (n + 1)
  obtain ⟨a,b,C,c⟩ := p.2; obtain ⟨d,e,D,f⟩ := F.2
  --> a : Measurable ↑p;  b : Integrable (↑p) volume;  C : ℝ;  c : ∀ (x : X), ‖↑p x‖ ≤ C;  d : Measurable ↑F
  --> e : Integrable (↑F) volume;  D : ℝ;  f : ∀ (x : Fin n → X), ‖↑F x‖ ≤ D
  exact ⟨(a.comp (by fun_prop)).mul (d.comp (by unfold Fin.tail; fun_prop)),cons_int (b.mul_prod e),C*D,fun _ => norm_mul_le_of_le (c _) (f _)⟩⟩
def pe (σ : Perm (Fin n)) : FS X n →ₗ[ℝ] FS X n := ⟨⟨fun F => ⟨fun x => F.1 (x ∘ σ),F.2.1.comp (mp_perm σ).1,(mp_perm σ).integrable_comp_of_integrable F.2.2.1,F.2.2.2.imp fun _ h _ => h _⟩,fun _ _ => rfl⟩,fun _ _ => rfl⟩
lemma pe_ap (σ : Perm (Fin n)) (F : FS X n) (x) : (pe σ F).1 x = F.1 (x ∘ σ) := rfl
lemma te_ap (p : BI X) (F : FS X n) (x) : (te p F).1 x = p.1 (x 0)*F.1 (Fin.tail x) := rfl
lemma pe_mul (σ τ : Perm (Fin n)) (F : FS X n) : pe (σ*τ) F = pe σ (pe τ F) := rfl
lemma pe_ip (σ : Perm (Fin n)) (F G : FS X n) : ip (pe σ F) (pe σ G) = ip F G := by
  simp only [ip_ap]; /-> ⊢ ∫ (x : Fin n → X), ↑((pe σ) F) x * ↑((pe σ) G) x = ∫ (x : Fin n → X), ↑F x * ↑G x -/ exact int_perm σ fun x => F.1 x*G.1 x
lemma te_ip (p : BI X) (F : FS X n) (G) : ip (te p F) G = ip F (an p G) := by
  simp only [ip_ap]; refine (int_cons (BIi (te p F) G measurable_id)).2.trans ?_
  --> ⊢ ∫ (z : Fin n → X) (y : X), ↑(te p F) (Fin.cons y z) * ↑G (id (Fin.cons y z)) = ∫ (x : Fin n → X), ↑F x * ↑((an p) G) x
  ic z; rw [an_ap,← integral_const_mul]; ic y; simp [te_ap]; /-> z : Fin n → X;  y : X  ⊢ ↑p y * ↑F z * ↑G (Fin.cons y z) = ↑F z * (↑p y * ↑G (Fin.cons y z)) -/ ring
lemma an_te (p q : BI X) (F : FS X n) : an q (te p F) = ip q p • F := by
  ext z; /-> z : Fin n → X  ⊢ ↑((an q) (te p F)) z = ↑((ip q) p • F) z -/ simp [an_ap,te_ap,ip_ap,← mul_assoc,integral_mul_const]
lemma sw01 {X} (a b : X) (z : Fin n → X) : (Fin.cons a (Fin.cons b z) : Fin (n+2) → X) ∘ swap 0 1 = Fin.cons b (Fin.cons a z) := by
  ext i; refine Fin.cases (by simp) (Fin.cases (by simp) fun j => ?_) i
  --> i : Fin (n + 1 + 1);  j : Fin n
  --> ⊢ (Fin.cons a (Fin.cons b z) ∘ ⇑(swap 0 1)) j.succ.succ = Fin.cons b (Fin.cons a z) j.succ.succ
  simp [swap_apply_of_ne_of_ne,Fin.succ_succ_ne_one]
lemma an_sw (p q : BI X) (F : FS X (n+1)) : an q (pe (swap 0 1) (te p F)) = te p (an q F) := by
  ext z; refine Fin.consCases (fun a z => ?_) z
  --> z✝ : Fin (n + 1) → X;  a : X;  z : Fin n → X
  --> ⊢ ↑((an q) ((pe (swap 0 1)) (te p F))) (Fin.cons a z) = ↑(te p ((an q) F)) (Fin.cons a z)
  simp only [an_ap,pe_ap,sw01,te_ap,Fin.cons_zero,Fin.tail_cons,← integral_const_mul]; ic y; /-> y : X  ⊢ ↑q y * (↑p a * ↑F (Fin.cons y z)) = ↑p a * (↑q y * ↑F (Fin.cons y z)) -/ ring
attribute [irreducible] an ip
def sgn (σ : Perm (Fin n)) : ℝ := ((Perm.sign σ : ℤ) : ℝ)
lemma sgn_mul (σ τ : Perm (Fin n)) : sgn (σ*τ) = sgn σ*sgn τ := by simp [sgn]
lemma sgn_sq (σ : Perm (Fin n)) : sgn σ*sgn σ = 1 := by rcases Int.units_eq_one_or (Perm.sign σ) with h|h <;> simp [sgn,h]
def AS (F : FS X n) : Prop := ∀ σ, pe σ F = sgn σ • F
def lf (σ : Perm (Fin n)) : Perm (Fin (n+1)) := Perm.decomposeFin.symm (0,σ)
lemma lf_cons (σ : Perm (Fin n)) (a : X) (z : Fin n → X) : Fin.cons a z ∘ lf σ = Fin.cons a (z ∘ σ) := by
  ext i; /-> i : Fin (n + 1)  ⊢ (Fin.cons a z ∘ ⇑(lf σ)) i = Fin.cons a (z ∘ ⇑σ) i -/ refine Fin.cases ?_ ?_ i <;> simp [lf]
lemma AS.ann {F : FS X (n+1)} (h : AS F) (p) : AS (an p F) := fun σ => by
  --> ⊢ (pe σ) ((an p) F) = sgn σ • (an p) F
  have : pe σ (an p F) = an p (pe (lf σ) F) := by ext z; /-> z : Fin n → X  ⊢ ↑((pe σ) ((an p) F)) z = ↑((an p) ((pe (lf σ)) F)) z -/ simp only [pe_ap,an_ap,lf_cons]
  rw [this,h]; /-> ⊢ (an p) (sgn (lf σ) • F) = sgn σ • (an p) F -/ simp [sgn,lf]
lemma AS.sw {F : FS X (n+2)} (h : AS F) : pe (swap 0 1) F = -F := by rw [h]; ext; /-> x✝ : Fin (n + 2) → X  ⊢ ↑(sgn (swap 0 1) • F) x✝ = ↑(-F) x✝ -/ simp [sgn]
lemma AS.comm {F : FS X (n+2)} (h : AS F) (p q) (G) : ip G (an p (an q F)) = -ip G (an q (an p F)) := by
  simp only [← te_ip]
  --> ⊢ (ip (te q (te p G))) F = -(ip (te p (te q G))) F
  have : pe (swap 0 1) (te q (te p G)) = te p (te q G) := by
    ext z; refine Fin.consCases (fun a => Fin.consCases fun b z => ?_) z
    --> z✝ : Fin (n + 1 + 1) → X;  a b : X;  z : Fin n → X
    --> ⊢ ↑((pe (swap 0 1)) (te q (te p G))) (Fin.cons a (Fin.cons b z)) = ↑(te p (te q G)) (Fin.cons a (Fin.cons b z))
    simp only [pe_ap,sw01,te_ap,Fin.cons_zero,Fin.tail_cons]; /-> ⊢ ↑q b * (↑p a * ↑G z) = ↑p a * (↑q b * ↑G z) -/ ring
  rw [← pe_ip (swap 0 1),this,h.sw,map_neg]
lemma AS.comm' {F : FS X (n+2)} (h : AS F) (p q) (G) : ip (an p (an q F)) G = -ip (an q (an p F)) G := by
  simp only [ips _ G]; /-> ⊢ (ip G) ((an p) ((an q) F)) = -(ip G) ((an q) ((an p) F)) -/ exact h.comm ..
def cr (p : BI X) (F : FS X n) : FS X (n+1) := (n.factorial:ℝ)⁻¹ • ∑ σ, sgn σ • pe σ (te p F)
lemma cr_as (p : BI X) (F : FS X n) : AS (cr p F) := fun τ => by
  --> ⊢ (pe τ) (cr p F) = sgn τ • cr p F
  rw [cr,map_smul,smul_comm]; congr 1; rw [map_sum,smul_sum]
  --> ⊢ ∑ x, (pe τ) (sgn x • (pe x) (te p F)) = ∑ x, sgn τ • sgn x • (pe x) (te p F)
  refine Fintype.sum_equiv (Equiv.mulLeft τ) _ _ fun σ => ?_
  --> σ : Perm (Fin (n + 1))
  --> ⊢ (pe τ) (sgn σ • (pe σ) (te p F)) = sgn τ • sgn ((Equiv.mulLeft τ) σ) • (pe ((Equiv.mulLeft τ) σ)) (te p F)
  simp [pe_mul,smul_smul,sgn_mul,← mul_assoc,sgn_sq]
lemma cr_ip (p : BI X) (F : FS X n) {G} (h : AS G) : ip (cr p F) G = (n+1)*ip F (an p G) := by
  have : ∀ σ, sgn σ*ip (pe σ (te p F)) G = ip (te p F) G := fun σ => by rw [← pe_ip σ (te p F),h]; /-> σ : Perm (Fin (n + 1))  ⊢ sgn σ * (ip ((pe σ) (te p F))) G = (ip ((pe σ) (te p F))) (sgn σ • G) -/ simp
  rw [cr]; bil; simp [this,te_ip,Fintype.card_perm,Nat.factorial_succ]; /-> ⊢ (↑n.factorial)⁻¹ * ((↑n + 1) * ↑n.factorial * (ip F) ((an p) G)) = (↑n + 1) * (ip F) ((an p) G) -/ field_simp
lemma car (p q : BI X) {F G : FS X (n+1)} (f : AS F) (g : AS G) : ip G (an q (cr p F)) = ip q p*ip G F-(n+1)*ip (an p G) (an q F) := by
  have l : ∀ (p) {F : FS X (n+1)}, AS F → ∀ σ, pe (lf σ) (te p F) = sgn σ • te p F := fun p F f σ => by
    --> f✝ : AS F✝;  σ : Perm (Fin (n + 1))  ⊢ (pe (lf σ)) (te p F) = sgn σ • te p F
    ext z; refine Fin.consCases (fun a z => ?_) z
    --> z✝ : Fin (n + 1 + 1) → X;  a : X;  z : Fin (n + 1) → X
    --> ⊢ ↑((pe (lf σ)) (te p F)) (Fin.cons a z) = ↑(sgn σ • te p F) (Fin.cons a z)
    rw [pe_ap,lf_cons]; simp [te_ap,← pe_ap,f σ]; /-> ⊢ ↑p a * (sgn σ * ↑F z) = sgn σ * (↑p a * ↑F z) -/ ring
  have d : ∀ (i) (σ : Perm (Fin (n+1))), Perm.decomposeFin.symm (i,σ) = swap 0 i*lf σ := fun i σ => by
    --> i : Fin (n + 1).succ;  σ : Perm (Fin (n + 1))  ⊢ Perm.decomposeFin.symm (i, σ) = swap 0 i * lf σ
    ext j; /-> j : Fin (n + 1).succ  ⊢ ↑((Perm.decomposeFin.symm (i, σ)) j) = ↑((swap 0 i * lf σ) j) -/ refine Fin.cases ?_ ?_ j <;> simp [lf]
  have s : ∀ i : Fin (n+1), ip (te q G) (pe (swap 0 i.succ) (te p F)) = ip (an p G) (an q F) := fun i => by
    --> i : Fin (n + 1)  ⊢ (ip (te q G)) ((pe (swap 0 i.succ)) (te p F)) = (ip ((an p) G)) ((an q) F)
    have : lf (swap 0 i)*swap 0 i.succ = swap 0 1*lf (swap 0 i) := by rw [mul_swap_eq_swap_mul]; /-> ⊢ swap ((lf (swap 0 i)) 0) ((lf (swap 0 i)) i.succ) * lf (swap 0 i) = swap 0 1 * lf (swap 0 i) -/ simp [lf]
    rw [← pe_ip (lf (swap 0 i)),← pe_mul,this,pe_mul,l _ f,l _ g]; bil
    --> ⊢ sgn (swap 0 i) * (sgn (swap 0 i) * (ip (te q G)) ((pe (swap 0 1)) (te p F))) = (ip ((an p) G)) ((an q) F)
    rw [← mul_assoc,sgn_sq,one_mul,te_ip,an_sw,ips,te_ip,ips]
  have t : ∀ σ : Perm (Fin (n+1)), sgn (lf σ) = sgn σ := by simp [sgn,lf]
  rw [← te_ip,cr]; bil
  --> ⊢ (↑(n + 1).factorial)⁻¹ * ∑ x, sgn x * (ip (te q G)) ((pe x) (te p F)) = …
  rw [← Perm.decomposeFin.symm.sum_comp,Fintype.sum_prod_type]
  --> ⊢ (↑(n + 1).factorial)⁻¹ * ∑ x, ∑ y, sgn (Perm.decomposeFin.symm (x, y)) * (ip (te q G)) ((pe (Perm.decomposeFin.symm (x, y))) (te p F)) = …
  simp only [d,pe_mul,l _ f,sgn_mul,t,map_smul,smul_eq_mul,show ∀ a b c : ℝ, a*b*(b*c) = a*(b*b)*c by intros; ring,sgn_sq]
  --> ⊢ (↑(n + 1).factorial)⁻¹ * ∑ x, ∑ x_1, sgn (swap 0 x) * 1 * (ip (te q G)) ((pe (swap 0 x)) (te p F)) = …
  rw [Fin.sum_univ_succ]; simp only [s,swap_self,show pe (Equiv.refl _) (te p F) = te p F from rfl]
  --> ⊢ (↑(n + 1).factorial)⁻¹ * (∑ x, sgn (Equiv.refl (Fin (n + 1).succ)) * 1 * (ip (te q G)) (te p F) + ∑ x, ∑ x_1, sgn (swap 0 x.succ) * 1 * (ip ((an p) G)) ((an q) F)) = …
  simp [sgn,te_ip,an_te,Fintype.card_perm,(Fin.succ_ne_zero _).symm]; field_simp; /-> ⊢ (ip q) p * (ip G) F + -((↑n + 1) * (ip ((an p) G)) ((an q) F)) = … -/ ring
lemma ip_cr (p : BI X) (F : FS X n) {G} (h : AS G) : ip G (cr p F) = (n+1)*ip (an p G) F := by rw [ips,cr_ip _ _ h,ips]
lemma car2 (p q : BI X) {F G : FS X (n+1)} (f : AS F) (g : AS G) : ip (cr q G) (cr p F) = (n+2)*(ip q p*ip G F-(n+1)*ip (an p G) (an q F)) := by
  rw [cr_ip _ _ (cr_as _ _),car _ _ f g]; push_cast; /-> ⊢ (↑n + 1 + 1) * … = (↑n + 2) * ((ip q) p * (ip G) F - (↑n + 1) * (ip ((an p) G)) ((an q) F)) -/ ring
attribute [irreducible] cr
lemma car4 (p q r s : BI X) {F : FS X 6} (f : AS F) : ip (an r (cr q F)) (an p (cr s F)) =
    ip p s*(ip r q*ip F F-6*ip (an q F) (an r F))-6*ip r q*ip (an s F) (an p F)+6*ip q s*ip (an r F) (an p F)-30*ip (an q (an p F)) (an s (an r F)) := by
  have a := ip_cr s (an p F) ((cr_as q F).ann r)
  --> a : (ip ((an r) (cr q F))) (cr s ((an p) F)) = (↑5 + 1) * (ip ((an s) ((an r) (cr q F)))) ((an p) F)
  rw [ips,car _ _ f (cr_as _ _),cr_ip _ _ f,ips (an q (cr _ _)),car _ _ (f.ann _) (f.ann _),ips (an p F),ips (an s (an r F))] at a
  --> a : (ip r) q * ((↑5 + 1) * (ip ((an s) F)) ((an p) F)) - (↑5 + 1) * ((ip q) s * (ip ((an r) F)) ((an p) F) - (↑4 + 1) * (ip ((an q) ((an p) F))) ((an s) ((an r) F))) = …
  rw [car _ _ f ((cr_as _ _).ann _),ips _ F,car _ _ f f]; push_cast at *; /-> a : (ip r) q * ((5 + 1) * (ip ((an s) F)) ((an p) F)) - (5 + 1) * (… - (4 + 1) * …) = (5 + 1) * …  ⊢ (ip p) s * ((ip r) q * (ip F) F - (5 + 1) * (ip ((an q) F)) ((an r) F)) - (5 + 1) * (ip ((an s) ((an r) (cr q F)))) ((an p) F) = … -/ linear_combination a
variable {ι : Type} [DecidableEq ι]
def Orth (S : Finset ι) (e : ι → BI X) := ∀ i ∈ S, ∀ j ∈ S, ip (e i) (e j) = if i = j then 1 else 0
def QR (S : Finset ι) (e : ι → BI X) (F : FS X (n+1)) := F-∑ i ∈ S, te (e i) (an (e i) F)
variable {S : Finset ι} {e : ι → BI X}
lemma QRip (o : Orth S e) (F G : FS X (n+1)) : ip (QR S e F) (QR S e G) = ip F G-∑ i ∈ S, ip (an (e i) F) (an (e i) G) := by
  have : ∀ i ∈ S, an (e i) (QR S e G) = 0 := fun i m => by simp +contextual [QR,an_te,o i m,m]
  rw [QR]; bil; rw [sum_eq_zero fun i m => by rw [te_ip,this i m,map_zero],QR]; /-> ⊢ (ip F) (G - ∑ i ∈ S, te (e i) ((an (e i)) G)) - 0 = (ip F) G - ∑ i ∈ S, (ip ((an (e i)) F)) ((an (e i)) G) -/ simp [ips F,te_ip,ips (an _ G)]
lemma QR2 (o : Orth S e) {F : FS X (n+2)} (f : AS F) : 0 ≤ ip F F-2*∑ i ∈ S, ip (an (e i) F) (an (e i) F)+∑ i ∈ S, ∑ j ∈ S, ip (an (e j) (an (e i) F)) (an (e j) (an (e i) F)) := by
  have h := ipp (QR S e (pe (swap 0 1) (QR S e F)))
  --> h : 0 ≤ (ip (QR S e ((pe (swap 0 1)) (QR S e F)))) (QR S e ((pe (swap 0 1)) (QR S e F)))
  have : ∀ p G, ip (an p (pe (swap 0 1) (QR S e F))) G = -ip (QR S e (an p F)) G := fun p G => by
    --> p : ↥(BI X);  G : ↥(BI (Fin (n + 1) → X))
    --> ⊢ (ip ((an p) ((pe (swap 0 1)) (QR S e F)))) G = -(ip (QR S e ((an p) F))) G
    simp only [QR]; bil; simp only [an_sw,te_ip,f.sw,f.comm' p]; simp; /-> ⊢ -(ip ((an p) F)) G + ∑ x ∈ S, (ip ((an (e x)) ((an p) F))) ((an (e x)) G) = ∑ x ∈ S, (ip ((an (e x)) ((an p) F))) ((an (e x)) G) - (ip ((an p) F)) G -/ ring
  rw [QRip o,pe_ip,QRip o] at h
  --> h : 0 ≤ (ip F) F - ∑ i ∈ S, (ip ((an (e i)) F)) ((an (e i)) F) - ∑ i ∈ S, (ip ((an (e i)) ((pe (swap 0 1)) (QR S e F)))) ((an (e i)) ((pe (swap 0 1)) (QR S e F)))
  simp only [this,ips (QR _ _ _) (an _ _)] at h
  --> h : 0 ≤ … - ∑ x ∈ S, - -(ip (QR S e ((an (e x)) F))) (QR S e ((an (e x)) F))
  simp only [neg_neg,QRip o,sum_sub_distrib] at h; /-> h : 0 ≤ … - (∑ i ∈ S, (ip ((an (e i)) F)) ((an (e i)) F) - ∑ x ∈ S, ∑ i ∈ S, (ip ((an (e i)) ((an (e x)) F))) ((an (e i)) ((an (e x)) F))) -/ linarith
lemma pauli (S : Finset ι) (g : ι → BI X) (F : ι → FS X (n+1)) (f : ∀ i, AS (F i)) (t : ℝ) :
    ∀ G : FS X n, AS G → n = 4 → 2*t*∑ i ∈ S, ip G (an (g i) (F i)) ≤ t^2*(∑ i ∈ S, ip (g i) (g i))*ip G G+(∑ i ∈ S, ip (F i) (F i))/5 := by
  rintro G h rfl
  --> F : ι → ↥(FS X (4 + 1));  G : ↥(FS X 4);  h : AS G
  simp only [mul_sum,sum_mul,sum_div,← sum_add_distrib]; refine sum_le_sum fun i _ => ?_
  --> i : ι;  x✝ : i ∈ S
  --> ⊢ 2 * t * (ip G) ((an (g i)) (F i)) ≤ t ^ 2 * (ip (g i)) (g i) * (ip G) G + (ip (F i)) (F i) / 5
  have := ipp (t • cr (g i) G-F i)
  --> this : 0 ≤ (ip (t • cr (g i) G - F i)) (t • cr (g i) G - F i)
  bil at this; rw [ips (F i) (cr _ _),car2 _ _ h h,cr_ip _ _ (f i)] at this; push_cast at this
  --> this : 0 ≤ t * (t * ((3 + 2) * ((ip (g i)) (g i) * (ip G) G - (3 + 1) * (ip ((an (g i)) G)) ((an (g i)) G))) - (4 + 1) * (ip G) ((an (g i)) (F i))) - (t * ((4 + 1) * (ip G) ((an (g i)) (F i))) - (ip (F i)) (F i))
  nlinarith [mul_nonneg (sq_nonneg t) (ipp (an (g i) G))]
lemma pauli2 (S : Finset ι) (g : ι → BI X) (F : ι → FS X 5) (f : ∀ i, AS (F i)) (w : ℝ) (p : 0 < w) (e : ∑ i ∈ S, ip (g i) (g i) = w) :
    5*ip (∑ i ∈ S, an (g i) (F i)) (∑ i ∈ S, an (g i) (F i)) ≤ w*∑ i ∈ S, ip (F i) (F i) := by
  have := pauli S g F f (1/w) (∑ i ∈ S, an (g i) (F i)) (fun σ => by simp [(f _).ann _ σ,smul_sum]) rfl
  --> this : 2 * (1 / w) * ∑ i ∈ S, (ip (∑ i ∈ S, (an (g i)) (F i))) ((an (g i)) (F i)) ≤ ((1 / w) ^ 2 * ∑ i ∈ S, (ip (g i)) (g i)) * (ip (∑ i ∈ S, (an (g i)) (F i))) (∑ i ∈ S, (an (g i)) (F i)) + (∑ i ∈ S, (ip (F i)) (F i)) / 5
  rw [← map_sum,e] at this; field_simp at this; /-> this : 2 * … * 5 ≤ (ip (∑ i ∈ S, (an (g i)) (F i))) (∑ i ∈ S, (an (g i)) (F i)) * 5 + w * ∑ i ∈ S, (ip (F i)) (F i) -/ linarith
def PS {κ : Type} (A : κ → κ → ℝ) : Prop := ∀ (ι : Type) (S : Finset ι) (u : ι → κ) (c : ι → ℝ), 0 ≤ ∑ i ∈ S, ∑ j ∈ S, c i*A (u i) (u j)*c j
def Pos (S : Finset ι) (A : ι → ι → ℝ) : Prop := ∀ c : ι → ℝ, 0 ≤ ∑ i ∈ S, ∑ j ∈ S, c i*A i j*c j
lemma Pos.gram (S : Finset ι) (v : ι → BI Y) : Pos S fun i j => ip (v i) (v j) := fun c => by rw [← bsum']; /-> ⊢ 0 ≤ (ip (∑ i ∈ S, c i • v i)) (∑ j ∈ S, c j • v j) -/ exact ipp _
lemma Pos.add {A B} (a : Pos S A) (b : Pos S B) : Pos S fun i j => A i j+B i j := fun c => by
  --> ⊢ 0 ≤ ∑ i ∈ S, ∑ j ∈ S, c i * (fun i j => A i j + B i j) i j * c j
  simpa only [mul_add,add_mul,sum_add_distrib] using add_nonneg (a c) (b c)
lemma Pos.of {A B} (a : Pos S A) (t : ℝ) (h : 0 ≤ t) (e : ∀ i ∈ S, ∀ j ∈ S, B i j = t*A i j) : Pos S B := fun c => by
  --> ⊢ 0 ≤ ∑ i ∈ S, ∑ j ∈ S, c i * B i j * c j
  refine (mul_nonneg h (a c)).trans_eq ?_
  --> ⊢ t * ∑ i ∈ S, ∑ j ∈ S, c i * A i j * c j = ∑ i ∈ S, ∑ j ∈ S, c i * B i j * c j
  simp only [mul_sum]; refine sum_congr rfl fun i m => sum_congr rfl fun j k => ?_
  --> i : ι;  m : i ∈ S;  j : ι;  k : j ∈ S  ⊢ t * (c i * A i j * c j) = c i * B i j * c j
  rw [e i m j k]; /-> ⊢ t * (c i * A i j * c j) = c i * (t * A i j) * c j -/ ring
lemma Pos.sb {A : Bool → ι → ι → ℝ} (h : ∀ s, Pos S (A s)) : Pos S fun i j => ∑ s, A s i j := by simpa using (h true).add (h false)
def kd (p q : ℕ) : ℝ := if p = q then 1 else 0
def gam (F : FS X 6) (p q : Bool → BI X) : ℝ := 6*∑ s, ip (an (p s) F) (an (q s) F)
def Gam (F : FS X 6) (p q r s : Bool → BI X) : ℝ := 30*∑ u, ∑ v, ip (an (q v) (an (p u) F)) (an (s v) (an (r u) F))
structure RDM (M : ℕ) (n : ℝ) (g : ℕ → ℕ → ℝ) (G : ℕ → ℕ → ℕ → ℕ → ℝ) : Prop where
  sy : ∀ p q r s, G p q r s = G q p s r
  S : Pos (range (M*M+1)) fun I J => if I < M*M then (if J < M*M then kd (I/M) (J/M)*g (I%M) (J%M)+G (I%M) (J/M) (I/M) (J%M) else g (I/M) (I%M)) else if J < M*M then g (J/M) (J%M) else n
  T : Pos (range (M*M)) fun I J => 3/2*kd (I/M) (J/M)*g (I%M) (J%M)-G (I%M) (J/M) (J%M) (I/M)-G (I%M) (J/M) (I/M) (J%M)/2
  Q : Pos (range (M*M)) fun I J => (4*kd (I/M) (J/M)*kd (I%M) (J%M)-2*kd (I/M) (J%M)*kd (I%M) (J/M))*n-2*kd (I/M) (J/M)*g (I%M) (J%M)-2*kd (I%M) (J%M)*g (I/M) (J/M)+kd (I/M) (J%M)*g (I%M) (J/M)+kd (I%M) (J/M)*g (I/M) (J%M)+G (I/M) (I%M) (J/M) (J%M)
  N : Pos (range M) fun p r => 5*g p r-∑ q ∈ range M, G p q r q
  H : Pos (range M) fun p r => kd p r*(12*n-2*∑ q ∈ range M, g q q)-5*g p r+∑ q ∈ range M, G p q r q
  N0 : 0 ≤ 6*n-∑ q ∈ range M, g q q
  N2 : 0 ≤ 30*n-10*∑ q ∈ range M, g q q+∑ p ∈ range M, ∑ q ∈ range M, G p q p q
lemma dml {I M : ℕ} (h : I < M*M) : I/M < M ∧ I%M < M := ⟨Nat.div_lt_of_lt_mul h,Nat.mod_lt _ (Nat.pos_of_mul_pos_left (Nat.zero_lt_of_lt h))⟩
lemma rdm (M : ℕ) (e : ℕ → Bool → BI X) (o : ∀ p q s t, p < M → q < M → ip (e p s) (e q t) = if s = t then kd p q else 0) {F : FS X 6} (f : AS F) :
    RDM M (ip F F) (fun p q => gam F (e p) (e q)) (fun p q r s => Gam F (e p) (e q) (e r) (e s)) := by
  have O : Orth (range M ×ˢ univ) fun i => e i.1 i.2 := by
    rintro ⟨p,s⟩ a ⟨q,t⟩ b; rw [mem_product,mem_range] at a b; rw [o _ _ _ _ a.1 b.1]; /-> p : ℕ;  s : Bool;  a : (p, s).1 < M ∧ (p, s).2 ∈ univ;  q : ℕ;  t : Bool;  b : (q, t).1 < M ∧ (q, t).2 ∈ univ  ⊢ (if (p, s).2 = (q, t).2 then kd (p, s).1 (q, t).1 else 0) = if (p, s) = (q, t) then 1 else 0 -/ by_cases s = t <;> simp [kd, *]
  have ks : ∀ p q, kd p q = kd q p := by simp [kd,eq_comm]
  have c2 := fun p q r s => car2 p q (f.ann r) (f.ann s)
  --> c2 : ∀ (p q r s : ↥(BI X)), (ip (cr q ((an s) F))) (cr p ((an r) F)) = (↑4 + 2) * ((ip q) p * (ip ((an s) F)) ((an r) F) - (↑4 + 1) * (ip ((an p) ((an s) F))) ((an q) ((an r) F)))
  constructor
  --> ⊢ ∀ (p q r s : ℕ), Gam F (e p) (e q) (e r) (e s) = Gam F (e q) (e p) (e s) (e r)
  · intro p q r s; unfold Gam; rw [sum_comm]; congr 1; sc; /-> p q r s : ℕ;  x✝³ : Bool;  x✝² : x✝³ ∈ univ;  x✝¹ : Bool;  x✝ : x✝¹ ∈ univ  ⊢ (ip ((an (e q x✝³)) ((an (e p x✝¹)) F))) ((an (e s x✝³)) ((an (e r x✝¹)) F)) = (ip ((an (e p x✝¹)) ((an (e q x✝³)) F))) ((an (e r x✝¹)) ((an (e s x✝³)) F)) -/ rw [f.comm,f.comm',neg_neg]
  --> ⊢ Pos (range (M * M + 1)) fun I J => if I < M * M then if J < M * M then kd (I / M) (J / M) * gam F (e (I % M)) (e (J % M)) + Gam F (e (I % M)) (e (J / M)) (e (I / M)) (e (J % M)) else gam F (e (I / M)) (e (I % M)) else if J < M * M then gam F (e (J / M)) (e (J % M)) else (ip F) F
  · refine (Pos.gram _ fun I => if I < M*M then ∑ s, cr (e (I/M) s) (an (e (I%M) s) F) else F).of 1 (by simp) fun I _ J _ => ?_
    --> I : ℕ;  x✝¹ : I ∈ range (M * M + 1);  J : ℕ;  x✝ : J ∈ range (M * M + 1)
    --> ⊢ (if I < M * M then … else …) = 1 * (ip (if I < M * M then ∑ s, cr (e (I / M) s) ((an (e (I % M) s)) F) else F)) (if J < M * M then ∑ s, cr (e (J / M) s) ((an (e (J % M) s)) F) else F)
    split_ifs with a b b
    --> a : I < M * M;  b : J < M * M  ⊢ … = 1 * (ip (∑ s, …)) (∑ s, …)
    · bil; simp only [c2,o _ _ _ _ (dml a).1 (dml b).1,f.comm (e (I/M) _)]; simp [gam,Gam]; ring
    --> a : I < M * M;  b : ¬J < M * M
    --> ⊢ gam F (e (I / M)) (e (I % M)) = 1 * (ip (∑ s, cr (e (I / M) s) ((an (e (I % M) s)) F))) F
    · bil; simp only [cr_ip _ _ f,ips (an (e (I%M) _) _)]; simp [gam]; /-> ⊢ 6 * ((ip ((an (e (I / M) true)) F)) ((an (e (I % M) true)) F) + (ip ((an (e (I / M) false)) F)) ((an (e (I % M) false)) F)) = (5 + 1) * (ip ((an (e (I / M) true)) F)) ((an (e (I % M) true)) F) + (5 + 1) * (ip ((an (e (I / M) false)) F)) ((an (e (I % M) false)) F) -/ ring
    --> a : ¬I < M * M;  b : J < M * M
    --> ⊢ gam F (e (J / M)) (e (J % M)) = 1 * (ip F) (∑ s, cr (e (J / M) s) ((an (e (J % M) s)) F))
    · bil; simp only [ip_cr _ _ f]; simp [gam]; /-> ⊢ 6 * ((ip ((an (e (J / M) true)) F)) ((an (e (J % M) true)) F) + (ip ((an (e (J / M) false)) F)) ((an (e (J % M) false)) F)) = (5 + 1) * (ip ((an (e (J / M) true)) F)) ((an (e (J % M) true)) F) + (5 + 1) * (ip ((an (e (J / M) false)) F)) ((an (e (J % M) false)) F) -/ ring
    --> a : ¬I < M * M;  b : ¬J < M * M  ⊢ (ip F) F = 1 * (ip F) F
    · simp
  --> ⊢ Pos (range (M * M)) fun I J => 3 / 2 * kd (I / M) (J / M) * gam F (e (I % M)) (e (J % M)) - Gam F (e (I % M)) (e (J / M)) (e (J % M)) (e (I / M)) - Gam F (e (I % M)) (e (J / M)) (e (I / M)) (e (J % M)) / 2
  · let v := fun s t I => cr (e (I/M) s) (an (e (I%M) t) F)
    refine (((Pos.sb fun s => Pos.gram _ (v s !s)).add (Pos.sb fun s => Pos.gram _ (v s !s))).add (Pos.gram _ fun I => v true true I-v false false I)).of (1/2) (by simp) fun I a J b => ?_
    --> I : ℕ;  a : I ∈ range (M * M);  J : ℕ;  b : J ∈ range (M * M)
    --> ⊢ … = 1 / 2 * (∑ s, (ip (v s (!s) I)) (v s (!s) J) + ∑ s, (ip (v s (!s) I)) (v s (!s) J) + (ip (v true true I - v false false I)) (v true true J - v false false J))
    rw [mem_range] at a b
    --> a : I < M * M;  b : J < M * M
    simp only [v]; bil; simp only [c2,o _ _ _ _ (dml a).1 (dml b).1,Gam,f.comm (e (I/M) _)]; simp [gam]; ring
  --> ⊢ Pos (range (M * M)) fun I J => (4 * kd (I / M) (J / M) * kd (I % M) (J % M) - 2 * kd (I / M) (J % M) * kd (I % M) (J / M)) * (ip F) F - 2 * kd (I / M) (J / M) * gam F (e (I % M)) (e (J % M)) - 2 * kd (I % M) (J % M) * gam F (e (I / M)) (e (J / M)) + kd (I / M) (J % M) * gam F (e (I % M)) (e (J / M)) + kd (I % M) (J / M) * gam F (e (I / M)) (e (J % M)) + Gam F (e (I / M)) (e (I % M)) (e (J / M)) (e (J % M))
  · refine (Pos.sb fun s => Pos.sb fun t => Pos.gram _ fun I => cr (e (I/M) s) (cr (e (I%M) t) F)).of (1/56) (by simp) fun I a J b => ?_
    --> I : ℕ;  a : I ∈ range (M * M);  J : ℕ;  b : J ∈ range (M * M)
    --> ⊢ … = 1 / 56 * ∑ s, ∑ s_1, (ip (cr (e (I / M) s) (cr (e (I % M) s_1) F))) (cr (e (J / M) s) (cr (e (J % M) s_1) F))
    rw [mem_range] at a b
    --> a : I < M * M;  b : J < M * M
    obtain ⟨a,a'⟩ := dml a; obtain ⟨b,b'⟩ := dml b
    --> a : I / M < M;  a' : I % M < M;  b : J / M < M;  b' : J % M < M
    generalize I/M = p at *; generalize I%M = q at *; generalize J/M = r at *; generalize J%M = s at *
    --> p : ℕ;  a : p < M;  q : ℕ;  a' : q < M;  r : ℕ;  b : r < M;  s : ℕ;  b' : s < M
    --> ⊢ (4 * kd p r * kd q s - 2 * kd p s * kd q r) * (ip F) F - 2 * kd p r * gam F (e q) (e s) - 2 * kd q s * gam F (e p) (e r) + kd p s * gam F (e q) (e r) + kd q r * gam F (e p) (e s) + Gam F (e p) (e q) (e r) (e s) = 1 / 56 * ∑ s_1, ∑ s_2, (ip (cr (e p s_1) (cr (e q s_2) F))) (cr (e r s_1) (cr (e s s_2) F))
    simp only [car2 _ _ (cr_as _ F) (cr_as _ F),car2 _ _ f f,car4 _ _ _ _ f,o,a,a',b,b',ks r q,ips (an (e s _) F),ips (an (e r _) F)]
    simp [gam,Gam]; ring
  --> ⊢ Pos (range M) fun p r => 5 * gam F (e p) (e r) - ∑ q ∈ range M, Gam F (e p) (e q) (e r) (e q)
  · refine (Pos.sb fun s => Pos.gram _ fun p => QR (range M ×ˢ univ) (fun i => e i.1 i.2) (an (e p s) F)).of 30 (by simp) fun p a r b => ?_
    --> p : ℕ;  a : p ∈ range M;  r : ℕ;  b : r ∈ range M
    --> ⊢ … = 30 * ∑ s, (ip (QR (range M ×ˢ univ) (fun i => e i.1 i.2) ((an (e p s)) F))) (QR (range M ×ˢ univ) (fun i => e i.1 i.2) ((an (e r s)) F))
    simp only [QRip O,sum_product,gam,Gam,Fintype.sum_bool,← mul_sum,sum_add_distrib]; ring
  --> ⊢ Pos (range M) fun p r => kd p r * (12 * (ip F) F - 2 * ∑ q ∈ range M, gam F (e q) (e q)) - 5 * gam F (e p) (e r) + ∑ q ∈ range M, Gam F (e p) (e q) (e r) (e q)
  · refine (Pos.sb fun s => Pos.gram _ fun p => QR (range M ×ˢ univ) (fun i => e i.1 i.2) (cr (e p s) F)).of 1 (by simp) fun p a r b => ?_
    --> p : ℕ;  a : p ∈ range M;  r : ℕ;  b : r ∈ range M
    --> ⊢ … = 1 * ∑ s, (ip (QR (range M ×ˢ univ) (fun i => e i.1 i.2) (cr (e p s) F))) (QR (range M ×ˢ univ) (fun i => e i.1 i.2) (cr (e r s) F))
    rw [mem_range] at a b
    --> a : p < M;  b : r < M
    have : ∀ q ∈ range M, ∑ t, ∑ s, ip (an (e q t) (cr (e p s) F)) (an (e q t) (cr (e r s) F)) = kd q r*(2*kd q p*ip F F-gam F (e p) (e q))-kd q p*gam F (e q) (e r)+2*kd p r*gam F (e q) (e q)-Gam F (e q) (e p) (e q) (e r) := fun q c => by
      --> q : ℕ;  c : q ∈ range M
      --> ⊢ ∑ t, ∑ s, (ip ((an (e q t)) (cr (e p s) F))) ((an (e q t)) (cr (e r s) F)) = kd q r * (2 * kd q p * (ip F) F - gam F (e p) (e q)) - kd q p * gam F (e q) (e r) + 2 * kd p r * gam F (e q) (e q) - Gam F (e q) (e p) (e q) (e r)
      rw [mem_range] at c
      --> c : q < M
      simp only [car4 _ _ _ _ f,o,a,b,c,ips (an (e r _) F)]; simp [gam,Gam]; ring
    have sy : ∀ q, Gam F (e q) (e p) (e q) (e r) = Gam F (e p) (e q) (e r) (e q) := fun q => by
      --> q : ℕ  ⊢ Gam F (e q) (e p) (e q) (e r) = Gam F (e p) (e q) (e r) (e q)
      unfold Gam; rw [sum_comm]; congr 1; sc; /-> x✝³ : Bool;  x✝² : x✝³ ∈ univ;  x✝¹ : Bool;  x✝ : x✝¹ ∈ univ  ⊢ (ip ((an (e p x✝³)) ((an (e q x✝¹)) F))) ((an (e r x✝³)) ((an (e q x✝¹)) F)) = (ip ((an (e q x✝¹)) ((an (e p x✝³)) F))) ((an (e q x✝¹)) ((an (e r x✝³)) F)) -/ rw [f.comm,f.comm',neg_neg]
    simp only [QRip O,sum_sub_distrib]; rw [sum_comm,sum_product,sum_congr rfl this]
    --> ⊢ … = 1 * (∑ x, (ip (cr (e p x) F)) (cr (e r x) F) - ∑ x ∈ range M, (kd x r * (2 * kd x p * (ip F) F - gam F (e p) (e x)) - kd x p * gam F (e x) (e r) + 2 * kd p r * gam F (e x) (e x) - Gam F (e x) (e p) (e x) (e r)))
    simp only [sum_sub_distrib,sum_add_distrib,← mul_sum,sy,car2 _ _ f f,o,a,b,ips (an (e r _) F)]
    --> ⊢ … = 1 * ((↑5 + 2) * ((if True then kd p r else 0) * ∑ i, (ip F) F - (↑5 + 1) * ∑ i, (ip ((an (e p i)) F)) ((an (e r i)) F)) - (∑ x ∈ range M, … - ∑ x ∈ range M, kd x p * gam F (e x) (e r) + 2 * kd p r * ∑ q ∈ range M, gam F (e q) (e q) - ∑ q ∈ range M, Gam F (e p) (e q) (e r) (e q)))
    have k : ∀ r < M, ∀ h : ℕ → ℝ, ∑ q ∈ range M, kd q r*h q = h r := fun r m h => by simp [kd,m]
    rw [k r b,k p a,ks r p]; simp [gam]; ring
  --> ⊢ 0 ≤ 6 * (ip F) F - ∑ q ∈ range M, gam F (e q) (e q)
  · have := ipp (QR (range M ×ˢ univ) (fun i => e i.1 i.2) F)
    --> this : 0 ≤ (ip (QR (range M ×ˢ univ) (fun i => e i.1 i.2) F)) (QR (range M ×ˢ univ) (fun i => e i.1 i.2) F)
    simp only [QRip O,sum_product] at this; simp only [gam,← mul_sum]; /-> this : 0 ≤ (ip F) F - ∑ x ∈ range M, ∑ x_1, (ip ((an (e x x_1)) F)) ((an (e x x_1)) F)  ⊢ 0 ≤ 6 * (ip F) F - 6 * ∑ i ∈ range M, ∑ s, (ip ((an (e i s)) F)) ((an (e i s)) F) -/ linarith
  --> ⊢ 0 ≤ 30 * (ip F) F - 10 * ∑ q ∈ range M, gam F (e q) (e q) + ∑ p ∈ range M, ∑ q ∈ range M, Gam F (e p) (e q) (e p) (e q)
  · have := QR2 O f
    --> this : 0 ≤ (ip F) F - 2 * ∑ i ∈ range M ×ˢ univ, (ip ((an (e i.1 i.2)) F)) ((an (e i.1 i.2)) F) + ∑ i ∈ range M ×ˢ univ, ∑ j ∈ range M ×ˢ univ, (ip ((an (e j.1 j.2)) ((an (e i.1 i.2)) F))) ((an (e j.1 j.2)) ((an (e i.1 i.2)) F))
    simp only [sum_product] at this; simp only [gam,Gam,← mul_sum,Fintype.sum_bool,sum_add_distrib] at this ⊢; linarith
end Fock
end
section
section Spin
open Equiv
instance : MeasureSpace Bool := ⟨Measure.count⟩
instance : IsFiniteMeasure (volume : Measure Bool) := inferInstanceAs (IsFiniteMeasure Measure.count)
lemma volb (b : Bool) : volume {b} = 1 := Measure.count_singleton b
abbrev XS := Space × Bool
instance : SigmaFinite (volume : Measure XS) := inferInstanceAs (SigmaFinite (volume.prod volume))
def zp {n} (s : Fin n → Bool) (x : Cf n) : Fin n → XS := fun i => (x i,s i)
lemma zp_cons {n} (s : Fin n → Bool) (x : Cf n) (y t) : Fin.cons (y,t) (zp s x) = zp (Fin.cons t s) (Fin.cons y x) := by
  funext i; /-> i : Fin (n + 1)  ⊢ Fin.cons (y, t) (zp s x) i = zp (Fin.cons t s) (Fin.cons y x) i -/ refine Fin.cases ?_ ?_ i <;> simp [zp]
lemma ip_zp {n} (F G : FS XS n) : (∀ s, Integrable fun x => F.1 (zp s x)*G.1 (zp s x)) ∧ ip F G = ∑ s, ∫ x, F.1 (zp s x)*G.1 (zp s x) := by
  have m := (volume_measurePreserving_arrowProdEquivProdArrow Space Bool (Fin n)).symm
  --> m : MeasurePreserving (⇑(MeasurableEquiv.arrowProdEquivProdArrow Space Bool (Fin n)).symm) volume volume
  have i := m.integrable_comp_of_integrable (BIi F G measurable_id)
  --> i : Integrable ((fun x => ↑F x * ↑G (id x)) ∘ ⇑(MeasurableEquiv.arrowProdEquivProdArrow Space Bool (Fin n)).symm) volume
  have v : ∀ s : Fin n → Bool, volume {s} = 1 := fun s => by simp [volume_pi,volb]
  refine ⟨fun s => ae_iff_of_countable.1 (Integrable.prod_left_ae i) s (by rw [v]; simp),?_⟩
  --> ⊢ (ip F) G = ∑ s, ∫ (x : Cf n), ↑F (zp s x) * ↑G (zp s x)
  rw [ip_ap,← m.integral_comp']; refine (integral_prod_symm _ i).trans ?_
  --> ⊢ ∫ (y : Fin n → Bool) (x : Fin n → Space), ((fun x => ↑F x * ↑G (id x)) ∘ ⇑(MeasurableEquiv.arrowProdEquivProdArrow Space Bool (Fin n)).symm) (x, y) = …
  rw [integral_fintype .of_finite]; sc; rw [Measure.real,v,ENNReal.toReal_one,one_smul]; /-> x✝¹ : Fin n → Bool;  x✝ : x✝¹ ∈ univ  ⊢ ∫ (x : Fin n → Space), … (x, x✝¹) = ∫ (x : Cf n), ↑F (zp x✝¹ x) * ↑G (zp x✝¹ x) -/ rfl
lemma BIprod {E S : Type} [MeasureSpace E] [MeasureSpace S] [Fintype S] [MeasurableSingletonClass S] [IsFiniteMeasure (volume : Measure S)] [SigmaFinite (volume : Measure E)] (f : S → E → ℝ) (h : ∀ s, f s ∈ BI E) : (fun p : E × S => f p.2 p.1) ∈ BI (E × S) := by
  have m : Measurable fun p : E × S => f p.2 p.1 := measurable_from_prod_countable_left fun s => (h s).1
  choose C c using fun s => (h s).2.2
  --> C : S → ℝ;  c : ∀ (s : S) (x : E), ‖f s x‖ ≤ C s
  exact ⟨m,(integrable_prod_iff' m.aestronglyMeasurable).2 ⟨.of_forall fun s => (h s).2.1,.of_finite⟩,‖C‖,fun p => (c _ _).trans ((le_abs_self _).trans (norm_le_pi_norm C _))⟩
abbrev D1 := DD Space
abbrev D2 := DD (Space × Space)
instance : (volume : Measure (Space × Space)).IsAddHaarMeasure := inferInstanceAs (volume.prod volume).IsAddHaarMeasure
def wB (w : Space → ℝ) (h : Gr w) := mkB D1 w fun f g => (((dk g).mul (dk f).gr).mul h).int
def l2 := wB _ (.const 1)
lemma l2_ap (f g) : l2 f g = ∫ x, f.1 x*g.1 x := by simp [l2,wB,mkB_ap]
lemma l2s (f g) : l2 f g = l2 g f := by simp only [l2_ap,mul_comm]
lemma l2p (f) : 0 ≤ l2 f f := by rw [l2_ap]; /-> ⊢ 0 ≤ ∫ (x : Space), ↑f x * ↑f x -/ exact integral_nonneg fun _ => mul_self_nonneg _
lemma l2h (f g : D1) : HI (fun x => f.1 x*g.1 x) (l2 f g) := ⟨((dk g).mul (dk f).gr).int,(l2_ap f g).symm⟩
def orb (f : D1) (s : Bool) : BI XS := ⟨fun p => (if p.2 = s then 1 else 0)*f.1 p.1,
  BIprod (fun t x => (if t = s then 1 else 0)*f.1 x) fun t => have h := (dk f).mul (.const (if t = s then 1 else 0)); ⟨h.1.measurable,h.int,h.bd⟩⟩
lemma orb_int (f : D1) (s) (g : XS → ℝ) (h : Integrable fun p => (orb f s).1 p*g p) : ∫ p, (orb f s).1 p*g p = ∫ x, f.1 x*g (x,s) := by
  refine (integral_prod_symm _ h).trans ?_
  --> ⊢ ∫ (y : Bool) (x : Space), ↑(orb f s) (x, y) * g (x, y) = ∫ (x : Space), ↑f x * g (x, s)
  rw [integral_fintype .of_finite]; /-> ⊢ ∑ x, volume.real {x} • ∫ (x_1 : Space), ↑(orb f s) (x_1, x) * g (x_1, x) = ∫ (x : Space), ↑f x * g (x, s) -/ cases s <;> simp [orb,Measure.real,volb]
lemma orb_ip (f g s t) : ip (orb f s) (orb g t) = if s = t then l2 f g else 0 := by
  rw [ip_ap,orb_int _ _ (orb g t).1 (BIi _ _ measurable_id)]; /-> ⊢ ∫ (x : Space), ↑f x * ↑(orb g t) (x, s) = if s = t then (l2 f) g else 0 -/ split_ifs with h <;> simp [orb,h,l2_ap]
lemma an_zp {n} (f : D1) (t) (F : FS XS (n+1)) (s x) : (an (orb f t) F).1 (zp s x) = ∫ y, f.1 y*F.1 (zp (Fin.cons t s) (Fin.cons y x)) := by
  rw [an_ap,orb_int _ _ _ (ani _ _ _)]; /-> ⊢ ∫ (x_1 : Space), ↑f x_1 * ↑F (Fin.cons (x_1, t) (zp s x)) = … -/ simp only [zp_cons]
lemma sum_consB {n} (f : (Fin (n+1) → Bool) → ℝ) : ∑ s, f s = ∑ t, ∑ s, f (Fin.cons t s) := by
  rw [← (Fin.consEquiv _).sum_comp,Fintype.sum_prod_type]; rfl
def Sm (f : Cf 6 → ℝ) := ContDiff ℝ (⊤:ℕ∞) f ∧ HasCompactSupport f
lemma Sm.dk {f} (h : Sm f) : Dk f := .cs h.1.continuous h.2
lemma Sm.d2 {f} (h : Sm f) : Dk fun x => f x*f x := h.dk.mul h.dk.gr
lemma Sm.p2 {f} (h : Sm f) (v) : Dk fun x => pD v f x*pD v f x := (Dk.pd h.1 h.2 v).mul (Dk.pd h.1 h.2 v).gr
lemma pauli_perm {ψ : Cf 6 → ℝ} (h : Pauli 3 ψ) (σ : Perm (Fin 6)) (p : ∀ i, (σ i).1 < 3 ↔ i.1 < 3) (x) : ψ (x ∘ σ) = sgn σ*ψ x := by
  induction c : σ.support.card using Nat.strong_induction_on generalizing σ x with | _ n ih => ?_
  --> n : ℕ
  --> ih : ∀ m < n, ∀ (σ : Perm (Fin 6)), (∀ (i : Fin 6), ↑(σ i) < 3 ↔ ↑i < 3) → ∀ (x : Fin 6 → Space), #σ.support = m → ψ (x ∘ ⇑σ) = sgn σ * ψ x
  --> c : #σ.support = n
  by_cases o : ∀ i, σ i = i
  --> o : ∀ (i : Fin 6), σ i = i
  · rw [show σ = 1 from Equiv.ext o]; /-> ⊢ ψ (x ∘ ⇑1) = sgn 1 * ψ x -/ simp [sgn]
  --> o : ¬∀ (i : Fin 6), σ i = i
  obtain ⟨i,o⟩ := not_forall.1 o
  --> i : Fin 6;  o : ¬σ i = i
  have := ih _ (c ▸ Perm.card_support_swap_mul o) (swap i (σ i)*σ) (fun j => by
    --> j : Fin 6  ⊢ ↑((swap i (σ i) * σ) j) < 3 ↔ ↑j < 3
    have := p i; have := p j; simp only [Perm.mul_apply,swap_apply_def]; split_ifs <;> omega) (x ∘ swap i (σ i)) rfl
  --> this : ψ ((x ∘ ⇑(swap i (σ i))) ∘ ⇑(swap i (σ i) * σ)) = sgn (swap i (σ i) * σ) * ψ (x ∘ ⇑(swap i (σ i)))
  rw [h _ _ (Ne.symm o) (p i).symm] at this
  --> this : ψ ((x ∘ ⇑(swap i (σ i))) ∘ ⇑(swap i (σ i) * σ)) = sgn (swap i (σ i) * σ) * -ψ x
  simpa [Function.comp_def,sgn,Ne.symm o] using this
lemma en_perm (f : Cf 6 → ℝ) (σ : Perm (Fin 6)) : Mol.energy (fun x => f (x ∘ σ)) = Mol.energy f := by
  refine .trans ?_ (int_perm σ _); ic x
  --> x : Fin 6 → Space
  --> ⊢ kinetic Mol.mass (fun x => f (x ∘ ⇑σ)) x + Mol.potential x * f (x ∘ ⇑σ) ^ 2 = kinetic Mol.mass f (x ∘ ⇑σ) + Mol.potential (x ∘ ⇑σ) * f (x ∘ ⇑σ) ^ 2
  rw [pot_perm,kin_eq,kin_eq,← Equiv.sum_comp σ]; /-> ⊢ 1 / 2 * ∑ i, ∑ k, pD (e6 (σ i) k) (fun x => f (x ∘ ⇑σ)) x * pD (e6 (σ i) k) (fun x => f (x ∘ ⇑σ)) x + Mol.potential x * f (x ∘ ⇑σ) ^ 2 = 1 / 2 * ∑ i, ∑ k, pD (e6 i k) f (x ∘ ⇑σ) * pD (e6 i k) f (x ∘ ⇑σ) + Mol.potential x * f (x ∘ ⇑σ) ^ 2 -/ simp only [pD_perm]
lemma spinlift {ψ} (h : Mol.IsState ψ) : ∃ F : FS XS 6, AS F ∧ (∀ s, Sm fun x => F.1 (zp s x)) ∧ 0 < ip F F ∧ ∑ s, Mol.energy (fun x => F.1 (zp s x)) = Mol.energy ψ*ip F F := by
  classical
  let s0 : Fin 6 → Bool := fun i => i.1 < 3
  obtain ⟨f,f1,f0⟩ : ∃ f : (Fin 6 → Bool) → Cf 6 → ℝ, (∀ s (σ : Perm (Fin 6)), s ∘ σ = s0 → f s = fun x => sgn σ*ψ (x ∘ σ)) ∧ ∀ s, (¬∃ σ : Perm (Fin 6), s ∘ σ = s0) → f s = fun x => 0 := by
    refine ⟨fun s x => if e : ∃ σ : Perm (Fin 6), s ∘ σ = s0 then sgn e.choose*ψ (x ∘ e.choose) else 0,fun s σ e => ?_,fun s e => by simp only [dif_neg e]⟩
    --> s : Fin 6 → Bool;  σ : Perm (Fin 6);  e : s ∘ ⇑σ = s0
    --> ⊢ (fun s x => if e : ∃ σ, s ∘ ⇑σ = s0 then sgn e.choose * ψ (x ∘ ⇑e.choose) else 0) s = fun x => sgn σ * ψ (x ∘ ⇑σ)
    have e' : ∃ σ : Perm (Fin 6), s ∘ σ = s0 := ⟨σ,e⟩
    simp only [dif_pos e']; have k := e'.choose_spec; generalize e'.choose = τ at k
    --> τ : Perm (Fin 6);  k : s ∘ ⇑τ = s0  ⊢ (fun x => sgn τ * ψ (x ∘ ⇑τ)) = fun x => sgn σ * ψ (x ∘ ⇑σ)
    obtain ⟨τ,rfl⟩ := mul_left_surjective σ τ
    --> k : s ∘ ⇑((fun x => σ * x) τ) = s0
    --> ⊢ (fun x => sgn ((fun x => σ * x) τ) * ψ (x ∘ ⇑((fun x => σ * x) τ))) = fun x => sgn σ * ψ (x ∘ ⇑σ)
    ext x
    --> x : Cf 6  ⊢ sgn ((fun x => σ * x) τ) * ψ (x ∘ ⇑((fun x => σ * x) τ)) = sgn σ * ψ (x ∘ ⇑σ)
    have := pauli_perm h.2.2.1 τ (fun i => decide_eq_decide.1 ((congrFun e (τ i)).symm.trans (congrFun k i))) (x ∘ σ)
    --> this : ψ ((x ∘ ⇑σ) ∘ ⇑τ) = sgn τ * ψ (x ∘ ⇑σ)
    simp only [Perm.coe_mul,← Function.comp_assoc,this,sgn_mul]; /-> ⊢ sgn σ * sgn τ * (sgn τ * ψ (x ∘ ⇑σ)) = sgn σ * ψ (x ∘ ⇑σ) -/ linear_combination sgn σ*ψ (x ∘ σ)*sgn_sq τ
  have r : ∀ s, ∃ (c : ℝ) (σ : Perm (Fin 6)), f s = fun x => c*ψ (x ∘ σ) := fun s => by
    --> s : Fin 6 → Bool  ⊢ ∃ c σ, f s = fun x => c * ψ (x ∘ ⇑σ)
    by_cases e : ∃ σ : Perm (Fin 6), s ∘ σ = s0
    --> e : ∃ σ, s ∘ ⇑σ = s0
    · obtain ⟨σ,e⟩ := e; /-> σ : Perm (Fin 6);  e : s ∘ ⇑σ = s0 -/ exact ⟨_,_,f1 s σ e⟩
    --> e : ¬∃ σ, s ∘ ⇑σ = s0
    · exact ⟨0,1,by simp [f0 s e]⟩
  have sm : ∀ s, Sm (f s) := fun s => by
    --> s : Fin 6 → Bool  ⊢ Sm (f s)
    obtain ⟨c,σ,e⟩ := r s; rw [e]
    --> c : ℝ;  σ : Perm (Fin 6);  e : f s = fun x => c * ψ (x ∘ ⇑σ)  ⊢ Sm fun x => c * ψ (x ∘ ⇑σ)
    exact ⟨contDiff_const.mul (h.1.comp (pL σ).contDiff),(h.2.1.comp_homeomorph (pL σ).toHomeomorph).mul_left⟩
  have m := volume_measurePreserving_arrowProdEquivProdArrow Space Bool (Fin 6)
  --> m : MeasurePreserving (⇑(MeasurableEquiv.arrowProdEquivProdArrow Space Bool (Fin 6))) volume volume
  have b := BIprod f fun s => ⟨(sm s).dk.1.measurable,(sm s).dk.int,(sm s).dk.bd⟩
  --> b : (fun p => f p.2 p.1) ∈ BI (Cf 6 × (Fin 6 → Bool))
  let F : FS XS 6 := ⟨fun z => f (Prod.snd ∘ z) (Prod.fst ∘ z),b.1.comp m.1,m.integrable_comp_of_integrable b.2.1,b.2.2.imp fun _ h z => h (_,_)⟩
  have nn : ip F F = ∑ s, ∫ x, f s x^2 := by simp only [sq]; /-> ⊢ (ip F) F = ∑ x, ∫ (x_1 : Cf 6), f x x_1 * f x x_1 -/ exact (ip_zp F F).2
  refine ⟨F,fun τ => ?_,sm,?_,?_⟩
  --> τ : Perm (Fin 6)  ⊢ (pe τ) F = sgn τ • F
  · ext z; change f ((Prod.snd ∘ z) ∘ τ) ((Prod.fst ∘ z) ∘ τ) = sgn τ*f (Prod.snd ∘ z) (Prod.fst ∘ z)
    --> z : Fin 6 → XS
    generalize Prod.snd ∘ z = s
    --> s : Fin 6 → Bool  ⊢ f (s ∘ ⇑τ) ((Prod.fst ∘ z) ∘ ⇑τ) = sgn τ * f s (Prod.fst ∘ z)
    by_cases e : ∃ σ : Perm (Fin 6), (s ∘ τ) ∘ σ = s0
    --> e : ∃ σ, (s ∘ ⇑τ) ∘ ⇑σ = s0
    · obtain ⟨σ,e⟩ := e; rw [f1 _ _ e,f1 s (τ*σ) e]; simp only [sgn_mul,← mul_assoc,sgn_sq,one_mul]; /-> σ : Perm (Fin 6);  e : (s ∘ ⇑τ) ∘ ⇑σ = s0  ⊢ sgn σ * ψ (((Prod.fst ∘ z) ∘ ⇑τ) ∘ ⇑σ) = sgn σ * ψ ((Prod.fst ∘ z) ∘ ⇑(τ * σ)) -/ rfl
    --> e : ¬∃ σ, (s ∘ ⇑τ) ∘ ⇑σ = s0
    · rw [f0 _ e,f0 s fun ⟨σ,k⟩ => e ⟨τ⁻¹*σ,by rw [← k]; ext; simp⟩]; /-> ⊢ (fun x => 0) ((Prod.fst ∘ z) ∘ ⇑τ) = sgn τ * (fun x => 0) (Prod.fst ∘ z) -/ simp
  --> ⊢ 0 < (ip F) F
  · rw [nn]; refine sum_pos' (fun _ _ => by positivity) ⟨s0,mem_univ _,?_⟩
    --> ⊢ 0 < ∫ (x : Cf 6), f s0 x ^ 2
    rw [f1 s0 1 rfl]; /-> ⊢ 0 < ∫ (x : Cf 6), (fun x => sgn 1 * ψ (x ∘ ⇑1)) x ^ 2 -/ simp [sgn,h.2.2.2]
  --> ⊢ (∑ s, Mol.energy fun x => ↑F (zp s x)) = Mol.energy ψ * (ip F) F
  · rw [nn,mul_sum]; refine sum_congr rfl fun s _ => ?_
    --> s : Fin 6 → Bool;  x✝ : s ∈ univ
    --> ⊢ (Mol.energy fun x => ↑F (zp s x)) = Mol.energy ψ * ∫ (x : Cf 6), f s x ^ 2
    change Mol.energy (f s) = _
    --> ⊢ Mol.energy (f s) = Mol.energy ψ * ∫ (x : Cf 6), f s x ^ 2
    obtain ⟨c,σ,e⟩ := r s; rw [e,en_smul,en_perm]; simp only [mul_pow,integral_const_mul]
    --> c : ℝ;  σ : Perm (Fin 6);  e : f s = fun x => c * ψ (x ∘ ⇑σ)
    --> ⊢ c ^ 2 * Mol.energy ψ = Mol.energy ψ * (c ^ 2 * ∫ (a : Cf 6), ψ (a ∘ ⇑σ) ^ 2)
    rw [int_perm σ fun x => ψ x^2,h.2.2.2]; /-> ⊢ c ^ 2 * Mol.energy ψ = Mol.energy ψ * (c ^ 2 * 1) -/ ring
def jn : H1 →ₗ[ℝ] D1 := ⟨⟨fun f => ⟨f.1,f.2.2.1⟩,fun _ _ => rfl⟩,fun _ _ => rfl⟩
def dn (k : Fin 3) : H1 →ₗ[ℝ] D1 := ⟨⟨fun f => ⟨_,f.2.2.2 k⟩,fun f g => Subtype.ext (pD_add f.2.1 g.2.1 _)⟩,fun c f => Subtype.ext (pD_smul f.2.1 _ _)⟩
def tp : D1 →ₗ[ℝ] D1 →ₗ[ℝ] D2 := LinearMap.mk₂ ℝ (fun f g => ⟨_,(dk f).prod (dk g)⟩)
  (fun _ _ _ => by ext; simp; ring) (fun _ _ _ => by ext; simp; ring) (fun _ _ _ => by ext; simp; ring) (fun _ _ _ => by ext; simp; /-> x✝ : Space × Space  ⊢ ↑x✝² x✝.1 * (x✝³ * ↑x✝¹ x✝.2) = x✝³ * (↑x✝² x✝.1 * ↑x✝¹ x✝.2) -/ ring)
lemma tp_ap (f g x) : (tp f g).1 x = f.1 x.1*g.1 x.2 := rfl
def wC (w : Space × Space → ℝ) (h : Gr w) := mkB D2 w fun f g => (((dk g).mul (dk f).gr).mul h).int
def l4 := wC _ (.const 1)
lemma Dk.sl {f : Cf 6 → ℝ} (h : Dk f) (z) : Dk fun y => f (Fin.cons y z) := h.cl _ (by fun_prop) (.proj 0) fun _ => rfl
def sl2 {f : Cf 6 → ℝ} (h : Dk f) (z : Cf 4) : D2 := ⟨fun p => f (Fin.cons p.1 (Fin.cons p.2 z)),h.cl _ (by fun_prop) (.prod (.proj 0) (.proj 1)) fun _ => rfl⟩
lemma sl_d {f} (h : Sm f) (z : Cf 5) : Differentiable ℝ fun y => f (Fin.cons y z) :=
  (h.1.differentiable (by simp)).comp (differentiable_pi.2 fun i => by refine Fin.cases ?_ ?_ i <;> simp)
lemma sl_pd {f} (h : Sm f) (z k y) : pD (ax k) (fun y => f (Fin.cons y z)) y = pD (e6 0 k) f (Fin.cons y z) :=
  pD_line (sl_d h z y) (HasDerivAt.congr_of_eventuallyEq ((h.1.differentiable (by simp) _).hasFDerivAt.hasLineDerivAt _) (.of_forall fun t => congrArg f (by
    --> ⊢ Fin.cons (y + t • ax k) z = Fin.cons y z + t • e6 0 k
    funext i; /-> i : Fin (5 + 1)  ⊢ Fin.cons (y + t • ax k) z i = (Fin.cons y z + t • e6 0 k) i -/ refine Fin.cases ?_ ?_ i <;> simp [e6])))
def sl1 {f} (h : Sm f) (z : Cf 5) : H1 := ⟨_,sl_d h z,h.dk.sl z,fun k => ((Dk.pd h.1 h.2 _).sl z).of (sl_pd h z k)⟩
def K1 (v : Space → ℝ) (i : Fin 6) (f : Cf 6 → ℝ) (x : Cf 6) : ℝ := 1/2*∑ k, pD (e6 i k) f x*pD (e6 i k) f x+v (x i)*(f x*f x)
def K2 (v : Space → ℝ) (i j : Fin 6) (f : Cf 6 → ℝ) (x : Cf 6) : ℝ := v (x i-x j)*(f x*f x)
def E1 (v : Space → ℝ) (f : H1) : ℝ := ∫ x, 1/2*∑ k, (dn k f).1 x*(dn k f).1 x+v x*(f.1 x*f.1 x)
variable {F : FS XS 6}
lemma lift1 (sm : ∀ s, Sm fun x => F.1 (zp s x)) (v) (hi : ∀ f, Sm f → Integrable (K1 v 0 f)) (S : Finset ℕ) (p : ℕ → D1) (N : ℕ → ℕ → ℝ)
    (h : ∀ f, ∑ i ∈ S, ∑ j ∈ S, N i j*(l2 (p i) (jn f)*l2 (p j) (jn f)) ≤ E1 v f) :
    ∑ i ∈ S, ∑ j ∈ S, N i j*gam F (orb (p i)) (orb (p j)) ≤ 6*∑ s, ∫ x, K1 v 0 (fun x => F.1 (zp s x)) x := by
  have : ∀ t, ∑ i ∈ S, ∑ j ∈ S, N i j*ip (an (orb (p i) t) F) (an (orb (p j) t) F) ≤ ∑ s, ∫ x, K1 v 0 (fun x => F.1 (zp (Fin.cons t s) x)) x := fun t => by
    --> t : Bool
    --> ⊢ ∑ i ∈ S, ∑ j ∈ S, N i j * (ip ((an (orb (p i) t)) F)) ((an (orb (p j) t)) F) ≤ ∑ s, ∫ (x : Cf 6), K1 v 0 (fun x => ↑F (zp (Fin.cons t s) x)) x
    simp only [(ip_zp _ _).2,mul_sum,sum_comm (t := univ)]; refine sum_le_sum fun s _ => ?_
    --> s : Fin 5 → Bool;  x✝ : s ∈ univ
    --> ⊢ ∑ x ∈ S, ∑ x_1 ∈ S, N x x_1 * ∫ (x_2 : Cf 5), ↑((an (orb (p x) t)) F) (zp s x_2) * ↑((an (orb (p x_1) t)) F) (zp s x_2) ≤ …
    have c := int_cons (hi _ (sm (Fin.cons t s)))
    --> c : Integrable (fun p => K1 v 0 (fun x => ↑F (zp (Fin.cons t s) x)) (Fin.cons p.1 p.2)) (volume.prod volume) ∧ ∫ (x : Fin (5 + 1) → Space), K1 v 0 (fun x => ↑F (zp (Fin.cons t s) x)) x = ∫ (z : Fin 5 → Space) (y : Space), K1 v 0 (fun x => ↑F (zp (Fin.cons t s) x)) (Fin.cons y z)
    refine (HI.sum _ fun i _ => HI.sum _ fun j _ => ((ip_zp _ _).1 s).hi.mul _).le ⟨c.1.integral_prod_right,c.2.symm⟩ (.of_forall fun z => ?_)
    --> z : Cf 5
    --> ⊢ ∑ i ∈ S, ∑ i_1 ∈ S, N i i_1 * (↑((an (orb (p i) t)) F) (zp s z) * ↑((an (orb (p i_1) t)) F) (zp s z)) ≤ ∫ (x : Space), K1 v 0 (fun x => ↑F (zp (Fin.cons t s) x)) (Fin.cons (x, z).1 (x, z).2)
    have := h (sl1 (sm (Fin.cons t s)) z)
    --> this : ∑ i ∈ S, ∑ j ∈ S, N i j * ((l2 (p i)) (jn (sl1 ⋯ z)) * (l2 (p j)) (jn (sl1 ⋯ z))) ≤ E1 v (sl1 ⋯ z)
    simp only [l2_ap] at this; simp only [an_zp,K1,← sl_pd (sm _)]; /-> this : ∑ x ∈ S, ∑ x_1 ∈ S, N x x_1 * ((∫ (x_2 : Space), ↑(p x) x_2 * ↑(jn (sl1 ⋯ z)) x_2) * ∫ (x : Space), ↑(p x_1) x * ↑(jn (sl1 ⋯ z)) x) ≤ E1 v (sl1 ⋯ z)  ⊢ (long) -/ exact this
  rw [sum_consB]; grw [← this]; simp only [gam,mul_sum,sum_comm (t := univ)]; apply le_of_eq; sc; /-> x✝⁵ : Bool;  x✝⁴ : x✝⁵ ∈ univ;  x✝³ : ℕ;  x✝² : x✝³ ∈ S;  x✝¹ : ℕ;  x✝ : x✝¹ ∈ S  ⊢ N x✝³ x✝¹ * (6 * (ip ((an (orb (p x✝³) x✝⁵)) F)) ((an (orb (p x✝¹) x✝⁵)) F)) = 6 * (N x✝³ x✝¹ * (ip ((an (orb (p x✝³) x✝⁵)) F)) ((an (orb (p x✝¹) x✝⁵)) F)) -/ ring
def Rp (sm : ∀ s, Sm fun x => F.1 (zp s x)) (w : D2) (b : Bool → Bool → FS XS 4) := ∀ u v s z, (b u v).1 (zp s z) = l4 w (sl2 (sm (Fin.cons u (Fin.cons v s))).dk z)
lemma rep_tp (sm : ∀ s, Sm fun x => F.1 (zp s x)) (f g) : Rp sm (tp f g) fun u v => an (orb g v) (an (orb f u) F) := fun u v s z => by
  --> ⊢ ↑((fun u v => (an (orb g v)) ((an (orb f u)) F)) u v) (zp s z) = (l4 ((tp f) g)) (sl2 ⋯ z)
  simp only [an_zp]; refine .trans ?_ (integral_prod_symm _ (((dk _).mul (dk _).gr).mul (.const 1)).int).symm
  --> ⊢ ∫ (y : Space), ↑g y * ∫ (y_1 : Space), ↑f y_1 * ↑F (zp (Fin.cons u (Fin.cons v s)) (Fin.cons y_1 (Fin.cons y z))) = ∫ (y : Space) (x : Space), (fun x => 1) (x, y) * (↑((tp f) g) (x, y) * ↑(sl2 ⋯ z) (x, y))
  ic y; rw [← integral_const_mul]; ic x; simp only [tp_ap,sl2]; /-> y x : Space  ⊢ ↑g y * (↑f x * ↑F (zp (Fin.cons u (Fin.cons v s)) (Fin.cons x (Fin.cons y z)))) = 1 * (↑f x * ↑g y * ↑F (zp (Fin.cons u (Fin.cons v s)) (Fin.cons x (Fin.cons y z)))) -/ ring
lemma lift2 (sm : ∀ s, Sm fun x => F.1 (zp s x)) (v) (hi : ∀ f, Sm f → Integrable (K2 v 0 1 f)) (S : Finset ℕ) (p : ℕ → D2) (b : ℕ → Bool → Bool → FS XS 4) (r : ∀ i, Rp sm (p i) (b i)) (N : ℕ → ℕ → ℝ)
    (h : ∀ f : D2, Integrable (fun x : Space × Space => v (x.1-x.2)*(f.1 x*f.1 x)) → ∑ i ∈ S, ∑ j ∈ S, N i j*(l4 (p i) f*l4 (p j) f) ≤ ∫ x : Space × Space, v (x.1-x.2)*(f.1 x*f.1 x)) :
    ∑ i ∈ S, ∑ j ∈ S, N i j*∑ t, ∑ u, ip (b i t u) (b j t u) ≤ ∑ s, ∫ x, K2 v 0 1 (fun x => F.1 (zp s x)) x := by
  rw [sum_consB]; simp only [mul_sum,sum_comm (s := S) (t := univ)]; refine sum_le_sum fun t _ => ?_
  --> t : Bool;  x✝ : t ∈ univ
  --> ⊢ ∑ y, ∑ x ∈ S, ∑ x_1 ∈ S, N x x_1 * (ip (b x t y)) (b x_1 t y) ≤ ∑ s, ∫ (x : Cf 6), K2 v 0 1 (fun x => ↑F (zp (Fin.cons t s) x)) x
  rw [sum_consB]; refine sum_le_sum fun u _ => ?_
  --> u : Bool;  x✝ : u ∈ univ
  --> ⊢ ∑ x ∈ S, ∑ x_1 ∈ S, N x x_1 * (ip (b x t u)) (b x_1 t u) ≤ ∑ s, ∫ (x : Cf 6), K2 v 0 1 (fun x => ↑F (zp (Fin.cons t (Fin.cons u s)) x)) x
  simp only [(ip_zp _ _).2,mul_sum,sum_comm (t := univ)]; refine sum_le_sum fun s _ => ?_
  --> s : Fin 4 → Bool;  x✝ : s ∈ univ
  --> ⊢ ∑ x ∈ S, ∑ x_1 ∈ S, N x x_1 * ∫ (x_2 : Cf 4), ↑(b x t u) (zp s x_2) * ↑(b x_1 t u) (zp s x_2) ≤ …
  have c := int_cons (hi _ (sm (Fin.cons t (Fin.cons u s))))
  --> c : Integrable (fun p => K2 v 0 1 (fun x => ↑F (zp (Fin.cons t (Fin.cons u s)) x)) (Fin.cons p.1 p.2)) (volume.prod volume) ∧ ∫ (x : Fin (5 + 1) → Space), K2 v 0 1 (fun x => ↑F (zp (Fin.cons t (Fin.cons u s)) x)) x = ∫ (z : Fin 5 → Space) (y : Space), K2 v 0 1 (fun x => ↑F (zp (Fin.cons t (Fin.cons u s)) x)) (Fin.cons y z)
  have m := ((MeasurePreserving.id (volume : Measure Space)).prod (volume_preserving_piFinSuccAbove (fun _ : Fin 5 => Space) 0).symm).comp (measurePreserving_prodAssoc volume volume volume)
  --> m : MeasurePreserving (Prod.map id ⇑(MeasurableEquiv.piFinSuccAbove (fun x => Space) 0).symm ∘ ⇑MeasurableEquiv.prodAssoc) ((volume.prod volume).prod volume) (volume.prod volume)
  have i : Integrable (fun p : (Space × Space) × Cf 4 => K2 v 0 1 (fun x => F.1 (zp (Fin.cons t (Fin.cons u s)) x)) (Fin.cons p.1.1 (Fin.cons p.1.2 p.2))) (volume.prod volume) :=
    (m.integrable_comp_of_integrable c.1).congr (.of_forall fun p => by simp [Fin.consEquiv,MeasurableEquiv.prodAssoc])
  have d := int_cons c.1.integral_prod_right
  refine (HI.sum _ fun i _ => HI.sum _ fun j _ => ((ip_zp _ _).1 s).hi.mul _).le ⟨d.1.integral_prod_right,(c.2.trans d.2).symm⟩ (i.prod_left_ae.mono fun z k => ?_)
  --> z : Cf 4
  --> k : Integrable (fun x => K2 v 0 1 (fun x => ↑F (zp (Fin.cons t (Fin.cons u s)) x)) (Fin.cons (x, z).1.1 (Fin.cons (x, z).1.2 (x, z).2))) volume
  --> ⊢ ∑ i ∈ S, ∑ i_1 ∈ S, N i i_1 * (↑(b i t u) (zp s z) * ↑(b i_1 t u) (zp s z)) ≤ ∫ (x : Space) (x_1 : Space), K2 v 0 1 … (Fin.cons (x_1, Fin.cons (x, z).1 (x, z).2).1 (x_1, Fin.cons (x, z).1 (x, z).2).2)
  simp only [r _ t u s z]
  --> ⊢ ∑ x ∈ S, ∑ x_1 ∈ S, N x x_1 * ((l4 (p x)) (sl2 ⋯ z) * (l4 (p x_1)) (sl2 ⋯ z)) ≤ ∫ (x : Space) (x_1 : Space), K2 v 0 1 … (Fin.cons x_1 (Fin.cons x z))
  exact (h (sl2 (sm (Fin.cons t (Fin.cons u s))).dk z) k).trans_eq (integral_prod_symm _ k)
lemma Ksym (f : AS F) (σ : Perm (Fin 6)) (A B : (Cf 6 → ℝ) → Cf 6 → ℝ) (h : ∀ (g : Cf 6 → ℝ) x, A (fun x => sgn σ*g (x ∘ σ)) x = sgn σ*sgn σ*B g (x ∘ σ)) :
    ∑ s, ∫ x, A (fun x => F.1 (zp s x)) x = ∑ s, ∫ x, B (fun x => F.1 (zp s x)) x := by
  refine Fintype.sum_equiv (σ.symm.arrowCongr (.refl _)) _ _ fun s => .trans ?_ (int_perm σ _)
  --> s : Fin 6 → Bool
  --> ⊢ … = ∫ (x : Fin 6 → Space), B (fun x => ↑F (zp (((Equiv.symm σ).arrowCongr (Equiv.refl Bool)) s) x)) (x ∘ ⇑σ)
  ic x; have := h (fun x => F.1 (zp (s ∘ σ) x)) x; rw [sgn_sq,one_mul] at this
  --> x : Cf 6
  --> this : A (fun x => sgn σ * ↑F (zp (s ∘ ⇑σ) (x ∘ ⇑σ))) x = B (fun x => ↑F (zp (s ∘ ⇑σ) x)) (x ∘ ⇑σ)
  --> ⊢ A (fun x => ↑F (zp s x)) x = B (fun x => ↑F (zp (((Equiv.symm σ).arrowCongr (Equiv.refl Bool)) s) x)) (x ∘ ⇑σ)
  refine .trans ?_ this; congr 1; ext x
  --> this : A (fun x => sgn σ * ↑F (zp (s ∘ ⇑σ) (x ∘ ⇑σ))) x✝ = B (fun x => ↑F (zp (s ∘ ⇑σ) x)) (x✝ ∘ ⇑σ)
  --> ⊢ ↑F (zp s x) = sgn σ * ↑F (zp (s ∘ ⇑σ) (x ∘ ⇑σ))
  change _ = sgn σ*(pe σ F).1 (zp s x)
  --> ⊢ ↑F (zp s x) = sgn σ * ↑((pe σ) F) (zp s x)
  rw [f]; /-> ⊢ ↑F (zp s x) = sgn σ * ↑(sgn σ • F) (zp s x) -/ simp [← mul_assoc,sgn_sq]
lemma split (f : AS F) (sm : ∀ s, Sm fun x => F.1 (zp s x)) (v w) (c : ℝ) (h1 : ∀ i f, Sm f → Integrable (K1 v i f)) (h2 : ∀ i j f, Sm f → Integrable (K2 w i j f))
    (h : ∀ x : Cf 6, ∑ i, v (x i)+∑ i, ∑ j ∈ Iio i, w (x i-x j)+c ≤ Mol.potential x) :
    6*(∑ s, ∫ x, K1 v 0 (fun x => F.1 (zp s x)) x)+15*(∑ s, ∫ x, K2 w 0 1 (fun x => F.1 (zp s x)) x)+c*ip F F ≤ ∑ s, Mol.energy fun x => F.1 (zp s x) := by
  have a : ∀ g, Sm g → (∑ i, ∫ x, K1 v i g x)+(∑ i, ∑ j ∈ Iio i, ∫ x, K2 w i j g x)+c*∫ x, g x*g x ≤ Mol.energy g := fun g s => by
    --> g : Cf 6 → ℝ;  s : Sm g
    --> ⊢ ((∑ i, ∫ (x : Cf 6), K1 v i g x) + ∑ i, ∑ j < i, ∫ (x : Cf 6), K2 w i j g x) + c * ∫ (x : Cf 6), g x * g x ≤ Mol.energy g
    simp only [Particles.energy,kin_eq,sq]
    --> ⊢ … ≤ ∫ (x : Fin 6 → Space), 1 / 2 * ∑ i, ∑ k, pD (e6 i k) g x * pD (e6 i k) g x + Mol.potential x * (g x * g x)
    refine (((HI.sum _ fun i _ => (h1 i g s).hi).add (HI.sum _ fun i _ => HI.sum _ fun j _ => (h2 i j g s).hi)).add (s.d2.int.hi.mul c)).le
      (((HI.sum _ fun i _ => HI.sum _ fun k _ => (s.p2 _).int.hi).mul _).add s.d2.pot).1.hi (.of_forall fun x => ?_)
    --> x : Cf 6
    --> ⊢ ∑ i, K1 v i g x + ∑ i, ∑ i_1 < i, K2 w i i_1 g x + c * (g x * g x) ≤ 1 / 2 * ∑ i, ∑ i_1, pD (e6 i i_1) g x * pD (e6 i i_1) g x + Mol.potential x * (g x * g x)
    simp only [K1,K2,sum_add_distrib,← sum_mul,← mul_sum]; /-> ⊢ 1 / 2 * ∑ i, ∑ k, pD (e6 i k) g x * pD (e6 i k) g x + (∑ i, v (x i)) * (g x * g x) + (∑ i, ∑ i_1 < i, w (x i - x i_1)) * (g x * g x) + c * (g x * g x) ≤ 1 / 2 * ∑ i, ∑ k, pD (e6 i k) g x * pD (e6 i k) g x + Mol.potential x * (g x * g x) -/ nlinarith [h x,mul_self_nonneg (g x)]
  refine le_trans (le_of_eq ?_) (sum_le_sum fun s _ => a _ (sm s))
  --> ⊢ … = ∑ i, (((∑ i_1, ∫ (x : Cf 6), K1 v i_1 (fun x => ↑F (zp i x)) x) + ∑ i_1, ∑ j < i_1, ∫ (x : Cf 6), K2 w i_1 j (fun x => ↑F (zp i x)) x) + c * ∫ (x : Cf 6), ↑F (zp i x) * ↑F (zp i x))
  rw [sum_add_distrib,sum_add_distrib,← mul_sum,(ip_zp F F).2]; refine congrArg (·+_) (congrArg₂ _ ?_ ?_) <;> rw [sum_comm] <;> symm
  --> ⊢ ∑ y, ∑ x, ∫ (x_1 : Cf 6), K1 v y (fun x_2 => ↑F (zp x x_2)) x_1 = 6 * …
  · rw [sum_congr rfl fun i _ => Ksym f (swap 0 i) (K1 v i) (K1 v 0) fun g x => by
      --> i : Fin 6;  x✝ : i ∈ univ;  g : Cf 6 → ℝ;  x : Cf 6
      --> ⊢ K1 v i (fun x => sgn (swap 0 i) * g (x ∘ ⇑(swap 0 i))) x = sgn (swap 0 i) * sgn (swap 0 i) * K1 v 0 g (x ∘ ⇑(swap 0 i))
      have := pD_perm g (swap 0 i) 0; rw [swap_apply_left] at this
      --> this : ∀ (k : Fin 3) (x : Cf 6), pD (e6 i k) (fun x => g (x ∘ ⇑(swap 0 i))) x = pD (e6 0 k) g (x ∘ ⇑(swap 0 i))
      simp only [K1,pD_mul,this,Fin.sum_univ_three,Function.comp_apply,swap_apply_left]; ring]
    --> ⊢ ∑ i, … = 6 * ∑ s, ∫ (x : Cf 6), K1 v 0 (fun x => ↑F (zp s x)) x
    simp
  --> ⊢ ∑ y, ∑ x, ∑ j < y, ∫ (x_1 : Cf 6), K2 w y j (fun x_2 => ↑F (zp x x_2)) x_1 = …
  · rw [sum_congr rfl fun i _ => sum_comm.trans (sum_congr rfl fun j m => (ex_perm i j (mem_Iio.1 m).ne').elim fun σ e => Ksym f σ (K2 w i j) (K2 w 0 1) fun g x => by
      --> i : Fin 6;  x✝ : i ∈ univ;  j : Fin 6;  m : j ∈ Iio i;  σ : Perm (Fin 6);  e : σ 0 = i ∧ σ 1 = j
      --> g : Cf 6 → ℝ;  x : Cf 6
      --> ⊢ K2 w i j (fun x => sgn σ * g (x ∘ ⇑σ)) x = sgn σ * sgn σ * K2 w 0 1 g (x ∘ ⇑σ)
      simp only [K2,Function.comp_apply,e]; /-> ⊢ w (x i - x j) * (sgn σ * g (x ∘ ⇑σ) * (sgn σ * g (x ∘ ⇑σ))) = sgn σ * sgn σ * (w (x i - x j) * (g (x ∘ ⇑σ) * g (x ∘ ⇑σ))) -/ ring)]
    --> ⊢ ∑ i, ∑ j < i, … = 15 * ∑ s, ∫ (x : Cf 6), K2 w 0 1 (fun x => ↑F (zp s x)) x
    simp [Fin.sum_univ_six]; /-> ⊢ ((((∑ s, …) + 2 * …) + 3 * ∑ s, ∫ (x : Cf 6), K2 w 0 1 (fun x => ↑F (zp s x)) x) + 4 * ∑ s, ∫ (x : Cf 6), K2 w 0 1 (fun x => ↑F (zp s x)) x) + 5 * ∑ s, ∫ (x : Cf 6), K2 w 0 1 (fun x => ↑F (zp s x)) x = 15 * ∑ s, ∫ (x : Cf 6), K2 w 0 1 (fun x => ↑F (zp s x)) x -/ ring
lemma wbound (f : AS F) (S : Finset ℕ) (p g : ℕ → D1) (w : ℝ) (w0 : 0 < w) (e : ∑ j ∈ S, l2 (g j) (g j) = w) (b : Bool → Bool → FS XS 4)
    (hb : ∀ u v, b u v = ∑ j ∈ S, (an (orb (g j) v) (an (orb (p j) u) F)+an (orb (p j) v) (an (orb (g j) u) F))) :
    15*∑ u, ∑ v, ip (b u v) (b u v) ≤ 2*w*∑ j ∈ S, gam F (orb (p j)) (orb (p j)) := by
  obtain ⟨A,hA⟩ : ∃ A : Bool → Bool → FS XS 4, ∀ u v, A u v = ∑ j ∈ S, an (orb (g j) v) (an (orb (p j) u) F) := ⟨_,fun _ _ => rfl⟩
  have a : ∀ u v G, ip G (b u v) = ip G (A u v-A v u) := fun u v G => by
    --> u v : Bool;  G : ↥(BI (Fin 4 → XS))  ⊢ (ip G) (b u v) = (ip G) (A u v - A v u)
    simp only [hb,hA]; bil; rw [← sum_sub_distrib]; sc; rw [f.comm (orb (p _) v)]; /-> x✝¹ : ℕ;  x✝ : x✝¹ ∈ S  ⊢ (ip G) ((an (orb (g x✝¹) v)) ((an (orb (p x✝¹) u)) F)) + -(ip G) ((an (orb (g x✝¹) u)) ((an (orb (p x✝¹) v)) F)) = (ip G) ((an (orb (g x✝¹) v)) ((an (orb (p x✝¹) u)) F)) - (ip G) ((an (orb (g x✝¹) u)) ((an (orb (p x✝¹) v)) F)) -/ ring
  have c := fun u v => pauli2 S (fun j => orb (g j) v) (fun j => an (orb (p j) u) F) (fun _ => f.ann _) w w0 (by simpa [orb_ip])
  --> c : ∀ (u v : Bool), 5 * (ip (∑ i ∈ S, (an (orb (g i) v)) ((an (orb (p i) u)) F))) (∑ i ∈ S, (an (orb (g i) v)) ((an (orb (p i) u)) F)) ≤ w * ∑ i ∈ S, (ip ((an (orb (p i) u)) F)) ((an (orb (p i) u)) F)
  simp only [← hA] at c
  --> c : ∀ (u v : Bool), 5 * (ip (A u v)) (A u v) ≤ w * ∑ i ∈ S, (ip ((an (orb (p i) u)) F)) ((an (orb (p i) u)) F)
  simp only [a]; simp only [ips (b _ _),a]
  --> ⊢ 15 * ∑ x, ∑ x_1, (ip (A x x_1 - A x_1 x)) (A x x_1 - A x_1 x) ≤ 2 * w * ∑ j ∈ S, gam F (orb (p j)) (orb (p j))
  have d := ipp (A true false+A false true)
  --> d : 0 ≤ (ip (A true false + A false true)) (A true false + A false true)
  bil at d; bil; simp only [gam,Fintype.sum_bool,← mul_sum,sum_add_distrib]
  --> d : 0 ≤ (ip (A true false)) (A true false) + (ip (A false true)) (A true false) + ((ip (A true false)) (A false true) + (ip (A false true)) (A false true))
  --> ⊢ (long)
  linarith [c true false,c false true]
end Spin
end
section
open Numerics
def ms (P v : ℝ) : ℕ → ℝ
  | 0 => 1
  | n+1 => P*ms P v n+n*v*ms P v (n-1)
lemma ms0 (P v) : ms P v 0 = 1 := by rw [ms]
lemma msS (P v n) : ms P v (n+1) = P*ms P v n+n*v*ms P v (n-1) := by rw [ms]
lemma ms_u (P v : ℝ) (K : ℕ → ℝ) (h : ∀ n, K (n+1) = P*K n+n*v*K (n-1)) (n) : K n = K 0*ms P v n := by
  induction n using Nat.strong_induction_on with | _ n ih => ?_
  --> ih : ∀ m < n, K m = K 0 * ms P v m
  rcases n with _|n
  --> ih : ∀ m < 0, K m = K 0 * ms P v m  ⊢ K 0 = K 0 * ms P v 0
  · simp [ms0]
  --> ih : ∀ m < n + 1, K m = K 0 * ms P v m  ⊢ K (n + 1) = K 0 * ms P v (n + 1)
  · rw [h,msS,ih n (by omega),ih (n-1) (by omega)]; /-> ⊢ P * (K 0 * ms P v n) + ↑n * v * (K 0 * ms P v (n - 1)) = K 0 * (P * ms P v n + ↑n * v * ms P v (n - 1)) -/ ring
lemma mom_eq (n P v) : mom n P v 0 0 1 = ms P v n := by
  have : ∀ (k : ℕ) (w x y : ℝ), w = k*v → w*x = w*ms P v (k-1) → y = ms P v k → mom n P v w x y = ms P v (k+n) := by
    induction n with
    --> ⊢ ∀ (k : ℕ) (w x y : ℝ), w = ↑k * v → w * x = w * ms P v (k - 1) → y = ms P v k → mom 0 P v w x y = ms P v (k + 0)
    | zero => intro k w x y a b c; rw [mom]; /-> k : ℕ;  w x y : ℝ;  a : w = ↑k * v;  b : w * x = w * ms P v (k - 1);  c : y = ms P v k  ⊢ (if 0 = 0 then y else mom (0 - 1) P v (w + v) y (P * y + w * x)) = ms P v (k + 0) -/ simpa
    | succ n ih =>
      --> ih : ∀ (k : ℕ) (w x y : ℝ), w = ↑k * v → w * x = w * ms P v (k - 1) → y = ms P v k → mom n P v w x y = ms P v (k + n)
      --> ⊢ ∀ (k : ℕ) (w x y : ℝ), w = ↑k * v → w * x = w * ms P v (k - 1) → y = ms P v k → mom (n + 1) P v w x y = ms P v (k + (n + 1))
      intro k w x y a b c; rw [mom,if_neg (by omega),Nat.add_sub_cancel,ih (k+1) _ _ _ (by simp [a]; ring) (by simp [c]) (by rw [msS,b,a,c])]; congr 1; /-> k : ℕ;  w x y : ℝ;  a : w = ↑k * v;  b : w * x = w * ms P v (k - 1);  c : y = ms P v k  ⊢ k + 1 + n = k + (n + 1) -/ omega
  simpa using this 0 0 0 1 (by simp) (by simp) (ms0 _ _).symm
lemma HI.der {f g : ℝ → ℝ} {v} (h : HI g v) (d : ∀ x, HasDerivAt f (g x) x) (i : Dk f) : v = 0 :=
  h.2 ▸ integral_eq_zero_of_hasDerivAt_of_integrable d h.1 i.int
lemma dgau (p P x : ℝ) : HasDerivAt (fun x => exp (-p*(x-P)^2)) (-2*p*(x-P)*exp (-p*(x-P)^2)) x :=
  ((((hasDerivAt_id' x).sub_const P).fun_pow 2).const_mul (-p)).exp.congr_deriv (by simp; ring)
lemma gmom {p : ℝ} (h : 0 < p) (P A : ℝ) (n : ℕ) : HI (fun x => (x-A)^n*exp (-p*(x-P)^2)) (√(π/p)*ms (P-A) (0.5/p) n) := by
  have d : ∀ n : ℕ, Dk fun x => (x-A)^n*exp (-p*(x-P)^2) := fun n => (Dk.gau h P).mul (by fun_prop)
  refine ⟨(d n).int,(ms_u (P-A) (0.5/p) (fun n => ∫ x, (x-A)^n*exp (-p*(x-P)^2)) (fun n => ?_) n).trans (by simp only [pow_zero,one_mul,gint])⟩
  --> ⊢ ∫ (x : ℝ), (x - A) ^ (n + 1) * rexp (-p * (x - P) ^ 2) = ((P - A) * ∫ (x : ℝ), …) + ↑n * (0.5 / p) * ∫ (x : ℝ), (x - A) ^ (n - 1) * rexp (-p * (x - P) ^ 2)
  have := ((((d n).int.hi.mul (2*p*(P-A))).add ((d (n-1)).int.hi.mul n)).sub ((d (n+1)).int.hi.mul (2*p))).der
    (fun x => ((((hasDerivAt_id' x).sub_const A).fun_pow n).fun_mul (dgau p P x)).congr_deriv (by ring)) (d n)
  --> this : ((2 * p * (P - A) * ∫ (x : ℝ), (x - A) ^ n * rexp (-p * (x - P) ^ 2)) + ↑n * ∫ (x : ℝ), (x - A) ^ (n - 1) * rexp (-p * (x - P) ^ 2)) - 2 * p * ∫ (x : ℝ), (x - A) ^ (n + 1) * rexp (-p * (x - P) ^ 2) = 0
  have k : 2*p*(0.5/p) = 1 := by field_simp; /-> ⊢ 2 * 0.5 = 1 -/ norm_num
  apply mul_left_cancel₀ (show 2*p ≠ 0 by positivity)
  --> ⊢ 2 * p * … = 2 * p * (… + …)
  linear_combination -this-n*(∫ x, (x-A)^(n-1)*exp (-p*(x-P)^2))*k
def de (a b : ℝ) (i j : ℕ) (z : ℝ) : ℝ := z^i*(z-RR)^j*exp (-a*z^2-b*(z-RR)^2)
lemma de_mul (a b i j c d k l z) : de a b i j z*de c d k l z = de (a+c) (b+d) (i+k) (j+l) z := by
  unfold de; rw [mul_mul_mul_comm,← exp_add]; congr 1; ring; congr 1; /-> ⊢ -a * z ^ 2 - b * (z - RR) ^ 2 + (-c * z ^ 2 - d * (z - RR) ^ 2) = -(a + c) * z ^ 2 - (b + d) * (z - RR) ^ 2 -/ ring
lemma de_eq {a b : ℝ} (h : 0 < a+b) (i j z) : de a b i j z = exp (-a*(b*RR/(a+b))*RR)*(z^i*(z-RR)^j)*exp (-(a+b)*(z-b*RR/(a+b))^2) := by
  rw [mul_comm (exp _),mul_assoc _ (exp _),← exp_add,de]; congr 2; field_simp; /-> ⊢ (-(a * z ^ 2) - b * (z - RR) ^ 2) * (a + b) = -(a * b * RR ^ 2) + -(z * (a + b) - b * RR) ^ 2 -/ ring
lemma de_dk {a b : ℝ} (h : 0 < a+b) (i j) : Dk (de a b i j) := ((Dk.gau h _).mul (by fun_prop)).of (de_eq h i j)
lemma spi2 : spi*spi = π := mul_self_sqrt pi_pos.le
lemma I0_eq {a b : ℝ} (h : 0 < a+b) (i j) : HI (de a b i j) (I0 a b i j) := by
  simp only [I0,spi2,mom_eq]; split_ifs with z
  --> z : j = 0
  --> ⊢ HI (de a b i j) (√(π / (a + b)) * rexp (-a * (b * RR / (a + b)) * RR) * ms (b * RR / (a + b)) (0.5 / (a + b)) i)
  · exact ((gmom h (b*RR/(a+b)) 0 i).mul (exp (-a*(b*RR/(a+b))*RR))).of (fun x => by rw [de_eq h,z]; ring) (by rw [sub_zero]; /-> ⊢ … * … = rexp (-a * (b * RR / (a + b)) * RR) * (√(π / (a + b)) * ms (b * RR / (a + b)) (0.5 / (a + b)) i) -/ ring)
  --> z : ¬j = 0
  --> ⊢ HI (de a b i j) (√(π / (a + b)) * rexp (-a * (b * RR / (a + b)) * RR) * ∑ x ∈ range (i + 1), bc i x * ms (b * RR / (a + b) - RR) (0.5 / (a + b)) (j + x))
  · refine ((HI.sum (range (i+1)) fun t _ => (gmom h (b*RR/(a+b)) RR (j+t)).mul (bc i t)).mul (exp (-a*(b*RR/(a+b))*RR))).of (fun x => ?_) (by simp only [mul_sum]; sc; /-> x✝ : x✝¹ ∈ range (i + 1)  ⊢ … * (bc i x✝¹ * ms (b * RR / (a + b) - RR) (0.5 / (a + b)) (j + x✝¹)) = rexp (-a * (b * RR / (a + b)) * RR) * (bc i x✝¹ * (√(π / (a + b)) * ms (b * RR / (a + b) - RR) (0.5 / (a + b)) (j + x✝¹))) -/ ring)
    --> x : ℝ
    --> ⊢ de a b i j x = rexp (-a * (b * RR / (a + b)) * RR) * ∑ i_1 ∈ range (i + 1), bc i i_1 * ((x - RR) ^ (j + i_1) * rexp (-(a + b) * (x - b * RR / (a + b)) ^ 2))
    rw [de_eq h,show x^i = (x-RR+RR)^i by simp,add_pow]; simp only [mul_sum,sum_mul,bc]; sc; generalize x-RR = y; /-> x✝ : x✝¹ ∈ range (i + 1);  y : ℝ  ⊢ rexp (-a * (b * RR / (a + b)) * RR) * (y ^ x✝¹ * RR ^ (i - x✝¹) * ↑(i.choose x✝¹) * y ^ j) * … = rexp (-a * (b * RR / (a + b)) * RR) * (↑(i.choose x✝¹) * RR ^ (i - x✝¹) * (y ^ (j + x✝¹) * rexp (-(a + b) * (x - b * RR / (a + b)) ^ 2))) -/ ring
def Hh (p z : ℝ) (n : ℕ) : ℝ := ms (2*p*z) (-2*p) n*exp (-p*z^2)
lemma Hh0 (p z) : Hh p z 0 = exp (-p*z^2) := by simp [Hh,ms0]
lemma HhS (p z n) : Hh p z (n+1) = 2*p*z*Hh p z n-2*p*n*Hh p z (n-1) := by simp only [Hh,msS]; /-> ⊢ (2 * p * z * ms (2 * p * z) (-2 * p) n + ↑n * (-2 * p) * ms (2 * p * z) (-2 * p) (n - 1)) * rexp (-p * z ^ 2) = 2 * p * z * (ms (2 * p * z) (-2 * p) n * rexp (-p * z ^ 2)) - 2 * p * ↑n * (ms (2 * p * z) (-2 * p) (n - 1) * rexp (-p * z ^ 2)) -/ ring
lemma HhN (p z n) : (-1)^n*Hh p (-z) n = Hh p z n := by
  rw [ms_u (2*p*z) (-2*p) (fun n => (-1)^n*Hh p (-z) n) (fun n => by rw [HhS]; cases n <;> simp <;> ring)]; /-> ⊢ (-1) ^ 0 * Hh p (-z) 0 * ms (2 * p * z) (-2 * p) n = Hh p z n -/ simp [Hh,ms0,mul_comm]
lemma HhD (p P x n) : HasDerivAt (fun x => Hh p (x-P) n) (-Hh p (x-P) (n+1)) x := by
  induction n using Nat.strong_induction_on with | _ n ih => ?_
  --> ih : ∀ m < n, HasDerivAt (fun x => Hh p (x - P) m) (-Hh p (x - P) (m + 1)) x
  rcases n with _|n
  --> ih : ∀ m < 0, HasDerivAt (fun x => Hh p (x - P) m) (-Hh p (x - P) (m + 1)) x
  --> ⊢ HasDerivAt (fun x => Hh p (x - P) 0) (-Hh p (x - P) (0 + 1)) x
  · simp only [HhS,Hh0]; /-> ⊢ HasDerivAt (fun x => rexp (-p * (x - P) ^ 2)) (-(2 * p * (x - P) * rexp (-p * (x - P) ^ 2) - 2 * p * ↑0 * Hh p (x - P) (0 - 1))) x -/ exact (dgau p P x).congr_deriv (by simp)
  --> ih : ∀ m < n + 1, HasDerivAt (fun x => Hh p (x - P) m) (-Hh p (x - P) (m + 1)) x
  --> ⊢ HasDerivAt (fun x => Hh p (x - P) (n + 1)) (-Hh p (x - P) (n + 1 + 1)) x
  · rw [HhS,funext fun x => HhS p (x-P) n]
    --> ⊢ HasDerivAt (fun x => 2 * p * (x - P) * Hh p (x - P) n - 2 * p * ↑n * Hh p (x - P) (n - 1)) (-(2 * p * (x - P) * Hh p (x - P) (n + 1) - 2 * p * ↑(n + 1) * Hh p (x - P) (n + 1 - 1))) x
    exact (((((hasDerivAt_id' x).sub_const P).const_mul (2*p)).fun_mul (ih n (by omega))).fun_sub ((ih (n-1) (by omega)).const_mul (2*p*n))).congr_deriv (by cases n <;> simp <;> ring)
lemma msG (p P n) : Gr fun x : ℝ => ms (2*p*(x-P)) (-2*p) n := by
  induction n using Nat.strong_induction_on with | _ n ih => ?_
  --> ih : ∀ m < n, Gr fun x => ms (2 * p * (x - P)) (-2 * p) m
  rcases n with _|n
  --> ih : ∀ m < 0, Gr fun x => ms (2 * p * (x - P)) (-2 * p) m
  --> ⊢ Gr fun x => ms (2 * p * (x - P)) (-2 * p) 0
  · simp only [ms0]; /-> ⊢ Gr fun x => 1 -/ fun_prop
  --> ih : ∀ m < n + 1, Gr fun x => ms (2 * p * (x - P)) (-2 * p) m
  --> ⊢ Gr fun x => ms (2 * p * (x - P)) (-2 * p) (n + 1)
  · simp only [msS]; /-> ⊢ Gr fun x => 2 * p * (x - P) * ms (2 * p * (x - P)) (-2 * p) n + ↑n * (-2 * p) * ms (2 * p * (x - P)) (-2 * p) (n - 1) -/ exact (Gr.mul (by fun_prop) (ih n (by omega))).add ((Gr.const _).mul (ih _ (by omega)))
lemma master {p q : ℝ} (hp : 0 < p) (hq : 0 ≤ q) (P Q : ℝ) (m n : ℕ) :
    HI (fun x => Hh p (x-P) m*Hh q (x-Q) n) (√(π/(p+q))*(-1)^m*Hh (p*q/(p+q)) (P-Q) (m+n)) := by
  have d : ∀ m n, Dk fun x => Hh p (x-P) m*Hh q (x-Q) n := fun m n => ((Dk.gau hp P).mul (msG p P m)).mul' ((msG q Q n).mul (.gau hq (by fun_prop)))
  obtain ⟨K,k⟩ : ∃ K : ℕ → ℕ → ℝ, ∀ m n, HI (fun x => Hh p (x-P) m*Hh q (x-Q) n) (K m n) := ⟨_,fun m n => (d m n).int.hi⟩
  have s : ∀ m n, K (m+1) n = -K m (n+1) := fun m n => by
    --> ⊢ K (m + 1) n = -K m (n + 1)
    have := (((k (m+1) n).add (k m (n+1))).mul (-1)).der (fun x => ((HhD p P x m).fun_mul (HhD q Q x n)).congr_deriv (by ring)) (d m n); /-> this : -1 * (K (m + 1) n + K m (n + 1)) = 0 -/ linarith
  refine (k m n).of (fun _ => rfl) ?_
  --> ⊢ √(π / (p + q)) * (-1) ^ m * Hh (p * q / (p + q)) (P - Q) (m + n) = K m n
  induction m generalizing n with
  --> ih : ∀ (n : ℕ), √(π / (p + q)) * (-1) ^ m * Hh (p * q / (p + q)) (P - Q) (m + n) = K m n
  --> ⊢ √(π / (p + q)) * (-1) ^ (m + 1) * Hh (p * q / (p + q)) (P - Q) (m + 1 + n) = K (m + 1) n
  | succ m ih => rw [s,← ih,show m+1+n = m+(n+1) by omega]; /-> ⊢ √(π / (p + q)) * (-1) ^ (m + 1) * Hh (p * q / (p + q)) (P - Q) (m + (n + 1)) = -(√(π / (p + q)) * (-1) ^ m * Hh (p * q / (p + q)) (P - Q) (m + (n + 1))) -/ ring
  | zero =>
    --> ⊢ √(π / (p + q)) * (-1) ^ 0 * Hh (p * q / (p + q)) (P - Q) (0 + n) = K 0 n
    rw [ms_u (2*(p*q/(p+q))*(P-Q)) (-2*(p*q/(p+q))) (K 0) fun n => ?_]
    --> ⊢ … = K 0 0 * ms (2 * (p * q / (p + q)) * (P - Q)) (-2 * (p * q / (p + q))) n
    · rw [← (k 0 0).2,((gmom (show 0 < p+q by positivity) ((p*P+q*Q)/(p+q)) 0 0).mul (exp (-(p*q/(p+q))*(P-Q)^2))).eq fun x => by
        --> x : ℝ
        --> ⊢ Hh p (x - P) 0 * Hh q (x - Q) 0 = rexp (-(p * q / (p + q)) * (P - Q) ^ 2) * ((x - 0) ^ 0 * rexp (-(p + q) * (x - (p * P + q * Q) / (p + q)) ^ 2))
        simp only [Hh0,pow_zero,one_mul,← exp_add]; congr 1; field_simp; /-> ⊢ (-(p * (x - P) ^ 2) + -(q * (x - Q) ^ 2)) * (p + q) = -(p * q * (P - Q) ^ 2) + -(x * (p + q) - (p * P + q * Q)) ^ 2 -/ ring]
      --> ⊢ … = rexp (-(p * q / (p + q)) * (P - Q) ^ 2) * (√(π / (p + q)) * ms ((p * P + q * Q) / (p + q) - 0) (0.5 / (p + q)) 0) * …
      simp only [Hh,ms0,zero_add]; /-> ⊢ √(π / (p + q)) * (-1) ^ 0 * (… * rexp (-(p * q / (p + q)) * (P - Q) ^ 2)) = rexp (-(p * q / (p + q)) * (P - Q) ^ 2) * (√(π / (p + q)) * 1) * ms (2 * (p * q / (p + q)) * (P - Q)) (-2 * (p * q / (p + q))) n -/ ring
    --> ⊢ K 0 (n + 1) = 2 * (p * q / (p + q)) * (P - Q) * K 0 n + ↑n * (-2 * (p * q / (p + q))) * K 0 (n - 1)
    · have := (((k 0 (n+1)).mul p).sub ((k (0+1) n).mul q)).2.symm.trans ((((k 0 n).mul (2*p*q*(P-Q))).sub ((k 0 (n-1)).mul (2*p*q*n))).eq fun x => by simp only [HhS]; push_cast; /-> x : ℝ  ⊢ p * (Hh p (x - P) 0 * (2 * q * (x - Q) * Hh q (x - Q) n - 2 * q * ↑n * Hh q (x - Q) (n - 1))) - q * ((2 * p * (x - P) * Hh p (x - P) 0 - 2 * p * 0 * Hh p (x - P) 0) * Hh q (x - Q) n) = 2 * p * q * (P - Q) * (Hh p (x - P) 0 * Hh q (x - Q) n) - 2 * p * q * ↑n * (Hh p (x - P) 0 * Hh q (x - Q) (n - 1)) -/ ring)
      --> this : p * K 0 (n + 1) - q * K (0 + 1) n = 2 * p * q * (P - Q) * K 0 n - 2 * p * q * ↑n * K 0 (n - 1)
      rw [s] at this; field_simp; /-> this : p * K 0 (n + 1) - q * -K 0 (n + 1) = 2 * p * q * (P - Q) * K 0 n - 2 * p * q * ↑n * K 0 (n - 1)  ⊢ K 0 (n + 1) * (p + q) = 2 * p * q * ((P - Q) * K 0 n + -(↑n * K 0 (n - 1))) -/ linarith
def dde (d : ℕ) := de (da d) (db d) (di d) (dj d)
lemma EE0 {d s t} (h : s < t) : EE d s t = 0 := by rw [EE,if_pos h]
lemma dde_eq {d} (h : 0 < dp d) (z) : dde d z = ∑ t ∈ range (di d+dj d+1), EE d (di d+dj d) t*Hh (dp d) (z-dP d) t := by
  have : ∀ s, de (da d) (db d) (min s (di d)) (s-di d) z = ∑ t ∈ range (s+1), EE d s t*Hh (dp d) (z-dP d) t := by
    intro s; induction s with
    --> ⊢ de (da d) (db d) (min 0 (di d)) (0 - di d) z = ∑ t ∈ range (0 + 1), EE d 0 t * Hh (dp d) (z - dP d) t
    | zero => rw [sum_range_one,EE,de_eq h,Hh0]; /-> ⊢ rexp (-da d * (db d * RR / (da d + db d)) * RR) * (z ^ min 0 (di d) * (z - RR) ^ (0 - di d)) * rexp (-(da d + db d) * (z - db d * RR / (da d + db d)) ^ 2) = (if 0 < 0 then 0 else if 0 = 0 then rexp (-da d * dP d * RR) else (dP d - if 0 ≤ di d then 0 else RR) * EE d (0 - 1) 0 + ↑(0 + 1) * EE d (0 - 1) (0 + 1) + if 0 = 0 then 0 else EE d (0 - 1) (0 - 1) / (2 * dp d)) * rexp (-dp d * (z - dP d) ^ 2) -/ simp [dP,dp]
    | succ s ih =>
      --> s : ℕ
      --> ih : de (da d) (db d) (min s (di d)) (s - di d) z = ∑ t ∈ range (s + 1), EE d s t * Hh (dp d) (z - dP d) t
      --> ⊢ de (da d) (db d) (min (s + 1) (di d)) (s + 1 - di d) z = ∑ t ∈ range (s + 1 + 1), EE d (s + 1) t * Hh (dp d) (z - dP d) t
      obtain ⟨c,hc⟩ : ∃ c, c = if s+1 ≤ di d then 0 else RR := ⟨_,rfl⟩
      have : de (da d) (db d) (min (s+1) (di d)) (s+1-di d) z = (z-c)*de (da d) (db d) (min s (di d)) (s-di d) z := by
        rw [hc]; split_ifs
        --> h✝ : s + 1 ≤ di d
        --> ⊢ de (da d) (db d) (min (s + 1) (di d)) (s + 1 - di d) z = (z - 0) * de (da d) (db d) (min s (di d)) (s - di d) z
        · rw [show min (s+1) (di d) = min s (di d)+1 by omega,show s+1-di d = s-di d by omega]; unfold de; /-> ⊢ z ^ (min s (di d) + 1) * (z - RR) ^ (s - di d) * rexp (-da d * z ^ 2 - db d * (z - RR) ^ 2) = (z - 0) * (z ^ min s (di d) * (z - RR) ^ (s - di d) * rexp (-da d * z ^ 2 - db d * (z - RR) ^ 2)) -/ ring
        --> h✝ : ¬s + 1 ≤ di d  ⊢ … = (z - RR) * …
        · rw [show min (s+1) (di d) = min s (di d) by omega,show s+1-di d = s-di d+1 by omega]; unfold de; /-> ⊢ z ^ min s (di d) * (z - RR) ^ (s - di d + 1) * rexp (-da d * z ^ 2 - db d * (z - RR) ^ 2) = (z - RR) * (z ^ min s (di d) * (z - RR) ^ (s - di d) * rexp (-da d * z ^ 2 - db d * (z - RR) ^ 2)) -/ ring
      have e : ∀ t ∈ range (s+1+1), EE d (s+1) t = (dP d-c)*EE d s t+(t+1)*EE d s (t+1)+if t = 0 then 0 else EE d s (t-1)/(2*dp d) := fun t m => by
        --> t : ℕ;  m : t ∈ range (s + 1 + 1)
        --> ⊢ EE d (s + 1) t = (dP d - c) * EE d s t + (↑t + 1) * EE d s (t + 1) + if t = 0 then 0 else EE d s (t - 1) / (2 * dp d)
        rw [EE,if_neg (by simp at m; omega),if_neg (by omega),hc]; /-> ⊢ ((dP d - if s + 1 ≤ di d then 0 else RR) * EE d (s + 1 - 1) t + ↑(t + 1) * EE d (s + 1 - 1) (t + 1) + if t = 0 then 0 else EE d (s + 1 - 1) (t - 1) / (2 * dp d)) = (dP d - if s + 1 ≤ di d then 0 else RR) * EE d s t + (↑t + 1) * EE d s (t + 1) + … -/ simp
      rw [this,ih]; have r := HhS (dp d) (z-dP d); generalize Hh (dp d) (z-dP d) = H at r
      --> H : ℕ → ℝ;  r : ∀ (n : ℕ), H (n + 1) = 2 * dp d * (z - dP d) * H n - 2 * dp d * ↑n * H (n - 1)
      --> ⊢ (z - c) * ∑ t ∈ range (s + 1), EE d s t * H t = ∑ t ∈ range (s + 1 + 1), EE d (s + 1) t * H t
      symm; rw [sum_congr rfl fun t m => by rw [e t m,add_mul,add_mul],sum_add_distrib,sum_add_distrib]
      --> ⊢ ∑ x ∈ range (s + 1 + 1), (dP d - c) * EE d s x * H x + ∑ x ∈ range (s + 1 + 1), (↑x + 1) * EE d s (x + 1) * H x + ∑ x ∈ range (s + 1 + 1), (if x = 0 then 0 else EE d s (x - 1) / (2 * dp d)) * H x = …
      trans ∑ t ∈ range (s+1), ((dP d-c)*EE d s t*H t+t*EE d s t*H (t-1)+EE d s t/(2*dp d)*H (t+1))
      --> ⊢ … = ∑ t ∈ range (s + 1), ((dP d - c) * EE d s t * H t + ↑t * EE d s t * H (t - 1) + EE d s t / (2 * dp d) * H (t + 1))
      · simp only [sum_add_distrib]; refine congrArg₂ _ (congrArg₂ _ ?_ ?_) ?_
        --> ⊢ ∑ x ∈ range (s + 1 + 1), (dP d - c) * EE d s x * H x = ∑ x ∈ range (s + 1), (dP d - c) * EE d s x * H x
        · rw [sum_range_succ]; /-> ⊢ … + (dP d - c) * EE d s (s + 1) * H (s + 1) = ∑ x ∈ range (s + 1), (dP d - c) * EE d s x * H x -/ simp [EE0]
        --> ⊢ ∑ x ∈ range (s + 1 + 1), (↑x + 1) * EE d s (x + 1) * H x = ∑ x ∈ range (s + 1), ↑x * EE d s x * H (x - 1)
        · rw [sum_range_succ,sum_range_succ,sum_range_succ' _ s]; /-> ⊢ ∑ x ∈ range s, (↑x + 1) * EE d s (x + 1) * H x + (↑s + 1) * EE d s (s + 1) * H s + (↑(s + 1) + 1) * EE d s (s + 1 + 1) * H (s + 1) = ∑ k ∈ range s, ↑(k + 1) * EE d s (k + 1) * H (k + 1 - 1) + ↑0 * EE d s 0 * H (0 - 1) -/ simp [EE0,EE0 (show s < s+1+1 by omega)]
        --> ⊢ … = ∑ x ∈ range (s + 1), EE d s x / (2 * dp d) * H (x + 1)
        · rw [sum_range_succ']; /-> ⊢ ∑ k ∈ range (s + 1), (if k + 1 = 0 then 0 else EE d s (k + 1 - 1) / (2 * dp d)) * H (k + 1) + (if 0 = 0 then 0 else EE d s (0 - 1) / (2 * dp d)) * H 0 = … -/ simp
      --> ⊢ ∑ t ∈ range (s + 1), ((dP d - c) * EE d s t * H t + ↑t * EE d s t * H (t - 1) + EE d s t / (2 * dp d) * H (t + 1)) = …
      · rw [mul_sum]; sc; rw [r]; field_simp; /-> x✝ : x✝¹ ∈ range (s + 1)  ⊢ EE d s x✝¹ * ((dP d - c) * H x✝¹ + ↑x✝¹ * H (x✝¹ - 1) + (H x✝¹ * (z - dP d) - ↑x✝¹ * H (x✝¹ - 1))) = EE d s x✝¹ * H x✝¹ * (z - c) -/ ring
  simpa [dde] using this (di d+dj d)
lemma hs_eq (d e P v) : hs (di d+dj d+(di e+dj e)) d e 0 P v 0 0 1 = ∑ t ∈ range (di d+dj d+1), ∑ u ∈ range (di e+dj e+1), EN d t*EE e (di e+dj e) u*ms P v (t+u) := by
  have : ∀ (n k : ℕ) (w x y : ℝ), w = k*v → w*x = w*ms P v (k-1) → y = ms P v k → hs n d e k P v w x y = ∑ s ∈ Ico k (k+n+1), (∑ t ∈ Ico (s-(di e+dj e)) (min s (di d+dj d)+1), EN d t*EE e (di e+dj e) (s-t))*ms P v s := by
    intro n; induction n with
    --> ⊢ ∀ (k : ℕ) (w x y : ℝ), w = ↑k * v → w * x = w * ms P v (k - 1) → y = ms P v k → hs 0 d e k P v w x y = ∑ s ∈ Ico k (k + 0 + 1), …
    | zero => intro k w x y a b c; rw [hs]; simp [c,sum_Ico_eq_sum_range]
    | succ n ih =>
      --> n : ℕ
      --> ih : ∀ (k : ℕ) (w x y : ℝ), w = ↑k * v → w * x = w * ms P v (k - 1) → y = ms P v k → hs n d e k P v w x y = ∑ s ∈ Ico k (k + n + 1), (∑ t ∈ Ico (s - (di e + dj e)) (min s (di d + dj d) + 1), EN d t * EE e (di e + dj e) (s - t)) * ms P v s
      --> ⊢ ∀ (k : ℕ) (w x y : ℝ), w = ↑k * v → w * x = w * ms P v (k - 1) → y = ms P v k → hs (n + 1) d e k P v w x y = ∑ s ∈ Ico k (k + (n + 1) + 1), …
      intro k w x y a b c; rw [hs]
      --> k : ℕ;  w x y : ℝ;  a : w = ↑k * v;  b : w * x = w * ms P v (k - 1);  c : y = ms P v k
      --> ⊢ (if n + 1 = 0 then (∑ t ∈ range (min k (di d + dj d) + 1 - (k - (di e + dj e))), EN d (k - (di e + dj e) + t) * EE e (di e + dj e) (k - (k - (di e + dj e) + t))) * y else (∑ t ∈ range (min k (di d + dj d) + 1 - (k - (di e + dj e))), EN d (k - (di e + dj e) + t) * EE e (di e + dj e) (k - (k - (di e + dj e) + t))) * y + hs (n + 1 - 1) d e (k + 1) P v (w + v) y (P * y + w * x)) = …
      rw [if_neg (by omega),Nat.add_sub_cancel,ih (k+1) _ _ _ (by simp [a]; ring) (by simp [c]) (by rw [msS,b,a,c]),sum_eq_sum_Ico_succ_bot (a := k) (by omega),show k+1+n = k+(n+1) by omega,c]
      --> ⊢ … * ms P v k + ∑ s ∈ Ico (k + 1) (k + (n + 1) + 1), … = (∑ t ∈ Ico (k - (di e + dj e)) (min k (di d + dj d) + 1), EN d t * EE e (di e + dj e) (k - t)) * ms P v k + ∑ k ∈ Ico (k + 1) (k + (n + 1) + 1), (∑ t ∈ Ico (k - (di e + dj e)) (min k (di d + dj d) + 1), EN d t * EE e (di e + dj e) (k - t)) * ms P v k
      simp only [sum_Ico_eq_sum_range]
  rw [this _ 0 0 0 1 (by simp) (by simp) (ms0 _ _).symm]; simp only [sum_mul]; rw [sum_sigma',← sum_product']
  --> ⊢ ∑ x ∈ (Ico 0 (0 + (di d + dj d + (di e + dj e)) + 1)).sigma fun x => Ico (x - (di e + dj e)) (min x (di d + dj d) + 1), EN d x.snd * EE e (di e + dj e) (x.fst - x.snd) * ms P v x.fst = ∑ x ∈ range (di d + dj d + 1) ×ˢ range (di e + dj e + 1), EN d x.1 * EE e (di e + dj e) x.2 * ms P v (x.1 + x.2)
  refine sum_nbij' (fun p => (p.2,p.1-p.2)) (fun p => ⟨p.1+p.2,p.1⟩) ?_ ?_ ?_ ?_ ?_ <;> rintro ⟨a,b⟩ h <;> simp at h
  --> a b : ℕ;  h : a ≤ di d + dj d + (di e + dj e) ∧ a ≤ b + (di e + dj e) ∧ b ≤ a ∧ b ≤ di d + dj d
  --> ⊢ (⟨a, b⟩.snd, ⟨a, b⟩.fst - ⟨a, b⟩.snd) ∈ range (di d + dj d + 1) ×ˢ range (di e + dj e + 1)
  iterate 3 (simp; omega)
  --> a b : ℕ;  h : a ≤ di d + dj d ∧ b ≤ di e + dj e
  --> ⊢ (⟨(a, b).1 + (a, b).2, (a, b).1⟩.snd, ⟨(a, b).1 + (a, b).2, (a, b).1⟩.fst - ⟨(a, b).1 + (a, b).2, (a, b).1⟩.snd) = (a, b)
  · simp
  --> a b : ℕ;  h : a ≤ di d + dj d + (di e + dj e) ∧ a ≤ b + (di e + dj e) ∧ b ≤ a ∧ b ≤ di d + dj d
  --> ⊢ EN d ⟨a, b⟩.snd * EE e (di e + dj e) (⟨a, b⟩.fst - ⟨a, b⟩.snd) * ms P v ⟨a, b⟩.fst = EN d (⟨a, b⟩.snd, ⟨a, b⟩.fst - ⟨a, b⟩.snd).1 * EE e (di e + dj e) (⟨a, b⟩.snd, ⟨a, b⟩.fst - ⟨a, b⟩.snd).2 * ms P v ((⟨a, b⟩.snd, ⟨a, b⟩.fst - ⟨a, b⟩.snd).1 + (⟨a, b⟩.snd, ⟨a, b⟩.fst - ⟨a, b⟩.snd).2)
  · dsimp only; congr 2; /-> ⊢ a = b + (a - b) -/ omega
lemma JJ_eq {d e k} (hd : 0 < dp d) (he : 0 < dp e) (hk : 0 ≤ ka k) : ∫ x, ∫ y, dde d x*(dde e y*exp (-ka k*(x-y)^2)) = JJ d e k := by
  have i : ∀ x, ∫ y, dde e y*exp (-ka k*(x-y)^2) = _ := fun x => (HI.sum (range (di e+dj e+1)) fun u _ => (master he hk (dP e) x u 0).mul (EE e (di e+dj e) u)).eq fun y => by
    --> x y : ℝ
    --> ⊢ dde e y * rexp (-ka k * (x - y) ^ 2) = ∑ i ∈ range (di e + dj e + 1), EE e (di e + dj e) i * (Hh (dp e) (y - dP e) i * Hh (ka k) (y - x) 0)
    rw [dde_eq he,sum_mul,Hh0,show (x-y)^2 = (y-x)^2 by ring]; sc; /-> x✝ : x✝¹ ∈ range (di e + dj e + 1)  ⊢ EE e (di e + dj e) x✝¹ * Hh (dp e) (y - dP e) x✝¹ * rexp (-ka k * (y - x) ^ 2) = EE e (di e + dj e) x✝¹ * (Hh (dp e) (y - dP e) x✝¹ * rexp (-ka k * (y - x) ^ 2)) -/ ring
  --> i : ∀ (x : ℝ), ∫ (y : ℝ), dde e y * rexp (-ka k * (x - y) ^ 2) = ∑ i ∈ range (di e + dj e + 1), EE e (di e + dj e) i * (√(π / (dp e + ka k)) * (-1) ^ i * Hh (dp e * ka k / (dp e + ka k)) (dP e - x) (i + 0))
  simp only [integral_const_mul,i]
  --> ⊢ ∫ (x : ℝ), dde d x * ∑ i ∈ range (di e + dj e + 1), EE e (di e + dj e) i * (√(π / (dp e + ka k)) * (-1) ^ i * Hh (dp e * ka k / (dp e + ka k)) (dP e - x) (i + 0)) = JJ d e k
  rw [((HI.sum (range (di d+dj d+1)) fun t _ => HI.sum (range (di e+dj e+1)) fun u _ => (master hd (show 0 ≤ dp e*ka k/(dp e+ka k) by positivity) (dP d) (dP e) t u).mul (√(π/(dp e+ka k))*EE d (di d+dj d) t*EE e (di e+dj e) u))).eq fun x => by
    --> x : ℝ
    --> ⊢ … = ∑ i ∈ range (di d + dj d + 1), ∑ i_1 ∈ range (di e + dj e + 1), √(π / (dp e + ka k)) * EE d (di d + dj d) i * EE e (di e + dj e) i_1 * (Hh (dp d) (x - dP d) i * Hh (dp e * ka k / (dp e + ka k)) (x - dP e) i_1)
    rw [dde_eq hd,sum_mul_sum]; sc; rw [← HhN _ (x-dP e),neg_sub,add_zero]; /-> x✝² : x✝³ ∈ range (di d + dj d + 1);  x✝ : x✝¹ ∈ range (di e + dj e + 1)  ⊢ EE d (di d + dj d) x✝³ * Hh (dp d) (x - dP d) x✝³ * (EE e (di e + dj e) x✝¹ * (√(π / (dp e + ka k)) * (-1) ^ x✝¹ * Hh (dp e * ka k / (dp e + ka k)) (dP e - x) x✝¹)) = √(π / (dp e + ka k)) * EE d (di d + dj d) x✝³ * EE e (di e + dj e) x✝¹ * (Hh (dp d) (x - dP d) x✝³ * ((-1) ^ x✝¹ * Hh (dp e * ka k / (dp e + ka k)) (dP e - x) x✝¹)) -/ ring]
  --> ⊢ ∑ i ∈ range (di d + dj d + 1), ∑ i_1 ∈ range (di e + dj e + 1), √(π / (dp e + ka k)) * EE d (di d + dj d) i * EE e (di e + dj e) i_1 * (√(π / (dp d + dp e * ka k / (dp e + ka k))) * (-1) ^ i * Hh (dp d * (dp e * ka k / (dp e + ka k)) / (dp d + dp e * ka k / (dp e + ka k))) (dP d - dP e) (i + i_1)) = JJ d e k
  have a : dp d*(dp e*ka k/(dp e+ka k))/(dp d+dp e*ka k/(dp e+ka k)) = dp d*dp e*ka k/(dp d*dp e+ka k*(dp d+dp e)) := by field_simp; /-> ⊢ ka k * (dp d * dp e + ka k * (dp d + dp e)) = ka k * (dp d * (dp e + ka k) + dp e * ka k) -/ ring
  have b : π/√(dp d*dp e+ka k*(dp d+dp e)) = √(π/(dp e+ka k))*√(π/(dp d+dp e*ka k/(dp e+ka k))) := by
    rw [← sq_eq_sq₀ (by positivity) (by positivity)]; simp (disch := positivity) only [div_pow,mul_pow,sq_sqrt]; field_simp; /-> ⊢ dp d * (dp e + ka k) + dp e * ka k = dp d * dp e + ka k * (dp d + dp e) -/ ring
  simp only [JJ,hs_eq,spi2,a,b,mul_sum,Hh,EN]; sc; /-> x✝² : x✝³ ∈ range (di d + dj d + 1);  x✝ : x✝¹ ∈ range (di e + dj e + 1)  ⊢ (long) -/ ac_rfl
lemma fA (h i j) : dA h (eA h i j) (eB h i j) = max i j := by unfold dA eA eB; /-> ⊢ (if (if h ≤ max i j then min i j else 2 * h - min i j) ≤ (if h ≤ max i j then max i j - h else h - 1 - max i j) + h then (if h ≤ max i j then max i j - h else h - 1 - max i j) + h else h - 1 - if h ≤ max i j then max i j - h else h - 1 - max i j) = max i j -/ split_ifs <;> omega
lemma fB (h i j) : dB h (eA h i j) (eB h i j) = min i j := by unfold dB eA eB; /-> ⊢ (if (if h ≤ max i j then min i j else 2 * h - min i j) ≤ (if h ≤ max i j then max i j - h else h - 1 - max i j) + h then if h ≤ max i j then min i j else 2 * h - min i j else 2 * h - if h ≤ max i j then min i j else 2 * h - min i j) = min i j -/ split_ifs <;> omega
lemma mm (f : ℕ → ℕ → ℝ) {i j} {v : ℝ} (a : f i j = v) (b : f j i = v) : f (max i j) (min i j) = v := by
  rcases le_total i j with h|h <;> simpa [h]
lemma sparse {V} [AddCommMonoid V] {n L : ℕ} {ix ps : ℕ → ℕ} (f : ℕ → V) (a : ∀ t < L, ix t < n ∧ ps (ix t) = t) (b : ∀ i < n, (ps i < L ∧ ix (ps i) = i) ∨ f i = 0) :
    ∑ t ∈ range L, f (ix t) = ∑ i ∈ range n, f i := by
  refine sum_of_injOn ix (fun s x t y e => ?_) (fun t h => ?_) (fun i m h => ?_) fun _ _ => rfl
  --> s : ℕ;  x : s ∈ ↑(range L);  t : ℕ;  y : t ∈ ↑(range L);  e : ix s = ix t  ⊢ s = t
  · simp at x y; /-> x : s < L;  y : t < L -/ rw [← (a s x).2,e,(a t y).2]
  --> t : ℕ;  h : t ∈ ↑(range L)  ⊢ ix t ∈ ↑(range n)
  · simp at h; /-> h : t < L -/ simp [a t h]
  --> i : ℕ;  m : i ∈ range n;  h : i ∉ ix '' ↑(range L)  ⊢ f i = 0
  · exact (b i (mem_range.1 m)).resolve_left fun k => h ⟨ps i,by simpa using k⟩
lemma skip0 (a b : ℝ) : (if a = 0 then 0 else a*b) = a*b := by split_ifs with h <;> simp [h]
def pwf (n i : ℕ) := de (fa n) (fb n) (fi n i) (fj n i)
def Df (d n : ℕ) (z : ℝ) : ℝ := ∑ t ∈ range (2*d+1), dco d n t*pwf n (dpw n t) z
def g1 (k : ℕ) := de (qa k) (qb k) 0 0
lemma Df0 (n) : Df 0 n = pwf n (fp n) := by ext; /-> x✝ : ℝ  ⊢ Df 0 n x✝ = pwf n (fp n) x✝ -/ simp [Df,dco,dpw]
lemma fab (n) : fa n+fb n = fe n := by unfold fa fb; /-> ⊢ ((if fc n = 0 then fe n else 0) + if fc n = 0 then 0 else fe n) = fe n -/ split_ifs <;> simp
lemma Dk.sum {E ι} [NormedAddCommGroup E] (s : Finset ι) {f : ι → E → ℝ} (h : ∀ i ∈ s, Dk (f i)) : Dk fun x => ∑ i ∈ s, f i x :=
  Dk.of ((DD E).sum_mem h) (by simp)
variable [Fact Facts]
lemma pwf_dk {n} (h : n < nf) (i) : Dk (pwf n i) := de_dk (fab n ▸ F10.1 n h) _ _
lemma Df_dk {n} (h : n < nf) (d) : Dk (Df d n) := Dk.sum _ fun _ _ => (pwf_dk h _).mul (.const _)
lemma Df_der {n} (h : n < nf) : ∃ g, Dk g ∧ (∀ z, HasDerivAt (Df 0 n) (g z) z) ∧ ∀ z, HasDerivAt g (Df 1 n z) z := by
  obtain ⟨c,e⟩ : ∃ c, ∀ i, pwf n i = fun z => (z-c)^i*exp (-fe n*(z-c)^2) := ⟨if fc n = 0 then 0 else RR,fun i => by ext z; unfold pwf de fa fb fi fj; /-> i : ℕ;  z : ℝ  ⊢ ((z ^ if fc n = 0 then i else 0) * (z - RR) ^ if fc n = 0 then 0 else i) * rexp ((-if fc n = 0 then fe n else 0) * z ^ 2 - (if fc n = 0 then 0 else fe n) * (z - RR) ^ 2) = (z - if fc n = 0 then 0 else RR) ^ i * rexp (-fe n * (z - if fc n = 0 then 0 else RR) ^ 2) -/ split_ifs <;> simp⟩
  have d : ∀ i z, HasDerivAt (pwf n i) (i*pwf n (i-1) z+(-2*fe n)*pwf n (i+1) z) z := fun i z => by
    --> i : ℕ;  z : ℝ  ⊢ HasDerivAt (pwf n i) (↑i * pwf n (i - 1) z + -2 * fe n * pwf n (i + 1) z) z
    simp only [e]; /-> ⊢ HasDerivAt (fun z => (z - c) ^ i * rexp (-fe n * (z - c) ^ 2)) (↑i * ((z - c) ^ (i - 1) * rexp (-fe n * (z - c) ^ 2)) + -2 * fe n * ((z - c) ^ (i + 1) * rexp (-fe n * (z - c) ^ 2))) z -/ exact ((((hasDerivAt_id' z).sub_const c).fun_pow i).fun_mul (dgau _ c z)).congr_deriv (by ring)
  rw [Df0]
  --> ⊢ ∃ g, Dk g ∧ (∀ (z : ℝ), HasDerivAt (pwf n (fp n)) (g z) z) ∧ ∀ (z : ℝ), HasDerivAt g (Df 1 n z) z
  refine ⟨_,((pwf_dk h _).mul (.const _)).add ((pwf_dk h _).mul (.const _)),d _,fun z => (((d _ z).const_mul _).fun_add ((d _ z).const_mul _)).congr_deriv ?_⟩
  --> z : ℝ
  --> ⊢ ↑(fp n) * (↑(fp n - 1) * pwf n (fp n - 1 - 1) z + -2 * fe n * pwf n (fp n - 1 + 1) z) + -2 * fe n * (↑(fp n + 1) * pwf n (fp n + 1 - 1) z + -2 * fe n * pwf n (fp n + 1 + 1) z) = Df 1 n z
  simp [Df,sum_range_succ,dco,dpw]; /-> ⊢ ↑(fp n) * (… + -(2 * fe n * pwf n (fp n - 1 + 1) z)) + -(2 * fe n * ((↑(fp n) + 1) * pwf n (fp n) z + -(2 * fe n * pwf n (fp n + 1 + 1) z))) = -(2 * fe n * (2 * ↑(fp n) + 1) * pwf n (fp n) z) + 4 * fe n ^ 2 * pwf n (fp n + 2) z + ↑(fp n) * ↑(fp n - 1) * pwf n (fp n - 2) z -/ rcases fp n with _|_|i <;> simp <;> ring
lemma pa0 {k} (h : k < nv) : 0 ≤ pa k := (F5.2.2.1 k h).1
lemma I1_eq {n m k l} (a : n < nf) (b : m < nf) (c : k < nv+nv) (d : l < nv+nv) (i j) : HI (fun z => pwf n i z*pwf m j z*g1 k z*g1 l z) (I1 n i m j k l) := by
  have q : ∀ k < nv+nv, 0 ≤ qa k+qb k := fun k h => by unfold qa qb; /-> c : k✝ < nv + nv;  h : k < nv + nv  ⊢ 0 ≤ (if k < nv then pa k else 0) + if k < nv then 0 else pa (k - nv) -/ split_ifs <;> simp <;> apply pa0 <;> omega
  simp only [pwf,g1,de_mul]; /-> ⊢ HI (fun z => de (fa n + fa m + qa k + qa l) (fb n + fb m + qb k + qb l) (fi n i + fi m j + 0 + 0) (fj n i + fj m j + 0 + 0) z) (I1 n i m j k l) -/ exact I0_eq (by linarith [fab n,fab m,F10.1 n a,F10.1 m b,q k c,q l d]) _ _
lemma g10 (z) : g1 0 z = 1 := by simp [g1,de,qa,qb,F5.1,F5.2.1]
lemma nv0 : 0 < nv+nv := by have := F5.1; /-> this : 0 < nv -/ omega
lemma I2_eq {n m k} (a : n < nf) (b : m < nf) (c : k < nv+nv) (d e) : I2 d n e m k = ∫ z, Df d n z*Df e m z*g1 k z :=
  .symm <| (HI.sum _ fun t _ => HI.sum _ fun u _ => (I1_eq a b c nv0 _ _).mul _).eq fun z => by
    --> ⊢ Df d n z * Df e m z * g1 k z = ∑ i ∈ range (2 * d + 1), ∑ i_1 ∈ range (2 * e + 1), dco d n i * dco e m i_1 * (pwf n (dpw n i) z * pwf m (dpw m i_1) z * g1 k z * g1 0 z)
    rw [Df,Df,sum_mul_sum]; simp only [sum_mul,g10]; sc; /-> x✝² : x✝³ ∈ range (2 * d + 1);  x✝ : x✝¹ ∈ range (2 * e + 1)  ⊢ dco d n x✝³ * pwf n (dpw n x✝³) z * (dco e m x✝¹ * pwf m (dpw m x✝¹) z) * g1 k z = dco d n x✝³ * dco e m x✝¹ * (pwf n (dpw n x✝³) z * pwf m (dpw m x✝¹) z * g1 k z * 1) -/ ring
lemma TV_eq {n m k l} (a : n < nf) (b : m < nf) (c : k < nv+nv) (d : l < nv+nv) : TV n m (eA nv k l) (eB nv k l) = ∫ z, Df 0 n z*Df 0 m z*g1 k z*g1 l z := by
  simp only [TV,TVT,TVf,fA,fB,Df0]
  --> ⊢ I1 (max n m) (fp (max n m)) (min n m) (fp (min n m)) (max k l) (min k l) = ∫ (z : ℝ), pwf n (fp n) z * pwf m (fp m) z * g1 k z * g1 l z
  apply mm (fun n m => I1 n (fp n) m (fp m) _ _) <;> apply mm (I1 _ _ _ _) <;> rw [← (I1_eq ‹_› ‹_› ‹_› ‹_› _ _).2] <;> ic z <;> ring
def P3 (f : Fin 3 → ℝ → ℝ) (x : Space) : ℝ := ∏ k, f k (cA k-x k)
lemma P3_mul (f g x) : P3 f x*P3 g x = P3 (fun k z => f k z*g k z) x := prod_mul_distrib.symm
lemma P3_int (f) : ∫ x, P3 f x = ∏ k, ∫ z, f k z := (int3 fun k z => f k (cA k-z)).trans (by simp only [integral_sub_left_eq_self])
lemma P3_dk {f} (h : ∀ k, Dk (f k)) : Dk (P3 f) := (Dk.p3 h).comp (L := fun x => cA-x) (by fun_prop) 1 ‖cA‖ (by simp) fun x => by simpa [add_comm] using norm_sub_le cA (cA-x)
lemma P3_pd {f g : Fin 3 → ℝ → ℝ} (d : ∀ k, Differentiable ℝ (f k)) (k) (h : ∀ z, HasDerivAt (f k) (g k z) z) (e : ∀ j ≠ k, g j = f j) : Differentiable ℝ (P3 f) ∧ ∀ x, pD (ax k) (P3 f) x = -P3 g x := by
  have D : Differentiable ℝ (P3 f) := by
    unfold P3; simp only [Fin.prod_univ_three]; /-> ⊢ Differentiable ℝ fun x => f 0 (cA.ofLp 0 - x.ofLp 0) * f 1 (cA.ofLp 1 - x.ofLp 1) * f 2 (cA.ofLp 2 - x.ofLp 2) -/ fun_prop
  refine ⟨D,fun x => pD_line (D x) ?_⟩
  --> x : Space  ⊢ HasDerivAt (fun t => P3 f (x + t • ax k)) (-P3 g x) 0
  have := (HasDerivAt.comp_const_sub (cA k-x k) 0 (h _)).mul_const (∏ j ∈ {k}ᶜ, f j (cA j-x j))
  --> this : HasDerivAt (fun y => f k (cA.ofLp k - x.ofLp k - y) * ∏ j ∈ {k}ᶜ, f j (cA.ofLp j - x.ofLp j)) (-g k (cA.ofLp k - x.ofLp k - 0) * ∏ j ∈ {k}ᶜ, f j (cA.ofLp j - x.ofLp j)) 0
  refine (this.congr_of_eventuallyEq (.of_forall fun t => ?_)).congr_deriv ?_ <;> simp only [P3] <;> rw [Fintype.prod_eq_mul_prod_compl k]
  --> t : (fun x => ℝ) k
  --> ⊢ f k (cA.ofLp k - (x + t • ax k).ofLp k) * ∏ i ∈ {k}ᶜ, f i (cA.ofLp i - (x + t • ax k).ofLp i) = f k (cA.ofLp k - x.ofLp k - t) * ∏ x_1 ∈ {k}ᶜ, f x_1 (cA.ofLp x_1 - x.ofLp x_1)
  · exact congrArg₂ _ (by simp [ax_ap,sub_sub]) (prod_congr rfl fun j m => by simp at m; /-> j : Fin 3;  m : ¬j = k  ⊢ f j (cA.ofLp j - (x + t • ax k).ofLp j) = f j (cA.ofLp j - x.ofLp j) -/ simp [ax_ap,m])
  --> ⊢ -g k (cA.ofLp k - x.ofLp k - 0) * ∏ x_1 ∈ {k}ᶜ, f x_1 (cA.ofLp x_1 - x.ofLp x_1) = -(g k (cA.ofLp k - x.ofLp k) * ∏ i ∈ {k}ᶜ, g i (cA.ofLp i - x.ofLp i))
  · rw [sub_zero,neg_mul]; congr 2; /-> ⊢ ∏ x_1 ∈ {k}ᶜ, f x_1 (cA.ofLp x_1 - x.ofLp x_1) = ∏ i ∈ {k}ᶜ, g i (cA.ofLp i - x.ofLp i) -/ exact prod_congr rfl fun j m => by rw [e j (by simpa using m)]
end
section
open Numerics
variable [Fact Facts]
def Gs (n : ℕ) (a c : ℕ → ℝ) (r : ℝ) : ℝ := ∑ k ∈ range n, c k*exp (-a k*r^2)
lemma Gs_gr {E} [NormedAddCommGroup E] {n} {a : ℕ → ℝ} (h : ∀ k < n, 0 ≤ a k) (c) {f : E → ℝ} (k : Continuous f) : Gr fun x => Gs n a c (f x) :=
  Gr.sum _ fun i m => (Gr.const _).mul (.gau (h i (mem_range.1 m)) k)
lemma pa1 : ∀ k < nv, 0 ≤ pa k := fun _ => pa0
lemma cell {t} (h : t < 3) {r : ℝ} (r0 : 0 < r) : ∃ i < gn t+1, 0 ≤ gr t i ∧ gr t i ≤ r ∧ (gi t i = 0 ∨ r ≤ gy t i ∧ gi t i = 1/gy t i) ∧
    ∀ (n) (a c : ℕ → ℝ), (∀ k < n, 0 ≤ a k) → ∑ k ∈ range n, low (a k) (c k) (gr t i) (gy t i) ≤ Gs n a c r := by
  have : ∀ N, ∃ i < N+1, gr t i ≤ r ∧ (i < N → r ≤ gr t (i+1)) := fun N => by
    --> N : ℕ  ⊢ ∃ i < N + 1, gr t i ≤ r ∧ (i < N → r ≤ gr t (i + 1))
    induction N with
    --> ⊢ ∃ i < 0 + 1, gr t i ≤ r ∧ (i < 0 → r ≤ gr t (i + 1))
    | zero => exact ⟨0,by simp [(F6 t h).1,r0.le]⟩
    | succ N ih =>
      --> ih : ∃ i < N + 1, gr t i ≤ r ∧ (i < N → r ≤ gr t (i + 1))
      --> ⊢ ∃ i < N + 1 + 1, gr t i ≤ r ∧ (i < N + 1 → r ≤ gr t (i + 1))
      obtain ⟨i,a,b,c⟩ := ih
      --> i : ℕ;  a : i < N + 1;  b : gr t i ≤ r;  c : i < N → r ≤ gr t (i + 1)
      rcases le_total r (gr t (N+1)) with k|k
      --> k : r ≤ gr t (N + 1)
      · exact ⟨i,by omega,b,fun _ => by by_cases e : i = N; rwa [e]; /-> e : ¬i = N  ⊢ r ≤ gr t (i + 1) -/ exact c (by omega)⟩
      --> k : gr t (N + 1) ≤ r
      · exact ⟨N+1,by simp [k]⟩
  obtain ⟨i,a,b,c⟩ := this (gn t)
  --> i : ℕ;  a : i < gn t + 1;  b : gr t i ≤ r;  c : i < gn t → r ≤ gr t (i + 1)
  have p := (F6 t h).2 i a
  --> p : 0 ≤ gr t i
  refine ⟨i,a,p,b,by unfold gi gy; split_ifs with k <;> simp [c,k],fun n a d h => sum_le_sum fun k m => ?_⟩
  --> n : ℕ;  a d : ℕ → ℝ;  h : ∀ k < n, 0 ≤ a k;  k : ℕ;  m : k ∈ range n
  --> ⊢ low (a k) (d k) (gr t i) (gy t i) ≤ d k * rexp (-a k * r ^ 2)
  have := h k (mem_range.1 m)
  --> this : 0 ≤ a k
  unfold low; split_ifs with u v w y
  --> u : a k = 0  ⊢ d k ≤ d k * rexp (-a k * r ^ 2)
  · simp [u]
  --> u : ¬a k = 0;  v : d k = 0  ⊢ 0 ≤ d k * rexp (-a k * r ^ 2)
  · simp [v]
  --> u : ¬a k = 0;  v : ¬d k = 0;  w : d k < 0
  --> ⊢ d k * rexp (-a k * gr t i ^ 2) ≤ d k * rexp (-a k * r ^ 2)
  · refine mul_le_mul_of_nonpos_left ?_ w.le; simp only [neg_mul]; /-> ⊢ rexp (-(a k * r ^ 2)) ≤ rexp (-(a k * gr t i ^ 2)) -/ gcongr
  --> u : ¬a k = 0;  v : ¬d k = 0;  w : ¬d k < 0;  y : gy t i < 0  ⊢ 0 ≤ d k * rexp (-a k * r ^ 2)
  · have := not_lt.1 w; /-> this : 0 ≤ d k -/ positivity
  --> u : ¬a k = 0;  v : ¬d k = 0;  w : ¬d k < 0;  y : ¬gy t i < 0
  --> ⊢ d k * rexp (-a k * gy t i ^ 2) ≤ d k * rexp (-a k * r ^ 2)
  · have := not_lt.1 w; simp only [neg_mul]; gcongr
    --> this : 0 ≤ d k  ⊢ r ≤ gy t i
    unfold gy at y ⊢; split_ifs at y ⊢ with k; exact c k; /-> m : k✝ ∈ range n;  this✝ : 0 ≤ a k✝;  u : ¬a k✝ = 0;  v : ¬d k✝ = 0;  w : ¬d k✝ < 0;  this : 0 ≤ d k✝;  k : ¬i < gn t;  y : ¬-1 < 0  ⊢ r ≤ -1 -/ simp at y
lemma Gs_neg (n a c r) : Gs n a (fun k => -c k) r = -Gs n a c r := by simp [Gs]
lemma rad0 {r : ℝ} (h : 0 < r) : 1/r ≤ Gs nv pa pd r+Gs nv pa pw r+(kap-1/16)/6+0.0000041^2*(1/(r*(r+0.0000041)^2)) := by
  obtain ⟨i,a,p,b,-,l⟩ := cell (t := 0) (by omega) h
  --> i : ℕ;  a : i < gn 0 + 1;  p : 0 ≤ gr 0 i;  b : gr 0 i ≤ r
  --> l : ∀ (n : ℕ) (a c : ℕ → ℝ), (∀ k < n, 0 ≤ a k) → ∑ k ∈ range n, low (a k) (c k) (gr 0 i) (gy 0 i) ≤ Gs n a c r
  have e : Gs nv pa pd r = Gs nv pa pv r-Gs nv pa pw r-(kap-1/16)/6 := by simp [Gs,pd,sub_mul,F5.1,F5.2.1]
  have k := (F7 i a).trans (l _ _ _ pa1)
  --> k : (gr 0 i + 2 * 41e-7) / (gr 0 i + 41e-7) ^ 2 ≤ Gs nv pa pv r
  have q : (0:ℝ) < 0.0000041 := by norm_num
  generalize (0.0000041:ℝ) = B at *
  --> B : ℝ;  k : (gr 0 i + 2 * B) / (gr 0 i + B) ^ 2 ≤ Gs nv pa pv r;  q : 0 < B
  --> ⊢ 1 / r ≤ Gs nv pa pd r + Gs nv pa pw r + (kap - 1 / 16) / 6 + B ^ 2 * (1 / (r * (r + B) ^ 2))
  have : 1/r-B^2*(1/(r*(r+B)^2)) ≤ (gr 0 i+2*B)/(gr 0 i+B)^2 := calc
    _ = 1/(r+B)+B/(r+B)^2 := by field_simp; /-> ⊢ (r + B) ^ 2 - B ^ 2 = r * (r + B + B) -/ ring
    _ ≤ 1/(gr 0 i+B)+B/(gr 0 i+B)^2 := by gcongr
    _ = _ := by field_simp; /-> ⊢ gr 0 i + B + B = gr 0 i + B * 2 -/ ring
  linarith
lemma rad1 {r : ℝ} (h : 0 < r) : Gs nv pa lc r ≤ tk/6*220*(1/(r*(r+4)^2)) ∧ Gs nv pa pd r+1/192 ≤ Gs nv pa lc r := by
  obtain ⟨i,a,p,b,c,l⟩ := cell (t := 1) (by omega) h
  --> i : ℕ;  a : i < gn 1 + 1;  p : 0 ≤ gr 1 i;  b : gr 1 i ≤ r
  --> c : gi 1 i = 0 ∨ r ≤ gy 1 i ∧ gi 1 i = 1 / gy 1 i
  --> l : ∀ (n : ℕ) (a c : ℕ → ℝ), (∀ k < n, 0 ≤ a k) → ∑ k ∈ range n, low (a k) (c k) (gr 1 i) (gy 1 i) ≤ Gs n a c r
  constructor
  --> ⊢ Gs nv pa lc r ≤ tk / 6 * 220 * (1 / (r * (r + 4) ^ 2))
  · have k := l _ _ (fun k => -lc k) pa1; rw [Gs_neg] at k
    --> k : ∑ k ∈ range nv, low (pa k) (-lc k) (gr 1 i) (gy 1 i) ≤ -Gs nv pa lc r
    have : gi 1 i/(gy 1 i+4)^2 ≤ 1/(r*(r+4)^2) := by
      rcases c with c|⟨d,c⟩ <;> rw [c]
      --> c : gi 1 i = 0  ⊢ 0 / (gy 1 i + 4) ^ 2 ≤ 1 / (r * (r + 4) ^ 2)
      · rw [zero_div]; /-> ⊢ 0 ≤ 1 / (r * (r + 4) ^ 2) -/ positivity
      --> d : r ≤ gy 1 i;  c : gi 1 i = 1 / gy 1 i  ⊢ 1 / gy 1 i / (gy 1 i + 4) ^ 2 ≤ 1 / (r * (r + 4) ^ 2)
      · rw [div_div]; gcongr; /-> ⊢ 0 ≤ gy 1 i -/ linarith
    have f := (F8 i a).1; rw [mul_div_assoc] at f; unfold tk at *; /-> f : 0 ≤ ∑ k ∈ range nv, low (pa k) (-lc k) (gr 1 i) (gy 1 i) + 32767 / 32768 / 6 * 220 * (gi 1 i / (gy 1 i + 4) ^ 2)  ⊢ Gs nv pa lc r ≤ 32767 / 32768 / 6 * 220 * (1 / (r * (r + 4) ^ 2)) -/ linarith
  --> ⊢ Gs nv pa pd r + 1 / 192 ≤ Gs nv pa lc r
  · have := (F8 i a).2.trans (l _ _ _ pa1); simp only [Gs,sub_mul,sum_sub_distrib] at *; /-> l : ∀ (n : ℕ) (a c : ℕ → ℝ), (∀ k < n, 0 ≤ a k) → … ≤ ∑ k ∈ range n, c k * rexp (-a k * r ^ 2);  this : 1 / 192 ≤ ∑ x ∈ range nv, lc x * rexp (-pa x * r ^ 2) - ∑ x ∈ range nv, pd x * rexp (-pa x * r ^ 2)  ⊢ ∑ k ∈ range nv, pd k * rexp (-pa k * r ^ 2) + 1 / 192 ≤ ∑ k ∈ range nv, lc k * rexp (-pa k * r ^ 2) -/ linarith
lemma rad2 {r : ℝ} (h : 0 < r) : 0 < Gs nk ka kc r ∧ 1 ≤ Gs nk ka kc r*(1/r-Gs nv pa pw r+0.000011) := by
  obtain ⟨i,a,p,b,c,l⟩ := cell (t := 2) (by omega) h
  --> i : ℕ;  a : i < gn 2 + 1;  p : 0 ≤ gr 2 i;  b : gr 2 i ≤ r
  --> c : gi 2 i = 0 ∨ r ≤ gy 2 i ∧ gi 2 i = 1 / gy 2 i
  --> l : ∀ (n : ℕ) (a c : ℕ → ℝ), (∀ k < n, 0 ≤ a k) → ∑ k ∈ range n, low (a k) (c k) (gr 2 i) (gy 2 i) ≤ Gs n a c r
  obtain ⟨u,v⟩ := lt_min_iff.1 (F9 i a)
  --> u : 0 < ∑ k ∈ range nk, low (ka k) (kc k) (gr 2 i) (gy 2 i)
  --> v : 0 < (∑ k ∈ range nk, low (ka k) (kc k) (gr 2 i) (gy 2 i)) * (gi 2 i + 11e-6 + ∑ k ∈ range nv, low (pa k) (-pw k) (gr 2 i) (gy 2 i)) - 1
  have k := l _ _ (fun k => -pw k) pa1; rw [Gs_neg] at k
  --> k : ∑ k ∈ range nv, low (pa k) (-pw k) (gr 2 i) (gy 2 i) ≤ -Gs nv pa pw r
  have j := l _ _ kc F5.2.2.2
  --> j : ∑ k ∈ range nk, low (ka k) (kc k) (gr 2 i) (gy 2 i) ≤ Gs nk ka kc r
  have : gi 2 i ≤ 1/r := by rcases c with c|⟨d,c⟩ <;> rw [c]; positivity; /-> d : r ≤ gy 2 i;  c : gi 2 i = 1 / gy 2 i  ⊢ 1 / gy 2 i ≤ 1 / r -/ gcongr
  exact ⟨u.trans_le j,(sub_pos.1 v).le.trans (mul_le_mul j (by linarith) (by nlinarith) (by linarith))⟩
def b3 (a : ℕ) : Fin 3 → ℕ := ![bx a,bw a,bz a]
lemma b3l {a} (h : a < nb) (k) : b3 a k < nf := by have := F10.2.1 a h; /-> this : bx a < nf ∧ bw a < nf ∧ bz a < nf -/ fin_cases k <;> simp [b3,this]
def Dp (x a : ℕ) : D1 := if h : a < nb then ⟨P3 fun k => Df (dd x k) (b3 a k),P3_dk fun k => Df_dk (b3l h k) _⟩ else 0
lemma Dp_eq {a} (h : a < nb) (x) : (Dp x a).1 = P3 fun k => Df (dd x k) (b3 a k) := by simp [Dp,h]
lemma dd3 (k : Fin 3) : dd 3 k = 0 := by fin_cases k <;> rfl
lemma ph_ex (a) : ∃ f : H1, jn f = Dp 3 a ∧ ∀ (k : Fin 3) g, l2 (dn k f) (dn k g) = -l2 (Dp k a) (jn g) := by
  by_cases h : a < nb; swap; /-> h : ¬a < nb -/ exact ⟨0,by simp [Dp,h]⟩
  --> h : a < nb
  choose g g0 g1 g2 using fun k => Df_der (b3l h k)
  --> g : Fin 3 → ℝ → ℝ;  g0 : ∀ (k : Fin 3), Dk (g k)
  --> g1 : ∀ (k : Fin 3) (z : ℝ), HasDerivAt (Df 0 (b3 a k)) (g k z) z
  --> g2 : ∀ (k : Fin 3) (z : ℝ), HasDerivAt (g k) (Df 1 (b3 a k) z) z
  let G := fun k j => if j = k then g j else Df 0 (b3 a j)
  have A := fun k => P3_pd (f := fun k => Df 0 (b3 a k)) (g := G k) (fun k z => (g1 k z).differentiableAt) k (by simpa [G] using g1 k) (by simp +contextual [G])
  --> A : ∀ (k : Fin 3), Differentiable ℝ (P3 fun k => Df 0 (b3 a k)) ∧ ∀ (x : Space), pD (ax k) (P3 fun k => Df 0 (b3 a k)) x = -P3 (G k) x
  have B := fun k : Fin 3 => P3_pd (f := G k) (g := fun j => Df (dd k j) (b3 a j)) (fun j z => by simp only [G]; split_ifs; exacts [(g2 j z).differentiableAt,(g1 j z).differentiableAt]) k (by simpa [G,dd] using g2 k) (fun j n => by simp [G,dd,n,Fin.val_inj,n.symm])
  --> B : ∀ (k : Fin 3), Differentiable ℝ (P3 (G k)) ∧ ∀ (x : Space), pD (ax k) (P3 (G k)) x = -P3 (fun j => Df (dd ↑k ↑j) (b3 a j)) x
  have C : ∀ k, Dk (P3 (G k)) := fun k => P3_dk fun j => by simp only [G]; split_ifs; /-> k j : Fin 3;  h✝ : j = k  ⊢ Dk (g j) -/ exacts [g0 j,Df_dk (b3l h j) _]
  refine ⟨⟨_,(A 0).1,P3_dk fun k => Df_dk (b3l h k) _,fun k => ((C k).mul (.const (-1))).of (by simp [(A k).2])⟩,Subtype.ext (by simp [Dp_eq h,dd3,jn]),fun k f => ?_⟩
  --> k : Fin 3;  f : ↥H1
  --> ⊢ (l2 ((dn k) ⟨P3 fun k => Df 0 (b3 a k), ⋯⟩)) ((dn k) f) = -(l2 (Dp (↑k) a)) (jn f)
  have b := (B k).2; rw [← Dp_eq h] at b; unfold pD at b
  --> b : ∀ (x : Space), (fderiv ℝ (P3 (G k)) x) (ax k) = -↑(Dp (↑k) a) x
  have := integral_mul_fderiv_eq_neg_fderiv_mul_of_integrable (μ := volume) (f := P3 (G k)) (g := f.1) (v := ax k)
    (by simp only [b]; exact (f.2.2.1.mul (dk _).gr.neg).int) ((f.2.2.2 k).mul (C k).gr).int (f.2.2.1.mul (C k).gr).int (fun x _ => (B k).1 x) (fun x _ => f.2.1 x)
  --> this : ∫ (x : Space), P3 (G k) x * (fderiv ℝ (↑f) x) (ax k) = -∫ (x : Space), (fderiv ℝ (P3 (G k)) x) (ax k) * ↑f x
  simp only [b,neg_mul,integral_neg,neg_neg] at this
  --> this : ∫ (x : Space), P3 (G k) x * (fderiv ℝ (↑f) x) (ax k) = ∫ (a_1 : Space), ↑(Dp (↑k) a) a_1 * ↑f a_1
  simp only [l2_ap,dn,LinearMap.coe_mk,AddHom.coe_mk,(A k).2,neg_mul,integral_neg]; /-> ⊢ -∫ (a : Space), P3 (G k) a * pD (ax k) (↑f) a = -∫ (x : Space), ↑(Dp (↑k) a) x * ↑(jn f) x -/ exact congrArg _ this
def ph (a : ℕ) : H1 := (ph_ex a).choose
lemma jph (a) : jn (ph a) = Dp 3 a := (ph_ex a).choose_spec.1
def k3 (k : ℕ) : Fin 3 → ℕ := ![kx k,kx k,k]
def g3 (k : ℕ) := P3 fun c => g1 (k3 k c)
lemma kxl {k} (h : k < nv+nv) : kx k < nv := by unfold kx; /-> ⊢ (if k < nv then k else k - nv) < nv -/ split_ifs <;> omega
lemma g3e {k} (h : k < nv+nv) (x) : g3 k x = exp (-pa (kx k)*‖x-if k < nv then cA else cB‖^2) := by
  have := kxl h
  --> this : kx k < nv
  rw [nsq]; simp [g3,P3,Fin.prod_univ_three,k3,g1,de,qa,qb,this,← exp_add]
  --> ⊢ -(pa (kx k) * (cA.ofLp 0 - x.ofLp 0) ^ 2) + -(pa (kx k) * (cA.ofLp 1 - x.ofLp 1) ^ 2) + (-((if k < nv then pa k else 0) * (cA.ofLp 2 - x.ofLp 2) ^ 2) - (if k < nv then 0 else pa (k - nv)) * (cA.ofLp 2 - x.ofLp 2 - RR) ^ 2) = -(pa (kx k) * ((x.ofLp 0 - (if k < nv then cA else cB).ofLp 0) ^ 2 + (x.ofLp 1 - (if k < nv then cA else cB).ofLp 1) ^ 2 + (x.ofLp 2 - (if k < nv then cA else cB).ofLp 2) ^ 2))
  by_cases q : k < nv <;> simp [kx,q,cA,cB,RR] <;> ring
lemma g3g {k} (h : k < nv+nv) : Gr (g3 k) := by rw [funext (g3e h)]; /-> ⊢ Gr fun x => rexp (-pa (kx k) * ‖x - if k < nv then cA else cB‖ ^ 2) -/ exact .gau (pa0 (kxl h)) (by fun_prop)
def VV (s : ℕ) (x : Space) : ℝ := ∑ k ∈ range (nv+nv), vc s k*g3 k x
lemma VVg (s) : Gr (VV s) := Gr.sum _ fun _ m => (Gr.const _).mul (g3g (mem_range.1 m))
lemma VVe (s x) : VV s x = -4*Gs nv pa (fun k => if s = 0 then lc k else if s = 1 then 0 else pd k) ‖x-cA‖+ -2*Gs nv pa (fun k => if s = 0 then 0 else if s = 1 then lc k else pd k) ‖x-cB‖ := by
  simp only [VV,Gs,sum_range_add,mul_sum]; /-> ⊢ ∑ k ∈ range nv, vc s k * g3 k x + ∑ x_1 ∈ range nv, vc s (nv + x_1) * g3 (nv + x_1) x = ∑ i ∈ range nv, -4 * ((if s = 0 then lc i else if s = 1 then 0 else pd i) * rexp (-pa i * ‖x - cA‖ ^ 2)) + ∑ i ∈ range nv, -2 * ((if s = 0 then 0 else if s = 1 then lc i else pd i) * rexp (-pa i * ‖x - cB‖ ^ 2)) -/ congr 1 <;> refine sum_congr rfl fun k m => ?_ <;> rw [mem_range] at m <;> rw [g3e (by omega),← mul_assoc] <;> simp only [vc,kx,m,if_true,show ¬nv+k < nv by omega,if_false,Nat.add_sub_cancel_left]
def Vp (s a : ℕ) : D1 := ⟨_,(dk (Dp 3 a)).mul (VVg s)⟩
section
variable {a b : ℕ} (ha : a < nb) (hb : b < nb)
include ha hb
lemma Pb_eq (x y) : Pb x y a b = l2 (Dp x a) (Dp y b) := by
  have := F10.2.1 a ha; have k := F10.2.1 b hb
  --> this : bx a < nf ∧ bw a < nf ∧ bz a < nf;  k : bx b < nf ∧ bw b < nf ∧ bz b < nf
  simp [l2_ap,Dp_eq,ha,hb,P3_mul,P3_int,Fin.prod_univ_three,Pb,TB,I2_eq,this,k,nv0,F5.1,g10,b3]
lemma SS_eq : SS a b = l2 (Dp 3 a) (Dp 3 b) := Pb_eq ha hb 3 3
lemma Pv_eq (s x) : Pv s x a b = l2 (Dp x a) (Vp s b) := by
  have A := F10.2.1 a ha; have B := F10.2.1 b hb
  --> A : bx a < nf ∧ bw a < nf ∧ bz a < nf;  B : bx b < nf ∧ bw b < nf ∧ bz b < nf
  rw [Pv,ite_eq_left_iff.2]
  --> ⊢ ∑ k ∈ range (nv + nv), vc s k * (TA (dd x 0) (bx a) (bx b) (kx k) * TA (dd x 1) (bw a) (bw b) (kx k) * TA (dd x 2) (bz a) (bz b) k) = (l2 (Dp x a)) (Vp s b)
  · rw [l2_ap,(HI.sum (range (nv+nv)) fun k m => (((dk (Dp x a)).mul' (dk (Dp 3 b)).gr).mul' (g3g (mem_range.1 m))).int.hi.mul (vc s k)).eq fun z => by simp only [Vp,VV,sum_mul,mul_sum]; sc; /-> z : Space;  x✝ : x✝¹ ∈ range (nv + nv)  ⊢ ↑(Dp x a) z * (vc s x✝¹ * g3 x✝¹ z * ↑(Dp 3 b) z) = vc s x✝¹ * (↑(Dp x a) z * ↑(Dp 3 b) z * g3 x✝¹ z) -/ ring]
    --> ⊢ … = ∑ i ∈ range (nv + nv), vc s i * ∫ (x_1 : Space), ↑(Dp x a) x_1 * ↑(Dp 3 b) x_1 * g3 i x_1
    refine sum_congr rfl fun k m => congrArg _ ?_
    --> k : ℕ;  m : k ∈ range (nv + nv)
    --> ⊢ … * TA (dd x 2) (bz a) (bz b) k = ∫ (x_1 : Space), ↑(Dp x a) x_1 * ↑(Dp 3 b) x_1 * g3 k x_1
    rw [mem_range] at m; have : kx k < nv+nv := by have := kxl m; /-> m : k < nv + nv;  this : kx k < nv -/ omega
    --> m : k < nv + nv
    simp [Dp_eq,ha,hb,g3,P3_mul,P3_int,dd3,Fin.prod_univ_three,TA,I2_eq,A,B,m,this,b3,k3]
  --> ⊢ ¬(zf (bx a) (bx b) = 0 ∧ zf (bw a) (bw b) = 0) → 0 = ∑ k ∈ range (nv + nv), vc s k * (TA (dd x 0) (bx a) (bx b) (kx k) * TA (dd x 1) (bw a) (bw b) (kx k) * TA (dd x 2) (bz a) (bz b) k)
  · refine fun n => (sum_eq_zero fun k m => ?_).symm
    --> n : ¬(zf (bx a) (bx b) = 0 ∧ zf (bw a) (bw b) = 0);  k : ℕ;  m : k ∈ range (nv + nv)
    --> ⊢ vc s k * (TA (dd x 0) (bx a) (bx b) (kx k) * TA (dd x 1) (bw a) (bw b) (kx k) * TA (dd x 2) (bz a) (bz b) k) = 0
    have z : ∀ n < nf, ∀ j < nf, zf n j ≠ 0 → ∀ c, TA (dd x c) n j (kx k) = 0 := fun n u j v z c => by
      --> n : ℕ;  u : n < nf;  j : ℕ;  v : j < nf;  z : zf n j ≠ 0;  c : ℕ  ⊢ TA (dd x c) n j (kx k) = 0
      have := (F14 n u j v).resolve_left z _ (kxl (mem_range.1 m)); unfold dd; /-> this : TA 0 n j (kx k) = 0 ∧ TA 1 n j (kx k) = 0 ∧ ∀ l < nv, TV n j (eA nv (kx k) l) (eB nv (kx k) l) = 0  ⊢ TA (if x = c then 1 else 0) n j (kx k) = 0 -/ split_ifs <;> simp [this]
    rcases not_and_or.1 n with n|n
    --> n : ¬zf (bx a) (bx b) = 0
    · simp [z _ A.1 _ B.1 n]
    --> n : ¬zf (bw a) (bw b) = 0
    · simp [z _ A.2.1 _ B.2.1 n]
lemma PV_eq (s) : (if zf (bx a) (bx b) = 0 ∧ zf (bw a) (bw b) = 0 then PV s a b else 0) = l2 (Vp s a) (Vp s b) := by
  have A := F10.2.1 a ha; have B := F10.2.1 b hb
  --> A : bx a < nf ∧ bw a < nf ∧ bz a < nf;  B : bx b < nf ∧ bw b < nf ∧ bz b < nf
  let f := fun k l => TV (bx a) (bx b) (eA nv (kx k) (kx l)) (eB nv (kx k) (kx l))*TV (bw a) (bw b) (eA nv (kx k) (kx l)) (eB nv (kx k) (kx l))*TV (bz a) (bz b) (eA nv k l) (eB nv k l)
  have e : l2 (Vp s a) (Vp s b) = ∑ k ∈ range (nv+nv), ∑ l ∈ range (nv+nv), vc s k*vc s l*f k l := by
    rw [l2_ap,(HI.sum (range (nv+nv)) fun k m => HI.sum (range (nv+nv)) fun l n => ((((dk (Dp 3 a)).mul' (dk (Dp 3 b)).gr).mul' (g3g (mem_range.1 m))).mul' (g3g (mem_range.1 n))).int.hi.mul (vc s k*vc s l)).eq fun z => by simp only [Vp,VV,sum_mul]; simp only [mul_sum]; sc; /-> z : Space;  x✝² : x✝³ ∈ range (nv + nv);  x✝ : x✝¹ ∈ range (nv + nv)  ⊢ vc s x✝³ * g3 x✝³ z * ↑(Dp 3 a) z * (vc s x✝¹ * g3 x✝¹ z * ↑(Dp 3 b) z) = vc s x✝³ * vc s x✝¹ * (↑(Dp 3 a) z * ↑(Dp 3 b) z * g3 x✝³ z * g3 x✝¹ z) -/ ring]
    --> ⊢ ∑ i ∈ range (nv + nv), ∑ i_1 ∈ range (nv + nv), vc s i * vc s i_1 * ∫ (x : Space), ↑(Dp 3 a) x * ↑(Dp 3 b) x * g3 i x * g3 i_1 x = …
    refine sum_congr rfl fun k m => sum_congr rfl fun l n => congrArg _ ?_
    --> k : ℕ;  m : k ∈ range (nv + nv);  l : ℕ;  n : l ∈ range (nv + nv)
    --> ⊢ ∫ (x : Space), ↑(Dp 3 a) x * ↑(Dp 3 b) x * g3 k x * g3 l x = f k l
    rw [mem_range] at m n; have u := (kxl m).trans_le (Nat.le_add_right _ nv); have v := (kxl n).trans_le (Nat.le_add_right _ nv)
    --> m : k < nv + nv;  n : l < nv + nv;  u : kx k < nv + nv;  v : kx l < nv + nv
    simp [Dp_eq,ha,hb,g3,P3_mul,P3_int,dd3,Fin.prod_univ_three,f,TV_eq,A,B,m,n,u,v,b3,k3]
  rw [e]; split_ifs with n
  --> n : zf (bx a) (bx b) = 0 ∧ zf (bw a) (bw b) = 0
  --> ⊢ PV s a b = ∑ k ∈ range (nv + nv), ∑ l ∈ range (nv + nv), vc s k * vc s l * f k l
  · rw [tri_sum _ _ fun i _ j _ => by simp only [f,eA,eB,max_comm,min_comm,mul_comm]]
    --> ⊢ PV s a b = ∑ i ∈ range (nv + nv), (2 * ∑ j ∈ range i, vc s i * vc s j * f i j + vc s i * vc s i * f i i)
    have u : ∀ h i j, eA h (max i j) (min i j) = eA h i j ∧ eB h (max i j) (min i j) = eB h i j := fun h i j => by simp only [eA,eB,max_eq_left (min_le_max (a := i)),min_eq_right (min_le_max (a := i)),and_self]
    simp only [PV,skip0,min_le_max,if_true,u,f,TV,mul_assoc,← mul_sum]; sc; /-> x✝ : x✝¹ ∈ range (nv + nv)  ⊢ (long) -/ ring
  --> n : ¬(zf (bx a) (bx b) = 0 ∧ zf (bw a) (bw b) = 0)
  --> ⊢ 0 = ∑ k ∈ range (nv + nv), ∑ l ∈ range (nv + nv), vc s k * vc s l * f k l
  · refine (sum_eq_zero fun k m => sum_eq_zero fun l o => ?_).symm
    --> k : ℕ;  m : k ∈ range (nv + nv);  l : ℕ;  o : l ∈ range (nv + nv)  ⊢ vc s k * vc s l * f k l = 0
    rcases not_and_or.1 n with n|n
    --> n : ¬zf (bx a) (bx b) = 0
    · simp [f,((F14 _ A.1 _ B.1).resolve_left n _ (kxl (mem_range.1 m))).2.2 _ (kxl (mem_range.1 o))]
    --> n : ¬zf (bw a) (bw b) = 0
    · simp [f,((F14 _ A.2.1 _ B.2.1).resolve_left n _ (kxl (mem_range.1 m))).2.2 _ (kxl (mem_range.1 o))]
end
def Op (s a : ℕ) : D1 := (-ts s/2) • ∑ x ∈ range 3, Dp x a+Vp s a
def fm (s : ℕ) : H1 →ₗ[ℝ] H1 →ₗ[ℝ] ℝ := (ts s/2) • ∑ k, l2.compl₁₂ (dn k) (dn k)+(wB _ (VVg s)).compl₁₂ jn jn
lemma fm_ap (s f g) : fm s f g = ts s/2*∑ k, l2 (dn k f) (dn k g)+∫ x, VV s x*(f.1 x*g.1 x) := by simp only [fm]; bil; /-> ⊢ ts s / 2 * ∑ d, ((l2.compl₁₂ (dn d) (dn d)) f) g + (((wB (VV s) ⋯).compl₁₂ jn jn) f) g = … -/ rfl
lemma fms (s f g) : fm s f g = fm s g f := by simp only [fm_ap,l2s (dn _ f),mul_comm]
lemma fm_ph (s a g) : fm s (ph a) g = l2 (Op s a) (jn g) := by
  have : ∫ x, VV s x*((ph a).1 x*g.1 x) = l2 (Vp s a) (jn g) := by simp only [l2_ap,Vp,← jph,mul_assoc]; /-> ⊢ ∫ (x : Space), VV s x * (↑(ph a) x * ↑g x) = ∫ (x : Space), VV s x * (↑(jn (ph a)) x * ↑(jn g) x) -/ rfl
  rw [fm_ap,this,Op]; bil; simp only [ph,(ph_ex a).choose_spec.2,sum_range,sum_neg_distrib]; /-> ⊢ ts s / 2 * -∑ x, (l2 (Dp (↑x) a)) (jn g) + (l2 (Vp s a)) (jn g) = -ts s / 2 * ∑ x, (l2 (Dp (↑x) a)) (jn g) + (l2 (Vp s a)) (jn g) -/ ring
lemma HH_eq {a b} (ha : a < nb) (hb : b < nb) (s) : HH s 0 a b = l2 (Dp 3 a) (Op s b) ∧ HH s 1 a b = l2 (Op s a) (Op s b) := by
  have e : ∀ o, HH s o a b = Hf s o (max a b) (min a b) := fun o => by unfold HH; /-> o : ℕ  ⊢ (if s = 2 then HM o a b else HL s o a b) = Hf s o (max a b) (min a b) -/ split_ifs with h <;> simp +contextual only [HM,HMT,Hm,HL,HLT,fA,fB,h,and_self,if_true,ite_self]
  have u : ∀ a < nb, ∀ b < nb, Hf s 0 a b = l2 (Op s a) (Dp 3 b) := fun a ha b hb => by
    --> ha✝ : a✝ < nb;  hb✝ : b✝ < nb;  e : ∀ (o : ℕ), HH s o a✝ b✝ = Hf s o (max a✝ b✝) (min a✝ b✝)
    --> ⊢ Hf s 0 a b = (l2 (Op s a)) (Dp 3 b)
    simp only [Hf,if_true,Pb_eq ha hb,Pv_eq ha hb,Op]; bil; congr 1; simp only [l2_ap,Vp]; ic x; /-> x : Space  ⊢ ↑(Dp 3 a) x * (VV s x * ↑(Dp 3 b) x) = VV s x * ↑(Dp 3 a) x * ↑(Dp 3 b) x -/ ring
  have v : ∀ a < nb, ∀ b < nb, Hf s 1 a b = l2 (Op s a) (Op s b) := fun a ha b hb => by
    --> ha✝ : a✝ < nb;  hb✝ : b✝ < nb;  e : ∀ (o : ℕ), HH s o a✝ b✝ = Hf s o (max a✝ b✝) (min a✝ b✝)
    --> ⊢ Hf s 1 a b = (l2 (Op s a)) (Op s b)
    simp only [Hf,one_ne_zero,if_false,Pb_eq ha hb,Pv_eq ha hb,Pv_eq hb ha,PV_eq ha hb,Op]; bil
    --> ⊢ ts s ^ 2 / 4 * ∑ x ∈ range 3, ∑ x_1 ∈ range 3, (l2 (Dp x a)) (Dp x_1 b) - ts s / 2 * ∑ x ∈ range 3, ((l2 (Dp x a)) (Vp s b) + (l2 (Dp x b)) (Vp s a)) + (l2 (Vp s a)) (Vp s b) = -ts s / 2 * ∑ x ∈ range 3, (-ts s / 2 * ∑ d ∈ range 3, (l2 (Dp d a)) (Dp x b) + (l2 (Vp s a)) (Dp x b)) + (-ts s / 2 * ∑ d ∈ range 3, (l2 (Dp d a)) (Vp s b) + (l2 (Vp s a)) (Vp s b))
    simp only [sum_range_succ,sum_range_zero,l2s (Vp s a) (Dp _ _)]; ring
  rw [e,e]; /-> ⊢ Hf s 0 (max a b) (min a b) = (l2 (Dp 3 a)) (Op s b) ∧ Hf s 1 (max a b) (min a b) = (l2 (Op s a)) (Op s b) -/ exact ⟨mm _ (by rw [u a ha b hb,← jph,← fm_ph,fms,fm_ph,jph,l2s]) (by rw [u b hb a ha,l2s]),mm _ (v a ha b hb) (by rw [v b hb a ha,l2s])⟩
def vec (c : ℕ → ℝ) : D1 := ∑ a ∈ range nb, c a • Dp 3 a
def uu (i : ℕ) : H1 := ∑ a ∈ range nb, Ud i a • ph a
def oo (s i : ℕ) : D1 := ∑ a ∈ range nb, Ud i a • Op s a
lemma juu (i) : jn (uu i) = vec (Ud i) := by simp only [uu,vec,map_sum,map_smul,jph]
lemma sumr {V} [AddCommMonoid V] {n} {f g : ℕ → V} (h : ∀ i < n, f i = g i) : ∑ i ∈ range n, f i = ∑ i ∈ range n, g i := sum_congr rfl fun i m => h i (mem_range.1 m)
lemma bsumr {V W} [AddCommGroup V] [Module ℝ V] [AddCommGroup W] [Module ℝ W] (B : V →ₗ[ℝ] W →ₗ[ℝ] ℝ) {n m} {c d : ℕ → ℝ} {f : ℕ → V} {g : ℕ → W} {A : ℕ → ℕ → ℝ} (h : ∀ i < n, ∀ j < m, A i j = B (f i) (g j)) :
    ∑ i ∈ range n, c i*∑ j ∈ range m, d j*A i j = B (∑ i ∈ range n, c i • f i) (∑ j ∈ range m, d j • g j) := by
  rw [bsum]; /-> ⊢ ∑ i ∈ range n, c i * ∑ j ∈ range m, d j * A i j = ∑ i ∈ range n, c i * ∑ j ∈ range m, d j * (B (f i)) (g j) -/ exact sumr fun i a => congrArg _ (sumr fun j b => by rw [h i a j b])
lemma GG_eq {i j} (hi : i < 170+nY) (hj : j < 170+nY) : GG i j = l2 (jn (uu i)) (oo (so j) j)+(l2 (oo (so j) i) (oo (so j) j)-2*l2 (vec (Qc i)) (oo (so j) j)+l2 (vec (Qc i)) (vec (Qc j)))/ds (so j) := by
  have U := fun i h (f : ℕ → ℝ) => sparse (fun a => Ud i a*f a) (F15 i h).1 fun a m => ((F15 i h).2 a m).imp_right fun z => by simp [z]
  --> U : ∀ i < 170 + nY, ∀ (f : ℕ → ℝ), ∑ t ∈ range (ln (cl i)), Ud i (li (cl i) t) * f (li (cl i) t) = ∑ i_1 ∈ range nb, Ud i i_1 * f i_1
  have Q := fun i h (f : ℕ → ℝ) => sparse (fun a => Qc i a*f a) (F15 i h).1 fun a m => ((F15 i h).2 a m).imp_right fun z => by simp [z]
  --> Q : ∀ i < 170 + nY, ∀ (f : ℕ → ℝ), ∑ t ∈ range (ln (cl i)), Qc i (li (cl i) t) * f (li (cl i) t) = ∑ i_1 ∈ range nb, Qc i i_1 * f i_1
  have M : ∀ o b, Mg o j b = if o = 2 then ∑ a ∈ range nb, Qc j a*SS b a else ∑ a ∈ range nb, Ud j a*HH (so j) o b a := fun o b => by
    --> o b : ℕ
    --> ⊢ Mg o j b = if o = 2 then ∑ a ∈ range nb, Qc j a * SS b a else ∑ a ∈ range nb, Ud j a * HH (so j) o b a
    rw [← U j hj,← Q j hj]; /-> ⊢ Mg o j b = if o = 2 then ∑ t ∈ range (ln (cl j)), Qc j (li (cl j) t) * SS b (li (cl j) t) else ∑ t ∈ range (ln (cl j)), Ud j (li (cl j) t) * HH (so j) o b (li (cl j) t) -/ simp +contextual only [Mg,MT,if_false,ite_self,Mf,skip0]
  simp only [GG]; rw [U i hi,U i hi,Q i hi,Q i hi,juu]; simp only [M,Nat.reduceEqDiff,if_true,if_false]
  --> ⊢ ∑ x ∈ range nb, Ud i x * ∑ a ∈ range nb, Ud j a * HH (so j) 0 x a + (∑ x ∈ range nb, Ud i x * ∑ a ∈ range nb, Ud j a * HH (so j) 1 x a - 2 * ∑ x ∈ range nb, Qc i x * ∑ a ∈ range nb, Ud j a * HH (so j) 0 x a + ∑ x ∈ range nb, Qc i x * ∑ a ∈ range nb, Qc j a * SS x a) / ds (so j) = (l2 (vec (Ud i))) (oo (so j) j) + …
  rw [bsumr l2 fun a x b y => (HH_eq x y _).1,bsumr l2 fun a x b y => (HH_eq x y _).1,bsumr l2 fun a x b y => (HH_eq x y _).2,bsumr l2 (A := SS) (f := Dp 3) (g := Dp 3) fun a x b y => SS_eq x y]; /-> ⊢ (l2 (∑ i_1 ∈ range nb, Ud i i_1 • Dp 3 i_1)) (∑ j_1 ∈ range nb, Ud j j_1 • Op (so j) j_1) + ((l2 (∑ i_1 ∈ range nb, Ud i i_1 • Op (so j) i_1)) (∑ j_1 ∈ range nb, Ud j j_1 • Op (so j) j_1) - 2 * (l2 (∑ i_1 ∈ range nb, Qc i i_1 • Dp 3 i_1)) (∑ j_1 ∈ range nb, Ud j j_1 • Op (so j) j_1) + (l2 (∑ i_1 ∈ range nb, Qc i i_1 • Dp 3 i_1)) (∑ j_1 ∈ range nb, Qc j j_1 • Dp 3 j_1)) / ds (so j) = … -/ rfl
def QF (n : ℕ) (A : ℕ → ℕ → ℝ) (c : ℕ → ℝ) : ℝ := ∑ i ∈ range n, ∑ j ∈ range n, c i*A i j*c j
lemma goer (s o n : ℕ) (h : ∀ i < n, o+i < 170+nY ∧ so (o+i) = s) (c : ℕ → ℝ) (U : H1) (hU : U = ∑ i ∈ range n, c i • uu (o+i)) (f : H1) :
    fm s (f-U) (f-U)+2*∑ i ∈ range n, c i*l2 (vec (Qc (o+i))) (jn f)-QF n (fun i j => GG (o+i) (o+j)) c ≤ fm s f f+ds s*l2 (jn f) (jn f) := by
  obtain ⟨O,hO⟩ : ∃ O, O = ∑ i ∈ range n, c i • oo s (o+i) := ⟨_,rfl⟩
  obtain ⟨Q,hQ⟩ : ∃ O, O = ∑ i ∈ range n, c i • vec (Qc (o+i)) := ⟨_,rfl⟩
  have a : ∀ g, fm s U g = l2 O (jn g) := fun g => by simp only [hU,hO,uu,oo]; bil; /-> g : ↥H1  ⊢ ∑ x ∈ range n, c x * ∑ x_1 ∈ range nb, Ud (o + x) x_1 * ((fm s) (ph x_1)) g = ∑ x ∈ range n, c x * ∑ x_1 ∈ range nb, Ud (o + x) x_1 * (l2 (Op s x_1)) (jn g) -/ simp only [fm_ph]
  have b : QF n (fun i j => GG (o+i) (o+j)) c = l2 (jn U) O+(l2 O O-2*l2 Q O+l2 Q Q)/ds s := by
    simp only [hU,hO,hQ,map_sum jn,map_smul jn,bsum',mul_sum,sum_div,← sum_add_distrib,← sum_sub_distrib]
    --> ⊢ … = ∑ x ∈ range n, ∑ x_1 ∈ range n, (c x * (l2 (jn (uu (o + x)))) (oo s (o + x_1)) * c x_1 + (c x * (l2 (oo s (o + x))) (oo s (o + x_1)) * c x_1 - 2 * (c x * (l2 (vec (Qc (o + x)))) (oo s (o + x_1)) * c x_1) + c x * (l2 (vec (Qc (o + x)))) (vec (Qc (o + x_1))) * c x_1) / ds s)
    exact sumr fun i x => sumr fun j y => by dsimp only; rw [GG_eq (h i x).1 (h j y).1,(h j y).2]; ring
  have d : 0 < ds s := by unfold ds; /-> ⊢ 0 < if s = 0 then 1 / 48 else if s = 1 then 1 / 96 else 1 / 16 -/ split_ifs <;> norm_num
  have p := l2p (ds s • jn f+O-Q)
  --> p : 0 ≤ (l2 (ds s • jn f + O - Q)) (ds s • jn f + O - Q)
  rw [b,show ∑ i ∈ range n, c i*l2 (vec (Qc (o+i))) (jn f) = l2 Q (jn f) by rw [hQ]; /-> ⊢ ∑ i ∈ range n, c i * (l2 (vec (Qc (o + i)))) (jn f) = (l2 (∑ i ∈ range n, c i • vec (Qc (o + i)))) (jn f) -/ bil]
  --> ⊢ ((fm s) (f - U)) (f - U) + 2 * (l2 Q) (jn f) - ((l2 (jn U)) O + ((l2 O) O - 2 * (l2 Q) O + (l2 Q) Q) / ds s) ≤ …
  bil; bil at p
  --> p : 0 ≤ ds s * (ds s * (l2 (jn f)) (jn f) + (l2 O) (jn f) - (l2 Q) (jn f)) + (ds s * (l2 (jn f)) O + (l2 O) O - (l2 Q) O) - (ds s * (l2 (jn f)) Q + (l2 O) Q - (l2 Q) Q)
  --> ⊢ ((fm s) f) f - ((fm s) U) f - (((fm s) f) U - ((fm s) U) U) + 2 * (l2 Q) (jn f) - … ≤ …
  all_goals simp only [fms s f U,a,l2s (jn _) O,l2s (jn _) Q,l2s O Q] at p ⊢
  --> p : 0 ≤ … + (ds s * (l2 O) (jn f) + (l2 O) O - (l2 Q) O) - (ds s * (l2 Q) (jn f) + (l2 Q) O - (l2 Q) Q)
  --> ⊢ ((fm s) f) f - (l2 O) (jn f) - ((l2 O) (jn f) - (l2 O) (jn U)) + 2 * (l2 Q) (jn f) - ((l2 O) (jn U) + …) ≤ …
  field_simp; /-> ⊢ (… + 2 * (l2 Q) (jn f)) * ds s - ((l2 O) (jn U) * ds s + …) ≤ ds s * (((fm s) f) f + ds s * (l2 (jn f)) (jn f)) -/ linarith
lemma QFk (n c) : QF n ke c = ∑ i ∈ range n, c i^2 := sumr fun i h => by simp [ke,h,sq]
lemma VVi (s) (f : H1) : Integrable fun x => VV s x*(f.1 x*f.1 x) := ((f.2.2.1.mul f.2.2.1.gr).mul (VVg s)).int
lemma aer (c : Space) : ∀ᵐ x : Space, 0 < ‖x-c‖ := (ae0 c).mono fun x h => by simpa [sub_eq_zero]
lemma dnl (f k) : ∫ x, pD (ax k) f.1 x*pD (ax k) f.1 x = l2 (dn k f) (dn k f) := (l2_ap (dn k f) (dn k f)).symm
lemma Gs0 (n a r) : Gs n a (fun _ => 0) r = 0 := by simp [Gs]
lemma lehm {s} (h : s < 2) (f : H1) : 0 ≤ fm s f f+ds s*l2 (jn f) (jn f)+∑ i ∈ range 85, l2 (vec (Yc (85*s+i))) (jn f)^2 := by
  obtain ⟨L,hL⟩ : ∃ L : H1 →ₗ[ℝ] (Ix 9 → ℝ), ∀ f, L f = 0 → 0 ≤ fm s f f := by
    refine (tietz ⟨4,by simp⟩ 9 (if s = 0 then cA else cB)).imp fun L k f z => ?_
    --> L : ↥H1 →ₗ[ℝ] ↥(Ix 9) → ℝ
    --> k : ∀ (f : ↥H1), L f = 0 → ∃ v, HI (fun x => 1 / (‖x - if s = 0 then cA else cB‖ * (‖x - if s = 0 then cA else cB‖ + ↑⟨4, ⋯⟩) ^ 2) * (↑f x * ↑f x)) v ∧ ↑⟨4, ⋯⟩ * (↑9 + 1) * (↑9 + 2) * v ≤ ∑ k, ∫ (x : Space), pD (ax k) (↑f) x * pD (ax k) (↑f) x
    --> z : L f = 0
    obtain ⟨v,a,b⟩ := k f z
    --> v : ℝ
    --> a : HI (fun x => 1 / (‖x - if s = 0 then cA else cB‖ * (‖x - if s = 0 then cA else cB‖ + ↑⟨4, ⋯⟩) ^ 2) * (↑f x * ↑f x)) v
    --> b : ↑⟨4, ⋯⟩ * (↑9 + 1) * (↑9 + 2) * v ≤ ∑ k, ∫ (x : Space), pD (ax k) (↑f) x * pD (ax k) (↑f) x
    have := (a.mul (-220*ts s)).le (VVi s f).hi ((aer (if s = 0 then cA else cB)).mono fun x p => by
      --> x : Space;  p : 0 < ‖x - if s = 0 then cA else cB‖
      --> ⊢ -220 * ts s * (1 / (‖x - if s = 0 then cA else cB‖ * (‖x - if s = 0 then cA else cB‖ + ↑⟨4, ⋯⟩) ^ 2) * (↑f x * ↑f x)) ≤ VV s x * (↑f x * ↑f x)
      rw [← mul_assoc]; refine mul_le_mul_of_nonneg_right ?_ (mul_self_nonneg _)
      --> ⊢ -220 * ts s * (1 / (‖x - if s = 0 then cA else cB‖ * (‖x - if s = 0 then cA else cB‖ + ↑⟨4, ⋯⟩) ^ 2)) ≤ VV s x
      have := (rad1 p).1
      --> this : Gs nv pa lc ‖x - if s = 0 then cA else cB‖ ≤ tk / 6 * 220 * (1 / (‖x - if s = 0 then cA else cB‖ * (‖x - if s = 0 then cA else cB‖ + 4) ^ 2))
      interval_cases s <;> simp only [VVe,ts,if_true,one_ne_zero,if_false,Gs0] at this ⊢ <;> linarith)
    --> this : -220 * ts s * v ≤ ∫ (x : Space), VV s x * (↑f x * ↑f x)
    have t : 0 ≤ ts s := by unfold ts tk; /-> ⊢ 0 ≤ if s = 0 then 4 * (32767 / 32768) / 6 else if s = 1 then 2 * (32767 / 32768) / 6 else 32767 / 32768 -/ split_ifs <;> norm_num
    simp only [dnl] at b; push_cast at b; rw [fm_ap]; /-> b : 4 * (9 + 1) * (9 + 2) * v ≤ ∑ x, (l2 ((dn x) f)) ((dn x) f)  ⊢ 0 ≤ ts s / 2 * ∑ k, (l2 ((dn k) f)) ((dn k) f) + ∫ (x : Space), VV s x * (↑f x * ↑f x) -/ nlinarith
  let U := Fintype.linearCombination ℝ fun i : Fin 85 => uu (85*s+i)
  have key : ∀ c f, L (U c) = L f → ∑ i : Fin 85, (2*(c i*l2 (vec (Yc (85*s+i))) (jn f))+c i^2) ≤ fm s f f+ds s*l2 (jn f) (jn f) := fun c f e => by
    --> c : Fin 85 → ℝ;  e : L (U c) = L f
    --> ⊢ ∑ i, (2 * (c i * (l2 (vec (Yc (85 * s + ↑i)))) (jn f)) + c i ^ 2) ≤ ((fm s) f) f + ds s * (l2 (jn f)) (jn f)
    let d : ℕ → ℝ := fun i => if h : i < 85 then c ⟨i,h⟩ else 0
    have dc : ∀ i : Fin 85, d i = c i := by simp [d]
    have g := goer s (85*s) 85 (fun i _ => by unfold so; omega) d (U c) (by simp only [sum_range,dc,U,Fintype.linearCombination_apply]) f
    --> g : ((fm s) (f - U c)) (f - U c) + 2 * ∑ i ∈ range 85, d i * (l2 (vec (Qc (85 * s + i)))) (jn f) - QF 85 (fun i j => GG (85 * s + i) (85 * s + j)) d ≤ ((fm s) f) f + ds s * (l2 (jn f)) (jn f)
    have p : 0 ≤ -QF 85 (fun i j => GG (85*s+i) (85*s+j)) d-QF 85 ke d := by simpa only [QF,mul_sub,sub_mul,mul_neg,neg_mul,sum_sub_distrib,sum_neg_distrib] using F16 s h d
    have q : ∀ i : Fin 85, Qc (85*s+i) = Yc (85*s+i) := fun i => funext fun a => if_pos (by omega)
    simp only [QFk,sum_range,dc,q] at p g
    --> p : 0 ≤ -QF 85 (fun i j => GG (85 * s + i) (85 * s + j)) d - ∑ x, c x ^ 2
    --> g : ((fm s) (f - U c)) (f - U c) + 2 * ∑ x, c x * (l2 (vec (Yc (85 * s + ↑x)))) (jn f) - … ≤ …
    rw [sum_add_distrib,← mul_sum]; /-> ⊢ 2 * ∑ i, c i * (l2 (vec (Yc (85 * s + ↑i)))) (jn f) + ∑ x, c x ^ 2 ≤ ((fm s) f) f + ds s * (l2 (jn f)) (jn f) -/ linarith [hL (f-U c) (by simp [e])]
  obtain ⟨c,e⟩ := (LinearMap.injective_iff_surjective_of_finrank_eq_finrank (f := L ∘ₗ U) (by simp only [Module.finrank_fintype_fun_eq_card,Fintype.card_coe,Fintype.card_fin]; decide +kernel)).1 ((injective_iff_map_eq_zero _).2 fun c z => by
    --> c : Fin 85 → ℝ;  z : (L ∘ₗ U) c = 0  ⊢ c = 0
    have := key c 0 (by simpa using z); simp at this
    --> this : ∑ x, c x ^ 2 ≤ 0
    ext i; simpa using (single_le_sum (fun i _ => sq_nonneg (c i)) (mem_univ i)).trans this) (L f)
  --> c : Fin 85 → ℝ;  e : (L ∘ₗ U) c = L f
  grw [← key c f e,sum_range,← sum_add_distrib]; /-> ⊢ 0 ≤ ∑ x, (2 * (c x * (l2 (vec (Yc (85 * s + ↑x)))) (jn f)) + c x ^ 2 + (l2 (vec (Yc (85 * s + ↑x)))) (jn f) ^ 2) -/ exact sum_nonneg fun i _ => by nlinarith [sq_nonneg (c i+l2 (vec (Yc (85*s+i))) (jn f))]
lemma base (f : H1) : 0 ≤ fm 2 f f+∑ i ∈ range 170, l2 (vec (Yc i)) (jn f)^2 := by
  have a := lehm (s := 0) (by omega) f; have b := lehm (s := 1) (by omega) f
  --> a : 0 ≤ ((fm 0) f) f + ds 0 * (l2 (jn f)) (jn f) + ∑ i ∈ range 85, (l2 (vec (Yc (85 * 0 + i)))) (jn f) ^ 2
  --> b : 0 ≤ ((fm 1) f) f + ds 1 * (l2 (jn f)) (jn f) + ∑ i ∈ range 85, (l2 (vec (Yc (85 * 1 + i)))) (jn f) ^ 2
  have := (((VVi 0 f).hi.add (VVi 1 f).hi).add ((l2h (jn f) (jn f)).mul (1/32))).le (VVi 2 f).hi (by
    --> ⊢ ∀ᵐ (x : Space), VV 0 x * (↑f x * ↑f x) + VV 1 x * (↑f x * ↑f x) + 1 / 32 * (↑(jn f) x * ↑(jn f) x) ≤ VV 2 x * (↑f x * ↑f x)
    filter_upwards [aer cA,aer cB] with x p q
    --> x : Space;  p : 0 < ‖x - cA‖;  q : 0 < ‖x - cB‖
    simp only [VVe,Nat.reduceEqDiff,if_true,if_false,Gs0,show (jn f).1 = f.1 from rfl]
    --> ⊢ (-4 * Gs nv pa (fun k => lc k) ‖x - cA‖ + -2 * 0) * (↑f x * ↑f x) + (-4 * 0 + -2 * Gs nv pa (fun k => lc k) ‖x - cB‖) * (↑f x * ↑f x) + 1 / 32 * (↑f x * ↑f x) ≤ (-4 * Gs nv pa (fun k => pd k) ‖x - cA‖ + -2 * Gs nv pa (fun k => pd k) ‖x - cB‖) * (↑f x * ↑f x)
    nlinarith [(rad1 p).2,(rad1 q).2,mul_self_nonneg (f.1 x)])
  --> this : ((∫ (x : Space), VV 0 x * (↑f x * ↑f x)) + ∫ (x : Space), VV 1 x * (↑f x * ↑f x)) + 1 / 32 * (l2 (jn f)) (jn f) ≤ ∫ (x : Space), VV 2 x * (↑f x * ↑f x)
  rw [sum_range_add _ 85 85]; simp only [fm_ap,ts,ds,Nat.reduceEqDiff,if_true,if_false,mul_zero,zero_add,mul_one] at a b ⊢; linarith
lemma QFc {n A B c} (h : ∀ i < n, ∀ j < n, A i j = B i j) : QF n A c = QF n B c := sumr fun i a => sumr fun j b => by rw [h i a j b]
lemma QFs (n A B c) : QF n (fun i j => A i j-B i j) c = QF n A c-QF n B c := by simp only [QF,mul_sub,sub_mul,sum_sub_distrib]
lemma QFa (n A B c) : QF n (fun i j => A i j+B i j) c = QF n A c+QF n B c := by simp only [QF,mul_add,add_mul,sum_add_distrib]
lemma QFd (n A c) (t : ℝ) : QF n (fun i j => A i j/t) c = QF n A c/t := by simp only [QF,sum_div]; sc; /-> x✝² : x✝³ ∈ range n;  x✝ : x✝¹ ∈ range n  ⊢ c x✝³ * (A x✝³ x✝¹ / t) * c x✝¹ = c x✝³ * A x✝³ x✝¹ * c x✝¹ / t -/ ring
lemma QFt (n) (A : ℕ → ℕ → ℝ) (c) : QF n (fun i j => A j i) c = QF n A c := by unfold QF; rw [sum_comm]; sc; /-> x✝² : x✝³ ∈ range n;  x✝ : x✝¹ ∈ range n  ⊢ c x✝¹ * (fun i j => A j i) x✝¹ x✝³ * c x✝³ = c x✝³ * A x✝³ x✝¹ * c x✝¹ -/ ring
lemma invl {n} {G N : ℕ → ℕ → ℝ} (a : ∀ c, 0 ≤ QF n (fun i j => G i j-ke i j/10000000000000) c)
    (b : ∀ c, 0 ≤ QF n (fun i j => G i j-∑ k ∈ range n, G k i*∑ l ∈ range n, N k l*G l j) c) (y) : ∃ c, QF n N y ≤ 2*∑ i ∈ range n, c i*y i-QF n G c := by
  let m : (ℕ → ℕ → ℝ) → Matrix (Fin n) (Fin n) ℝ := fun A => .of fun i j => A i j
  have q : ∀ A c, QF n A c = (fun i : Fin n => c i) ⬝ᵥ (m A).mulVec fun i => c i := fun A c => by simp [QF,sum_range,dotProduct,Matrix.mulVec,m,mul_sum,mul_assoc]
  have x : ∀ c : Fin n → ℝ, ∃ d : ℕ → ℝ, (fun i : Fin n => d i) = c := fun c => ⟨fun i => if h : i < n then c ⟨i,h⟩ else 0,by simp⟩
  obtain ⟨c,e⟩ := LinearMap.surjective_of_injective (f := (m G).mulVecLin) ((injective_iff_map_eq_zero _).2 fun c z => by
    --> c : Fin n → ℝ;  z : (m G).mulVecLin c = 0  ⊢ c = 0
    obtain ⟨d,rfl⟩ := x c
    --> d : ℕ → ℝ;  z : ((m G).mulVecLin fun i => d ↑i) = 0  ⊢ (fun i => d ↑i) = 0
    have := a d; rw [Matrix.mulVecLin_apply] at z; rw [QFs,QFd,QFk,q,z,dotProduct_zero] at this
    --> z : ((m G).mulVec fun i => d ↑i) = 0;  this : 0 ≤ 0 - (∑ i ∈ range n, d i ^ 2) / 10000000000000
    ext i; simpa using (single_le_sum (fun i _ => sq_nonneg (d i)) (mem_range.2 i.2)).trans (show _ ≤ (0:ℝ) by linarith)) fun i => y i
  --> c : Fin n → ℝ;  e : (m G).mulVecLin c = fun i => y ↑i
  obtain ⟨d,rfl⟩ := x c
  --> d : ℕ → ℝ;  e : ((m G).mulVecLin fun i => d ↑i) = fun i => y ↑i
  rw [Matrix.mulVecLin_apply] at e
  --> e : ((m G).mulVec fun i => d ↑i) = fun i => y ↑i
  have := b d
  --> this : 0 ≤ QF n (fun i j => G i j - ∑ k ∈ range n, G k i * ∑ l ∈ range n, N k l * G l j) d
  rw [QFs,q,q,show m (fun i j => ∑ k ∈ range n, G k i*∑ l ∈ range n, N k l*G l j) = (m G).transpose*(m N*m G) by ext; /-> i✝ j✝ : Fin n  ⊢ m (fun i j => …) i✝ j✝ = ((m G).transpose * (m N * m G)) i✝ j✝ -/ simp [m,Matrix.mul_apply,sum_range],
    ← Matrix.mulVec_mulVec,← Matrix.mulVec_mulVec,Matrix.dotProduct_mulVec _ (m G).transpose,Matrix.vecMul_transpose,e] at this
  --> this : 0 ≤ ((fun i => d ↑i) ⬝ᵥ fun i => y ↑i) - (fun i => y ↑i) ⬝ᵥ (m N).mulVec fun i => y ↑i
  refine ⟨d,?_⟩; rw [q,q,e,sum_range]; simp only [dotProduct] at this ⊢; /-> this : 0 ≤ ∑ x, d ↑x * y ↑x - ∑ x, y ↑x * (m N).mulVec (fun i => y ↑i) x  ⊢ ∑ x, y ↑x * (m N).mulVec (fun i => y ↑i) x ≤ 2 * ∑ i, d ↑i * y ↑i - ∑ i, d ↑i * y ↑i -/ linarith
def N2 (i j : ℕ) : ℝ := if i < MM ∧ j < MM then x1 i j else ke i j
lemma QF_split (n m A c) (h : ∀ i < n, ∀ j, A i (n+j) = 0 ∧ A (n+j) i = 0) : QF (n+m) A c = QF n A c+QF m (fun i j => A (n+i) (n+j)) fun i => c (n+i) := by
  simp only [QF,sum_range_add]; /-> ⊢ ∑ x ∈ range n, (∑ j ∈ range n, c x * A x j * c j + ∑ x_1 ∈ range m, c x * A x (n + x_1) * c (n + x_1)) + ∑ x ∈ range m, (∑ j ∈ range n, c (n + x) * A (n + x) j * c j + ∑ x_1 ∈ range m, c (n + x) * A (n + x) (n + x_1) * c (n + x_1)) = ∑ i ∈ range n, ∑ j ∈ range n, c i * A i j * c j + ∑ x ∈ range m, ∑ x_1 ∈ range m, c (n + x) * A (n + x) (n + x_1) * c (n + x_1) -/ simp [sum_range,h]
lemma one1 (f : H1) : QF (MM+nj) N2 (fun i => l2 (vec (Yc (170+i))) (jn f)) ≤ fm 2 f f+1/16*l2 (jn f) (jn f) := by
  obtain ⟨c,h⟩ := invl (G := G1) (N := N1) F17 F18 fun i => l2 (vec (Yc i)) (jn f)
  --> c : ℕ → ℝ
  --> h : (QF nY N1 fun i => (l2 (vec (Yc i))) (jn f)) ≤ 2 * ∑ i ∈ range nY, c i * (l2 (vec (Yc i))) (jn f) - QF nY G1 c
  obtain ⟨U,hU⟩ : ∃ U, U = ∑ i ∈ range nY, c i • uu (170+i) := ⟨_,rfl⟩
  have g := goer 2 170 nY (fun i _ => by unfold so; omega) c U hU f
  --> g : ((fm 2) (f - U)) (f - U) + 2 * ∑ i ∈ range nY, c i * (l2 (vec (Qc (170 + i)))) (jn f) - QF nY (fun i j => GG (170 + i) (170 + j)) c ≤ ((fm 2) f) f + ds 2 * (l2 (jn f)) (jn f)
  have b := base (f-U)
  --> b : 0 ≤ ((fm 2) (f - U)) (f - U) + ∑ i ∈ range 170, (l2 (vec (Yc i))) (jn (f - U)) ^ 2
  have fu : ∀ k < 170, ∀ i, FU k i = l2 (vec (Yc k)) (jn (uu (170+i))) := fun k l i => by
    --> k : ℕ;  l : k < 170;  i : ℕ  ⊢ FU k i = (l2 (vec (Yc k))) (jn (uu (170 + i)))
    rw [juu,l2s,show Yc k = Yd k from funext fun a => if_neg (by omega)]; simp only [FU,SF,skip0]
    --> ⊢ ∑ x ∈ range nb, Ud (170 + i) x * ∑ x_1 ∈ range nb, Yd k x_1 * SS x_1 x = (l2 (vec (Ud (170 + i)))) (vec (Yd k))
    exact bsumr l2 fun a x b y => by rw [SS_eq y x,l2s]
  have e : ∑ i ∈ range nY, c i*l2 (vec (Qc (170+i))) (jn f) = ∑ i ∈ range nY, c i*l2 (vec (Yc i)) (jn f)-∑ k ∈ range 170, l2 (vec (Yc k)) (jn U)*l2 (vec (Yc k)) (jn f) := by
    have : ∀ i, vec (Qc (170+i)) = vec (Yc i)-∑ k ∈ range 170, FU k i • vec (Yc k) := fun i => by
      --> i : ℕ  ⊢ vec (Qc (170 + i)) = vec (Yc i) - ∑ k ∈ range 170, FU k i • vec (Yc k)
      simp only [vec,Qc,show ¬170+i < 170 by omega,if_false,Nat.add_sub_cancel_left,smul_sum,smul_smul]; rw [sum_comm,← sum_sub_distrib]; /-> ⊢ ∑ x ∈ range nb, (Yc i x - ∑ x_1 ∈ range 170, FU x_1 i * Yc x_1 x) • Dp 3 x = ∑ x ∈ range nb, (Yc i x • Dp 3 x - ∑ x_1 ∈ range 170, (FU x_1 i * Yc x_1 x) • Dp 3 x) -/ exact sumr fun a _ => (sub_smul _ _ (Dp 3 a)).trans (congrArg _ (sum_smul (x := Dp 3 a)))
    simp only [this,hU]; bil; simp only [mul_sub,sum_sub_distrib,mul_sum,sum_mul]; rw [sum_comm]
    --> ⊢ ∑ x ∈ range nY, c x * (l2 (vec (Yc x))) (jn f) - ∑ y ∈ range 170, ∑ x ∈ range nY, c x * (FU y x * (l2 (vec (Yc y))) (jn f)) = … - ∑ x ∈ range 170, ∑ i ∈ range nY, c i * (l2 (vec (Yc x))) (jn (uu (170 + i))) * (l2 (vec (Yc x))) (jn f)
    exact congrArg _ (sumr fun k l => sumr fun i _ => by rw [fu k l]; /-> k : ℕ;  l : k < 170;  i : ℕ;  x✝ : i < nY  ⊢ c i * ((l2 (vec (Yc k))) (jn (uu (170 + i))) * (l2 (vec (Yc k))) (jn f)) = c i * (l2 (vec (Yc k))) (jn (uu (170 + i))) * (l2 (vec (Yc k))) (jn f) -/ ring)
  have g0 : QF nY G0 c ≤ QF nY G1 c := by
    unfold G1; rw [QFa,QFd,QFd,QFa,QFt nY G0,QFk]; have : 0 ≤ ∑ i ∈ range nY, c i^2 := by positivity
    --> ⊢ QF nY G0 c ≤ (QF nY G0 c + QF nY G0 c) / 2 + (∑ i ∈ range nY, c i ^ 2) / 1000000000000
    linarith
  have g1 : QF nY G0 c = QF nY (fun i j => GG (170+i) (170+j)) c+∑ k ∈ range 170, l2 (vec (Yc k)) (jn U)^2 := by
    unfold G0; rw [QFa]; congr 1
    --> ⊢ QF nY (fun i j => ∑ k ∈ range 170, FU k i * FU k j) c = ∑ k ∈ range 170, (l2 (vec (Yc k))) (jn U) ^ 2
    simp only [QF,mul_sum,sum_mul,sum_comm (t := range 170)]; refine sumr fun k l => ?_
    --> k : ℕ;  l : k < 170
    --> ⊢ ∑ x ∈ range nY, ∑ x_1 ∈ range nY, c x * (FU k x * FU k x_1) * c x_1 = (l2 (vec (Yc k))) (jn U) ^ 2
    rw [hU]; bil; rw [sq,sum_mul_sum]; sc; simp only [fu k l]; /-> x✝² : x✝³ ∈ range nY;  x✝ : x✝¹ ∈ range nY  ⊢ c x✝³ * ((l2 (vec (Yc k))) (jn (uu (170 + x✝³))) * (l2 (vec (Yc k))) (jn (uu (170 + x✝¹)))) * c x✝¹ = c x✝³ * (l2 (vec (Yc k))) (jn (uu (170 + x✝³))) * (c x✝¹ * (l2 (vec (Yc k))) (jn (uu (170 + x✝¹)))) -/ ring
  have n : ∀ y, QF nY N1 y = ∑ i ∈ range 170, y i^2+QF (MM+nj) N2 fun i => y (170+i) := fun y => by
    --> y : ℕ → ℝ  ⊢ QF nY N1 y = ∑ i ∈ range 170, y i ^ 2 + QF (MM + nj) N2 fun i => y (170 + i)
    rw [nY,add_assoc,QF_split _ _ _ _ fun i _ j => by unfold N1 ke; constructor <;> rw [if_neg (by omega),if_neg (by omega),Nat.cast_zero],← QFk]
    --> ⊢ (QF 170 N1 y + QF (MM + nj) (fun i j => N1 (170 + i) (170 + j)) fun i => y (170 + i)) = QF 170 ke y + …
    exact congrArg₂ _ (QFc fun i _ j _ => if_neg (by omega)) (QFc fun i _ j _ => by simp [N1,N2,ke])
  rw [n] at h; simp only [ds,Nat.reduceEqDiff,if_false] at g
  --> h : (∑ i ∈ range 170, (l2 (vec (Yc i))) (jn f) ^ 2 + QF (MM + nj) N2 fun i => (l2 (vec (Yc (170 + i)))) (jn f)) ≤ …
  --> g : … ≤ ((fm 2) f) f + 1 / 16 * (l2 (jn f)) (jn f)
  simp only [map_sub jn,map_sub (l2 _),sub_sq,sum_add_distrib,sum_sub_distrib,mul_assoc,← mul_sum,mul_comm (l2 _ (jn f)) (l2 _ (jn U))] at b
  --> b : 0 ≤ ((fm 2) (f - U)) (f - U) + (∑ x ∈ range 170, (l2 (vec (Yc x))) (jn f) ^ 2 - 2 * ∑ i ∈ range 170, (l2 (vec (Yc i))) (jn U) * (l2 (vec (Yc i))) (jn f) + ∑ x ∈ range 170, (l2 (vec (Yc x))) (jn U) ^ 2)
  linarith
def v1 (x : Space) : ℝ := 4*Gs nv pa pw ‖x-cA‖+2*Gs nv pa pw ‖x-cB‖+kap-4*(1/‖x-cA‖)-2*(1/‖x-cB‖)
lemma v1g {E} [NormedAddCommGroup E] {L : E → Space} (h : Continuous L) : Gr fun x => 4*Gs nv pa pw ‖L x-cA‖+2*Gs nv pa pw ‖L x-cB‖+kap :=
  (((Gr.const _).mul (Gs_gr pa1 _ (by fun_prop))).add ((Gr.const _).mul (Gs_gr pa1 _ (by fun_prop)))).add (.const _)
lemma one2 (f : H1) : fm 2 f f+1/16*l2 (jn f) (jn f) ≤ E1 v1 f := by
  have d := f.2.2.1.mul f.2.2.1.gr
  --> d : Dk fun x => ↑f x * ↑f x
  have i : Integrable fun x => v1 x*(f.1 x*f.1 x) := ((((d.mul (v1g continuous_id')).int.hi.sub ((d.cou cA).hi.mul 4)).sub ((d.cou cB).hi.mul 2)).of (fun x => by unfold v1; ring) rfl).1
  have t := fun c => (tietz ⟨0.0000041,by norm_num⟩ 0 c).choose_spec f (funext fun p => by have := p.2; /-> c : Space;  p : ↥(Ix 0);  this : ↑p ∈ Ix 0  ⊢ ⋯.choose f p = 0 p -/ simp [Ix] at this)
  --> t : ∀ (c : Space), ∃ v, HI (fun x => 1 / (‖x - c‖ * (‖x - c‖ + ↑⟨41e-7, ⋯⟩) ^ 2) * (↑f x * ↑f x)) v ∧ ↑⟨41e-7, ⋯⟩ * (↑0 + 1) * (↑0 + 2) * v ≤ ∑ k, ∫ (x : Space), pD (ax k) (↑f) x * pD (ax k) (↑f) x
  obtain ⟨u,a,b⟩ := t cA; obtain ⟨v,c,e⟩ := t cB
  --> u : ℝ;  a : HI (fun x => 1 / (‖x - cA‖ * (‖x - cA‖ + ↑⟨41e-7, ⋯⟩) ^ 2) * (↑f x * ↑f x)) u
  --> b : ↑⟨41e-7, ⋯⟩ * (↑0 + 1) * (↑0 + 2) * u ≤ ∑ k, ∫ (x : Space), pD (ax k) (↑f) x * pD (ax k) (↑f) x
  --> v : ℝ;  c : HI (fun x => 1 / (‖x - cB‖ * (‖x - cB‖ + ↑⟨41e-7, ⋯⟩) ^ 2) * (↑f x * ↑f x)) v
  --> e : ↑⟨41e-7, ⋯⟩ * (↑0 + 1) * (↑0 + 2) * v ≤ ∑ k, ∫ (x : Space), pD (ax k) (↑f) x * pD (ax k) (↑f) x
  have := ((VVi 2 f).hi.add ((l2h (jn f) (jn f)).mul (1/16))).le ((i.hi.add (a.mul (4*0.0000041^2))).add (c.mul (2*0.0000041^2))) (by
    --> ⊢ ∀ᵐ (x : Space), VV 2 x * (↑f x * ↑f x) + 1 / 16 * (↑(jn f) x * ↑(jn f) x) ≤ v1 x * (↑f x * ↑f x) + 4 * 41e-7 ^ 2 * (1 / (‖x - cA‖ * (‖x - cA‖ + ↑⟨41e-7, ⋯⟩) ^ 2) * (↑f x * ↑f x)) + 2 * 41e-7 ^ 2 * (1 / (‖x - cB‖ * (‖x - cB‖ + ↑⟨41e-7, ⋯⟩) ^ 2) * (↑f x * ↑f x))
    filter_upwards [aer cA,aer cB] with x p q
    --> x : Space;  p : 0 < ‖x - cA‖;  q : 0 < ‖x - cB‖
    --> ⊢ … ≤ v1 x * (↑f x * ↑f x) + 4 * 41e-7 ^ 2 * (1 / (‖x - cA‖ * (‖x - cA‖ + 41e-7) ^ 2) * (↑f x * ↑f x)) + 2 * 41e-7 ^ 2 * (1 / (‖x - cB‖ * (‖x - cB‖ + 41e-7) ^ 2) * (↑f x * ↑f x))
    simp only [VVe,Nat.reduceEqDiff,if_false,show (jn f).1 = f.1 from rfl,v1]
    --> ⊢ (-4 * Gs nv pa (fun k => pd k) ‖x - cA‖ + -2 * Gs nv pa (fun k => pd k) ‖x - cB‖) * (↑f x * ↑f x) + 1 / 16 * (↑f x * ↑f x) ≤ (4 * Gs nv pa pw ‖x - cA‖ + 2 * Gs nv pa pw ‖x - cB‖ + kap - 4 * (1 / ‖x - cA‖) - 2 * (1 / ‖x - cB‖)) * (↑f x * ↑f x) + … + …
    linarith [mul_le_mul_of_nonneg_right (rad0 p) (mul_self_nonneg (f.1 x)),mul_le_mul_of_nonneg_right (rad0 q) (mul_self_nonneg (f.1 x))])
  --> this : (∫ (x : Space), VV 2 x * (↑f x * ↑f x)) + 1 / 16 * (l2 (jn f)) (jn f) ≤ (∫ (x : Space), v1 x * (↑f x * ↑f x)) + 4 * 41e-7 ^ 2 * u + 2 * 41e-7 ^ 2 * v
  rw [E1,(((HI.sum univ fun k _ => l2h (dn k f) (dn k f)).mul (1/2)).add i.hi).2,fm_ap]
  --> ⊢ (ts 2 / 2 * ∑ k, (l2 ((dn k) f)) ((dn k) f) + ∫ (x : Space), VV 2 x * (↑f x * ↑f x)) + 1 / 16 * (l2 (jn f)) (jn f) ≤ 1 / 2 * ∑ i, (l2 ((dn i) f)) ((dn i) f) + ∫ (x : Space), v1 x * (↑f x * ↑f x)
  simp only [dnl,ts,tk,Nat.reduceEqDiff,if_false,Nat.cast_zero] at b e ⊢
  --> b : 41e-7 * (0 + 1) * (0 + 2) * u ≤ ∑ x, (l2 ((dn x) f)) ((dn x) f)
  --> e : 41e-7 * (0 + 1) * (0 + 2) * v ≤ ∑ x, (l2 ((dn x) f)) ((dn x) f)
  --> ⊢ (32767 / 32768 / 2 * ∑ k, (l2 ((dn k) f)) ((dn k) f) + …) + 1 / 16 * (l2 (jn f)) (jn f) ≤ 1 / 2 * ∑ k, (l2 ((dn k) f)) ((dn k) f) + ∫ (x : Space), v1 x * (↑f x * ↑f x)
  linarith [sum_nonneg fun k (_ : k ∈ univ) => l2p (dn k f)]
end
section
open Numerics
variable [Fact Facts]
lemma PE : nP ≤ ne := F10.2.2.2
lemma EB : ne ≤ nb := F10.2.2.1
lemma PB : nP ≤ nb := PE.trans EB
def ao (k : ℕ) : D1 := ∑ t ∈ range (al k), ac k t • Dp 3 (ai k t)
def po (p : ℕ) : D1 := ∑ k ∈ range MM, CO p k • ao k
lemma po_vec {p} (h : p < MM) : vec (Yc (170+p)) = po p := by
  simp only [vec,Yc,if_pos (show 170 ≤ 170+p ∧ 170+p < 170+MM by omega),Nat.add_sub_cancel_left,sum_smul,mul_smul]
  --> ⊢ ∑ x ∈ range nb, ∑ x_1 ∈ range MM, CO p x_1 • ∑ i ∈ range (al x_1), (if ai x_1 i = x then ac x_1 i else 0) • Dp 3 x = po p
  rw [sum_comm]; refine sumr fun k a => ?_
  --> k : ℕ;  a : k < MM
  --> ⊢ ∑ x ∈ range nb, CO p k • ∑ i ∈ range (al k), (if ai k i = x then ac k i else 0) • Dp 3 x = CO p k • ao k
  rw [← smul_sum,sum_comm]; refine congrArg _ (sumr fun t b => ?_)
  --> t : ℕ;  b : t < al k
  --> ⊢ ∑ x ∈ range nb, (if ai k t = x then ac k t else 0) • Dp 3 x = ac k t • Dp 3 (ai k t)
  simp only [ite_smul,zero_smul,sum_ite_eq,mem_range,(F11 k a t b).trans_le PB,if_true]
lemma po_on {p q} (hp : p < MM) (hq : q < MM) : l2 (po p) (po q) = kd p q := by
  obtain ⟨o,ho⟩ : ∃ o : ℕ → D1, ∀ p, o p = ∑ k ∈ range MM, OO p k • ao k := ⟨_,fun _ => rfl⟩
  obtain ⟨c,hc⟩ : ∃ o : ℕ → D1, ∀ p, o p = ∑ k ∈ range MM, Cm p k • ao k := ⟨_,fun _ => rfl⟩
  have a : ∀ p q, ∑ l ∈ range MM, OO q l*SC l p = l2 (o q) (c p) := fun p q => by
    --> hp : p✝ < MM;  hq : q✝ < MM  ⊢ ∑ l ∈ range MM, OO q l * SC l p = (l2 (o q)) (c p)
    rw [ho,hc]; /-> ⊢ ∑ l ∈ range MM, OO q l * SC l p = (l2 (∑ k ∈ range MM, OO q k • ao k)) (∑ k ∈ range MM, Cm p k • ao k) -/ exact bsumr l2 fun k a l b => bsumr l2 fun t x u y => SS_eq ((F11 k a t x).trans_le PB) ((F11 l b u y).trans_le PB)
  have r : ∀ p, o p = c p-∑ q ∈ range p, (l2 (o q) (c p)/l2 (o q) (c q)) • o q := fun p => by
    --> hp : p✝ < MM  ⊢ o p = c p - ∑ q ∈ range p, ((l2 (o q)) (c p) / (l2 (o q)) (c q)) • o q
    simp only [← a]; simp only [ho,hc,smul_sum,smul_smul]; rw [sum_comm,← sum_sub_distrib]; refine sumr fun k _ => ?_
    --> k : ℕ;  x✝ : k < MM
    --> ⊢ OO p k • ao k = Cm p k • ao k - ∑ x ∈ range p, (((∑ l ∈ range MM, OO x l * SC l p) / ∑ l ∈ range MM, OO x l * SC l x) * OO x k) • ao k
    rw [← sum_smul,OO]; /-> ⊢ (Cm p k - ∑ q ∈ range p, ((∑ l ∈ range MM, OO q l * SC l p) / ∑ l ∈ range MM, OO q l * SC l q) * OO q k) • ao k = Cm p k • ao k - (∑ i ∈ range p, ((∑ l ∈ range MM, OO i l * SC l p) / ∑ l ∈ range MM, OO i l * SC l i) * OO i k) • ao k -/ exact sub_smul _ _ (ao k)
  have k : ∀ p < MM, (∀ q < p, l2 (o q) (o p) = 0) ∧ l2 (o p) (o p) = l2 (o p) (c p) := fun p => by
    --> hp : p✝ < MM  ⊢ p < MM → (∀ q < p, (l2 (o q)) (o p) = 0) ∧ (l2 (o p)) (o p) = (l2 (o p)) (c p)
    induction p using Nat.strong_induction_on with | _ p ih => ?_
    --> ih : ∀ m < p, m < MM → (∀ q < m, (l2 (o q)) (o m) = 0) ∧ (l2 (o m)) (o m) = (l2 (o m)) (c m)
    intro h
    --> h : p < MM
    have z : ∀ q < p, l2 (o q) (o p) = 0 := fun q l => by
      --> hq : q✝ < MM;  l : q < p  ⊢ (l2 (o q)) (o p) = 0
      rw [r p]; bil; rw [sum_eq_single_of_mem q (mem_range.2 l),(ih q l (by omega)).2,div_mul_cancel₀ _ (a q q ▸ (F12 q (by omega)).ne'),sub_self]
      --> ⊢ ∀ b ∈ range p, b ≠ q → (l2 (o b)) (c p) / (l2 (o b)) (c b) * (l2 (o q)) (o b) = 0
      intro j m n; rw [mem_range] at m; rcases n.lt_or_gt with n|n
      --> j : ℕ;  m : j < p;  n✝ : j ≠ q;  n : j < q
      --> ⊢ (l2 (o j)) (c p) / (l2 (o j)) (c j) * (l2 (o q)) (o j) = 0
      · rw [l2s (o q),(ih q l (by omega)).1 j n,mul_zero]
      --> j : ℕ;  m : j < p;  n✝ : j ≠ q;  n : q < j
      --> ⊢ (l2 (o j)) (c p) / (l2 (o j)) (c j) * (l2 (o q)) (o j) = 0
      · rw [(ih j m (by omega)).1 q n,mul_zero]
    refine ⟨z,(congrArg _ (r p)).trans ?_⟩
    --> ⊢ (l2 (o p)) (c p - ∑ q ∈ range p, ((l2 (o q)) (c p) / (l2 (o q)) (c q)) • o q) = (l2 (o p)) (c p)
    bil; /-> ⊢ (l2 (o p)) (c p) - ∑ x ∈ range p, (l2 (o x)) (c p) / (l2 (o x)) (c x) * (l2 (o p)) (o x) = (l2 (o p)) (c p) -/ rw [sum_eq_zero fun q m => by rw [l2s (o p),z q (mem_range.1 m),mul_zero],sub_zero]
  simp only [po,CO,mul_smul,← smul_sum,← ho]; bil
  --> ⊢ 1 / √(ON q) * (1 / √(ON p) * (l2 (o p)) (o q)) = kd p q
  rcases lt_trichotomy p q with l|rfl|l
  --> l : p < q
  · simp [(k q hq).1 p l,kd,l.ne]
  --> hq : p < MM  ⊢ 1 / √(ON p) * (1 / √(ON p) * (l2 (o p)) (o p)) = kd p p
  · have := F12 p hp; rw [(k p hp).2,← a,← ON,kd,if_pos rfl]; field_simp; /-> this : 0 < ON p  ⊢ ON p = √(ON p) ^ 2 -/ rw [sq_sqrt this.le]
  --> l : q < p
  · simp [l2s (o p),(k p hp).1 q l,kd,l.ne']
lemma ug : Gr fun x : Space × Space => Gs nk ka kc ‖x.1-x.2‖ := Gs_gr F5.2.2.2 _ (by fun_prop)
def UU := wC _ ug
lemma UUh (f g : D2) : HI (fun x : Space × Space => Gs nk ka kc ‖x.1-x.2‖*(f.1 x*g.1 x)) (UU f g) := (((dk g).mul (dk f).gr).mul ug).int.hi
lemma UUs (f g) : UU f g = UU g f := (UUh g f).eq fun _ => by ring
def U4 (a b c d : D1) : ℝ := UU (tp a b) (tp c d)
lemma U4a (a b c d) : U4 a b c d = U4 c b a d := (UUh _ _).eq fun _ => by simp only [tp_ap]; /-> ⊢ Gs nk ka kc ‖x✝.1 - x✝.2‖ * (↑a x✝.1 * ↑b x✝.2 * (↑c x✝.1 * ↑d x✝.2)) = Gs nk ka kc ‖x✝.1 - x✝.2‖ * (↑c x✝.1 * ↑b x✝.2 * (↑a x✝.1 * ↑d x✝.2)) -/ ring
lemma U4b (a b c d) : U4 a b c d = U4 a d c b := (UUh _ _).eq fun _ => by simp only [tp_ap]; /-> ⊢ Gs nk ka kc ‖x✝.1 - x✝.2‖ * (↑a x✝.1 * ↑b x✝.2 * (↑c x✝.1 * ↑d x✝.2)) = Gs nk ka kc ‖x✝.1 - x✝.2‖ * (↑a x✝.1 * ↑d x✝.2 * (↑c x✝.1 * ↑b x✝.2)) -/ ring
lemma U4c (a b c d) : U4 a b c d = U4 b a d c := (integral_prod_swap (μ := volume) (ν := volume) _).symm.trans ((UUh _ _).eq fun x => by simp only [tp_ap,Prod.swap,norm_sub_rev x.1]; /-> ⊢ Gs nk ka kc ‖x.2 - x.1‖ * (↑a x.2 * ↑b x.1 * (↑c x.2 * ↑d x.1)) = Gs nk ka kc ‖x.2 - x.1‖ * (↑b x.1 * ↑a x.2 * (↑d x.1 * ↑c x.2)) -/ ring)
lemma ER_eq {a b c d} (ha : a < ne) (hb : b < ne) (hc : c < ne) (hd : d < ne) : ER a b c d = U4 (Dp 3 a) (Dp 3 b) (Dp 3 c) (Dp 3 d) := by
  have D := fun {a c} (ha : a < ne) (hc : c < ne) (k : Fin 3) => F20 (b3 a k) (by have := F21 a ha; fin_cases k <;> simp [b3,this]) (b3 c k) (by have := F21 c hc; /-> ha✝ : a✝ < ne;  hc✝ : c✝ < ne;  k : Fin 3;  this : bx c < nfe ∧ bw c < nfe ∧ bz c < nfe ∧ ∀ b < ne, dm (bx c) (bx b) < ndx ∧ dm (bw c) (bw b) < ndx  ⊢ b3 c k < nfe -/ fin_cases k <;> simp [b3,this])
  --> D : ∀ {a c : ℕ}, a < ne → c < ne → ∀ (k : Fin 3), dm (b3 a k) (b3 c k) < nd ∧ da (dm (b3 a k) (b3 c k)) = fa (b3 a k) + fa (b3 c k) ∧ db (dm (b3 a k) (b3 c k)) = fb (b3 a k) + fb (b3 c k) ∧ di (dm (b3 a k) (b3 c k)) = fi (b3 a k) (fp (b3 a k)) + fi (b3 c k) (fp (b3 c k)) ∧ dj (dm (b3 a k) (b3 c k)) = fj (b3 a k) (fp (b3 a k)) + fj (b3 c k) (fp (b3 c k))
  have e : ∀ {a c}, a < ne → c < ne → ∀ x, (Dp 3 a).1 x*(Dp 3 c).1 x = P3 (fun k => dde (dm (b3 a k) (b3 c k))) x := fun ha hc x => by
    --> ha : a✝ < ne;  hc : c✝ < ne;  x : Space
    --> ⊢ ↑(Dp 3 a✝) x * ↑(Dp 3 c✝) x = P3 (fun k => dde (dm (b3 a✝ k) (b3 c✝ k))) x
    simp only [Dp_eq (ha.trans_le EB),Dp_eq (hc.trans_le EB),P3_mul,dd3,Df0,pwf,de_mul,dde,D ha hc]
  have p := fun {a c} (ha : a < ne) (hc : c < ne) k => (F19.1 _ (D ha hc k).1).2.2
  --> p : ∀ {a c : ℕ}, a < ne → c < ne → ∀ (k : Fin 3), 0 < dp (dm (b3 a k) (b3 c k))
  have j : ∀ d e k, 0 < dp d → 0 < dp e → 0 ≤ ka k → JJ d e k = JJ e d k := fun d e k u v w => by
    --> hd : d✝ < ne;  e k : ℕ;  u : 0 < dp d;  v : 0 < dp e;  w : 0 ≤ ka k  ⊢ JJ d e k = JJ e d k
    rw [← JJ_eq u v w,← JJ_eq v u w,integral_integral_swap]
    --> ⊢ ∫ (y : ℝ) (x : ℝ), dde d x * (dde e y * rexp (-ka k * (x - y) ^ 2)) = ∫ (x : ℝ) (y : ℝ), dde e x * (dde d y * rexp (-ka k * (x - y) ^ 2))
    · ic x; ic y; rw [show (y-x)^2 = (x-y)^2 by ring]; /-> x y : ℝ  ⊢ dde d y * (dde e x * rexp (-ka k * (x - y) ^ 2)) = dde e x * (dde d y * rexp (-ka k * (x - y) ^ 2)) -/ ring
    --> ⊢ Integrable (Function.uncurry fun x y => dde d x * (dde e y * rexp (-ka k * (x - y) ^ 2))) (volume.prod volume)
    · haveI : (volume : Measure (ℝ × ℝ)).IsAddHaarMeasure := inferInstanceAs (volume.prod volume).IsAddHaarMeasure
      exact ((((de_dk u _ _).prod (de_dk v _ _)).mul' (.gau w (f := fun x => x.1-x.2) (by fun_prop))).of fun x => (mul_assoc _ _ _).symm).int
  have : ∀ k ∈ range nk, HI (fun x : Space × Space => exp (-ka k*‖x.1-x.2‖^2)*((tp (Dp 3 a) (Dp 3 b)).1 x*(tp (Dp 3 c) (Dp 3 d)).1 x)) (∏ i, JJ (dm (b3 a i) (b3 c i)) (dm (b3 b i) (b3 d i)) k) := fun k m => by
    --> k : ℕ;  m : k ∈ range nk
    --> ⊢ HI (fun x => rexp (-ka k * ‖x.1 - x.2‖ ^ 2) * (↑((tp (Dp 3 a)) (Dp 3 b)) x * ↑((tp (Dp 3 c)) (Dp 3 d)) x)) (∏ i, JJ (dm (b3 a i) (b3 c i)) (dm (b3 b i) (b3 d i)) k)
    have w := F5.2.2.2 k (mem_range.1 m)
    --> w : 0 ≤ ka k
    have i := (((dk (tp (Dp 3 c) (Dp 3 d))).mul (dk (tp (Dp 3 a) (Dp 3 b))).gr).mul (.gau w (f := fun x => ‖x.1-x.2‖) (by fun_prop))).int
    --> i : Integrable (fun x => rexp (-ka k * ‖x.1 - x.2‖ ^ 2) * (↑((tp (Dp 3 a)) (Dp 3 b)) x * ↑((tp (Dp 3 c)) (Dp 3 d)) x)) volume
    refine ⟨i,(integral_prod _ i).trans ?_⟩
    --> ⊢ ∫ (x : Space) (y : Space), rexp (-ka k * ‖(x, y).1 - (x, y).2‖ ^ 2) * (↑((tp (Dp 3 a)) (Dp 3 b)) (x, y) * ↑((tp (Dp 3 c)) (Dp 3 d)) (x, y)) = ∏ i, …
    simp only [← JJ_eq (p ha hc _) (p hb hd _) w]; rw [← P3_int]; ic x; rw [P3,← P3_int]; ic y
    --> x y : Space
    --> ⊢ rexp (-ka k * ‖x - y‖ ^ 2) * … = P3 (fun k_1 y => dde (dm (b3 a k_1) (b3 c k_1)) (cA.ofLp k_1 - x.ofLp k_1) * (dde (dm (b3 b k_1) (b3 d k_1)) y * rexp (-ka k * (cA.ofLp k_1 - x.ofLp k_1 - y) ^ 2))) y
    simp only [tp_ap]; rw [mul_mul_mul_comm,e ha hc,e hb hd,nsq]
    --> ⊢ rexp (-ka k * ((x - y).ofLp 0 ^ 2 + (x - y).ofLp 1 ^ 2 + (x - y).ofLp 2 ^ 2)) * (P3 (fun k => dde (dm (b3 a k) (b3 c k))) x * P3 (fun k => dde (dm (b3 b k) (b3 d k))) y) = …
    simp only [P3,Fin.prod_univ_three,mul_add,exp_add,PiLp.sub_apply,show ∀ a b c : ℝ, (a-b-(a-c))^2 = (b-c)^2 by intros; ring]; ring
  refine .trans ?_ ((HI.sum _ fun k m => (this k m).mul (kc k)).eq fun x => by simp only [Gs,sum_mul,mul_assoc]).symm
  --> ⊢ ER a b c d = ∑ i ∈ range nk, kc i * ∏ i_1, JJ (dm (b3 a i_1) (b3 c i_1)) (dm (b3 b i_1) (b3 d i_1)) i
  simp +contextual only [ER,E6,TZT,if_false,ite_self]; rw [ite_eq_left_iff.2]
  --> ⊢ ∑ k ∈ range nk, TX (dm (bx a) (bx c)) (dm (bx b) (bx d)) k * TX (dm (bw a) (bw c)) (dm (bw b) (bw d)) k * JZ (dA Numerics.hd (eA Numerics.hd (dm (bz a) (bz c)) (dm (bz b) (bz d))) (eB Numerics.hd (dm (bz a) (bz c)) (dm (bz b) (bz d)))) (dB Numerics.hd (eA Numerics.hd (dm (bz a) (bz c)) (dm (bz b) (bz d))) (eB Numerics.hd (dm (bz a) (bz c)) (dm (bz b) (bz d)))) k = …
  · refine sumr fun k m => ?_
    --> k : ℕ;  m : k < nk  ⊢ … = kc k * ∏ i, JJ (dm (b3 a i) (b3 c i)) (dm (b3 b i) (b3 d i)) k
    simp only [JZ,TX,fA,fB,Fin.prod_univ_three]
    --> ⊢ JJ (dm (bx a) (bx c)) (dm (bx b) (bx d)) k * JJ (dm (bw a) (bw c)) (dm (bw b) (bw d)) k * (kc k * JJ (max (dm (bz a) (bz c)) (dm (bz b) (bz d))) (min (dm (bz a) (bz c)) (dm (bz b) (bz d))) k) = kc k * (JJ (dm (b3 a 0) (b3 c 0)) (dm (b3 b 0) (b3 d 0)) k * JJ (dm (b3 a 1) (b3 c 1)) (dm (b3 b 1) (b3 d 1)) k * JJ (dm (b3 a 2) (b3 c 2)) (dm (b3 b 2) (b3 d 2)) k)
    rw [mm (JJ · · k) (i := dm (bz a) (bz c)) (j := dm (bz b) (bz d)) rfl (j _ _ _ (p hb hd 2) (p ha hc 2) (F5.2.2.2 k m))]; simp [b3]; /-> ⊢ … * (kc k * JJ (dm (bz a) (bz c)) (dm (bz b) (bz d)) k) = kc k * (JJ (dm (bx a) (bx c)) (dm (bx b) (bx d)) k * JJ (dm (bw a) (bw c)) (dm (bw b) (bw d)) k * JJ (dm (bz a) (bz c)) (dm (bz b) (bz d)) k) -/ ring
  · refine fun n => (sum_eq_zero fun k m => ?_).symm
    --> n : ¬(xf (dm (bx a) (bx c)) (dm (bx b) (bx d)) = 0 ∧ xf (dm (bw a) (bw c)) (dm (bw b) (bw d)) = 0)
    --> k : ℕ;  m : k ∈ range nk
    --> ⊢ TX (dm (bx a) (bx c)) (dm (bx b) (bx d)) k * TX (dm (bw a) (bw c)) (dm (bw b) (bw d)) k * JZ (dA Numerics.hd (eA Numerics.hd (dm (bz a) (bz c)) (dm (bz b) (bz d))) (eB Numerics.hd (dm (bz a) (bz c)) (dm (bz b) (bz d)))) (dB Numerics.hd (eA Numerics.hd (dm (bz a) (bz c)) (dm (bz b) (bz d))) (eB Numerics.hd (dm (bz a) (bz c)) (dm (bz b) (bz d)))) k = 0
    have A := (F21 a ha).2.2.2 c hc; have B := (F21 b hb).2.2.2 d hd
    --> A : dm (bx a) (bx c) < ndx ∧ dm (bw a) (bw c) < ndx
    --> B : dm (bx b) (bx d) < ndx ∧ dm (bw b) (bw d) < ndx
    rcases not_and_or.1 n with n|n
    --> n : ¬xf (dm (bx a) (bx c)) (dm (bx b) (bx d)) = 0
    · simp [(F19.2 _ A.1 _ B.1).resolve_left n k (mem_range.1 m)]
    --> n : ¬xf (dm (bw a) (bw c)) (dm (bw b) (bw d)) = 0
    · simp [(F19.2 _ A.2 _ B.2).resolve_left n k (mem_range.1 m)]
lemma lin1 (L : D1 → ℝ) (l : IsLinearMap ℝ L) {n} {c A : ℕ → ℝ} {f : ℕ → D1} (h : ∀ i < n, A i = L (f i)) : ∑ i ∈ range n, c i*A i = L (∑ i ∈ range n, c i • f i) := by
  change _ = l.mk' L _; bil; /-> ⊢ ∑ i ∈ range n, c i * A i = ∑ x ∈ range n, c x * (IsLinearMap.mk' L l) (f x) -/ exact sumr fun i m => by rw [h i m]; /-> i : ℕ;  m : i < n  ⊢ c i * L (f i) = c i * (IsLinearMap.mk' L l) (f i) -/ rfl
macro "lin" : tactic => `(tactic| (constructor <;> intros <;> simp only [U4,map_add,map_smul,LinearMap.add_apply,LinearMap.smul_apply]))
lemma T6_eq (p r q s) : T6 p r q s = U4 (po p) (po q) (po r) (po s) := by
  have e : ∀ a < nP, ∀ b < nP, ∀ c < nP, ∀ d < nP, E3f (d3 a c) (d3 b d) = U4 (Dp 3 a) (Dp 3 b) (Dp 3 c) (Dp 3 d) := fun a x b y c z d w => by
    --> a : ℕ;  x : a < nP;  b : ℕ;  y : b < nP;  c : ℕ;  z : c < nP;  d : ℕ;  w : d < nP
    --> ⊢ E3f (d3 a c) (d3 b d) = U4 (Dp 3 a) (Dp 3 b) (Dp 3 c) (Dp 3 d)
    have := PE; rw [← ER_eq] <;> try omega
    --> this : nP ≤ ne  ⊢ E3f (d3 a c) (d3 b d) = ER a b c d
    simp only [E3f,ER,F22 a x c z,F22 b y d w]
  have t1 : ∀ b < nP, ∀ d < nP, ∀ k < MM, ∀ l < MM, T1f (d3 b d) k l = U4 (ao k) (Dp 3 b) (ao l) (Dp 3 d) := fun b y d w k u l v =>
    lin1 (U4 · _ _ _) (by lin) fun t x => lin1 (U4 _ _ · _) (by lin) fun s z => by
      --> b : ℕ;  y : b < nP;  d : ℕ;  w : d < nP;  k : ℕ;  u : k < MM;  l : ℕ;  v : l < MM;  t : ℕ
      --> x : t < al k;  z : s < al l
      --> ⊢ E3 (d3 (ai k t) (ai l s)) (d3 b d) = U4 (Dp 3 (ai k t)) (Dp 3 b) (Dp 3 (ai l s)) (Dp 3 d)
      simp only [E3,E3T,fA,fB]; /-> ⊢ E3f (max (d3 (ai k t) (ai l s)) (d3 b d)) (min (d3 (ai k t) (ai l s)) (d3 b d)) = … -/ exact mm _ (e _ (F11 k u t x) b y _ (F11 l v s z) d w) ((e b y _ (F11 k u t x) d w _ (F11 l v s z)).trans (U4c ..))
  have t2 : ∀ k < MM, ∀ l < MM, ∀ m < MM, ∀ n < MM, T2f k l m n = U4 (ao k) (ao m) (ao l) (ao n) := fun k u l v m y n w =>
    lin1 (U4 _ · _ _) (by lin) fun t x => lin1 (U4 _ _ _ ·) (by lin) fun s z => by
      --> k : ℕ;  u : k < MM;  l : ℕ;  v : l < MM;  m : ℕ;  y : m < MM;  n : ℕ;  w : n < MM;  t : ℕ
      --> x : t < al m;  z : s < al n
      --> ⊢ T1 (d3 (ai m t) (ai n s)) k l = U4 (ao k) (Dp 3 (ai m t)) (ao l) (Dp 3 (ai n s))
      have := t1 _ (F11 m y t x) _ (F11 n w s z)
      --> this : ∀ k < MM, ∀ l < MM, T1f (d3 (ai m t) (ai n s)) k l = U4 (ao k) (Dp 3 (ai m t)) (ao l) (Dp 3 (ai n s))
      simp only [T1,T1T,fA,fB]; /-> ⊢ T1f (d3 (ai m t) (ai n s)) (max k l) (min k l) = U4 (ao k) (Dp 3 (ai m t)) (ao l) (Dp 3 (ai n s)) -/ exact mm _ (this k u l v) ((this l v k u).trans (U4a ..))
  have t3 : ∀ l < MM, ∀ m < MM, ∀ n < MM, T3f p l m n = U4 (po p) (ao m) (ao l) (ao n) := fun l v m y n w =>
    lin1 (U4 · _ _ _) (by lin) fun k u => by simp only [T2,T2T,fA,fB]; /-> l : ℕ;  v : l < MM;  m : ℕ;  y : m < MM;  n : ℕ;  w : n < MM;  k : ℕ;  u : k < MM  ⊢ T2f k l (max m n) (min m n) = U4 (ao k) (ao m) (ao l) (ao n) -/ exact mm _ (t2 k u l v m y n w) ((t2 k u l v n w m y).trans (U4b ..))
  have t4 : ∀ m < MM, ∀ n < MM, T4f p r m n = U4 (po p) (ao m) (po r) (ao n) := fun m y n w =>
    lin1 (U4 _ _ · _) (by lin) fun l v => by simp only [T3,T3T,fA,fB]; /-> m : ℕ;  y : m < MM;  n : ℕ;  w : n < MM;  l : ℕ;  v : l < MM  ⊢ T3f p l (max m n) (min m n) = U4 (po p) (ao m) (ao l) (ao n) -/ exact mm _ (t3 l v m y n w) ((t3 l v n w m y).trans (U4b ..))
  exact lin1 (U4 _ _ _ ·) (by lin) fun n w => lin1 (U4 _ · _ _) (by lin) fun m y => by
    --> n : ℕ;  w : n < MM;  m : ℕ;  y : m < MM  ⊢ T4 p r m n = U4 (po p) (ao m) (po r) (ao n)
    simp only [T4,T4T,fA,fB]; /-> ⊢ T4f p r (max m n) (min m n) = U4 (po p) (ao m) (po r) (ao n) -/ exact mm _ (t4 m y n w) ((t4 n w m y).trans (U4b ..))
lemma sum_sq {V} [AddCommMonoid V] (n : ℕ) (f : ℕ → V) : ∑ I ∈ range (n*n), f I = ∑ p ∈ range n, ∑ q ∈ range n, f (p*n+q) := by
  have : ∀ m, ∑ I ∈ range (m*n), f I = ∑ p ∈ range m, ∑ q ∈ range n, f (p*n+q) := fun m => by
    --> m : ℕ  ⊢ ∑ I ∈ range (m * n), f I = ∑ p ∈ range m, ∑ q ∈ range n, f (p * n + q)
    induction m with
    --> ⊢ ∑ I ∈ range (0 * n), f I = ∑ p ∈ range 0, ∑ q ∈ range n, f (p * n + q)
    | zero => simp
    --> h : ∑ I ∈ range (m * n), f I = ∑ p ∈ range m, ∑ q ∈ range n, f (p * n + q)
    --> ⊢ ∑ I ∈ range ((m + 1) * n), f I = ∑ p ∈ range (m + 1), ∑ q ∈ range n, f (p * n + q)
    | succ m h => rw [Nat.succ_mul,sum_range_add,h,sum_range_succ]
  exact this n
lemma sum_dm {V} [AddCommMonoid V] (n : ℕ) (f : ℕ → ℕ → V) : ∑ I ∈ range (n*n), f (I/n) (I%n) = ∑ p ∈ range n, ∑ q ∈ range n, f p q := by
  rw [sum_sq]; refine sumr fun p _ => sumr fun q h => ?_
  --> p : ℕ;  x✝ : p < n;  q : ℕ;  h : q < n  ⊢ f ((p * n + q) / n) ((p * n + q) % n) = f p q
  rw [mul_comm,Nat.mul_add_div (by omega),Nat.mul_add_mod,Nat.mod_eq_of_lt h,Nat.div_eq_of_lt h,add_zero]
def ff (j : ℕ) : D1 := ∑ a ∈ range ne, Yd (170+MM+j) a • Dp 3 a
def gg (j : ℕ) : D1 := ∑ a ∈ range ne, gd j a • Dp 3 a
lemma ff_vec {j} (h : j < nj) : vec (Yc (170+(MM+j))) = ff j := by
  rw [show Yc (170+(MM+j)) = Yd (170+MM+j) from funext fun a => by rw [Yc,if_neg (by omega),add_assoc]]
  --> ⊢ vec (Yd (170 + MM + j)) = ff j
  exact (sum_subset (range_mono EB) fun a m n => by rw [(F23 j h a (mem_range.1 m)).resolve_left (by simpa using n),zero_smul]).symm
def Js (o : ℕ) := (range nj).filter (ja · = o)
def ww (o : ℕ) : D2 := ∑ j ∈ Js o, (tp (ff j) (gg j)+tp (gg j) (ff j))
lemma ww_eq {o} (h : o < 2) (g) : UU (ww o) g = ∑ t ∈ range (wn o), WC o (wi o t)*(UU (tp (Dp 3 (wi o t/ne)) (Dp 3 (wi o t%ne))) g+UU (tp (Dp 3 (wi o t%ne)) (Dp 3 (wi o t/ne))) g) := by
  let B : D1 →ₗ[ℝ] D1 →ₗ[ℝ] ℝ := (tp+tp.flip).compr₂ (UU.flip g)
  have e : ∀ a b, UU (tp a b) g+UU (tp b a) g = B a b := by simp [B]
  clear_value B
  have s : ∀ a b, B a b = B b a := by simp only [← e,add_comm,implies_true]
  rw [ww]; bil; simp only [e]
  --> ⊢ ∑ x ∈ Js o, (B (ff x)) (gg x) = ∑ x ∈ range (wn o), WC o (wi o x) * (B (Dp 3 (wi o x / ne))) (Dp 3 (wi o x % ne))
  rw [sparse (fun I => WC o I*B (Dp 3 (I/ne)) (Dp 3 (I%ne))) (F24 o h).1 fun I m => ((F24 o h).2 I m).imp_right fun z => by simp [z]]
  --> ⊢ ∑ x ∈ Js o, (B (ff x)) (gg x) = ∑ i ∈ range (ne * ne), WC o i * (B (Dp 3 (i / ne))) (Dp 3 (i % ne))
  refine .trans ?_ (sum_dm ne fun a b => (if b < a then WA o a b+WA o b a else if b = a then WA o a b else 0)*B (Dp 3 a) (Dp 3 b)).symm
  --> ⊢ ∑ x ∈ Js o, (B (ff x)) (gg x) = ∑ p ∈ range ne, ∑ q ∈ range ne, (if q < p then WA o p q + WA o q p else if q = p then WA o p q else 0) * (B (Dp 3 p)) (Dp 3 q)
  trans ∑ a ∈ range ne, ∑ b ∈ range ne, WA o a b*B (Dp 3 a) (Dp 3 b)
  --> ⊢ ∑ x ∈ Js o, (B (ff x)) (gg x) = ∑ a ∈ range ne, ∑ b ∈ range ne, WA o a b * (B (Dp 3 a)) (Dp 3 b)
  · simp only [ff,gg,bsum',sum_comm (s := Js o)]; simp only [WA,← sum_filter,sum_mul,Js]; sc; /-> x✝⁴ : x✝⁵ ∈ range ne;  x✝² : x✝³ ∈ range ne;  x✝ : x✝¹ ∈ {x ∈ range nj | ja x = o}  ⊢ Yd (170 + MM + x✝¹) x✝⁵ * (B (Dp 3 x✝⁵)) (Dp 3 x✝³) * gd x✝¹ x✝³ = Yd (170 + MM + x✝¹) x✝⁵ * gd x✝¹ x✝³ * (B (Dp 3 x✝⁵)) (Dp 3 x✝³) -/ ring
  --> ⊢ ∑ a ∈ range ne, ∑ b ∈ range ne, WA o a b * (B (Dp 3 a)) (Dp 3 b) = …
  · rw [← sub_eq_zero,← self_eq_neg]; simp only [← sum_sub_distrib,← sum_neg_distrib]; rw [sum_comm]
    --> ⊢ ∑ y ∈ range ne, ∑ x ∈ range ne, (WA o x y * (B (Dp 3 x)) (Dp 3 y) - (if y < x then WA o x y + WA o y x else if y = x then WA o x y else 0) * (B (Dp 3 x)) (Dp 3 y)) = ∑ x ∈ range ne, ∑ x_1 ∈ range ne, -(WA o x x_1 * (B (Dp 3 x)) (Dp 3 x_1) - (if x_1 < x then WA o x x_1 + WA o x_1 x else if x_1 = x then WA o x x_1 else 0) * (B (Dp 3 x)) (Dp 3 x_1))
    refine sumr fun a _ => sumr fun b _ => ?_
    --> a : ℕ;  x✝¹ : a < ne;  b : ℕ;  x✝ : b < ne
    --> ⊢ WA o b a * (B (Dp 3 b)) (Dp 3 a) - (if a < b then WA o b a + WA o a b else if a = b then WA o b a else 0) * (B (Dp 3 b)) (Dp 3 a) = -(WA o a b * (B (Dp 3 a)) (Dp 3 b) - (if b < a then WA o a b + WA o b a else if b = a then WA o a b else 0) * (B (Dp 3 a)) (Dp 3 b))
    rw [s]; /-> ⊢ WA o b a * (B (Dp 3 a)) (Dp 3 b) - … * (B (Dp 3 a)) (Dp 3 b) = … -/ split_ifs <;> first | omega | (subst_vars; ring)
lemma WPf_eq {o c d} (h : o < 2) (x : c < ne) (y : d < ne) : WPf o c d = UU (ww o) (tp (Dp 3 c) (Dp 3 d)) := by
  rw [ww_eq h]; refine sumr fun t m => ?_
  --> t : ℕ;  m : t < wn o
  --> ⊢ WC o (wi o t) * (ER (wi o t / ne) (wi o t % ne) c d + ER (wi o t / ne) (wi o t % ne) d c) = WC o (wi o t) * ((UU ((tp (Dp 3 (wi o t / ne))) (Dp 3 (wi o t % ne)))) ((tp (Dp 3 c)) (Dp 3 d)) + (UU ((tp (Dp 3 (wi o t % ne))) (Dp 3 (wi o t / ne)))) ((tp (Dp 3 c)) (Dp 3 d)))
  obtain ⟨a,b⟩ := dml ((F24 o h).1 t m).1
  --> a : wi o t / ne < ne;  b : wi o t % ne < ne
  rw [ER_eq a b x y,ER_eq a b y x,U4c _ _ (Dp 3 d)]; /-> ⊢ WC o (wi o t) * (U4 (Dp 3 (wi o t / ne)) (Dp 3 (wi o t % ne)) (Dp 3 c) (Dp 3 d) + U4 (Dp 3 (wi o t % ne)) (Dp 3 (wi o t / ne)) (Dp 3 c) (Dp 3 d)) = … -/ rfl
lemma WPs (o c d) : WPf o c d = WPf o d c := by simp only [WPf,add_comm]
lemma W2_eq {o} (h : o < 2) (p q) : W2 o p q = UU (ww o) (tp (po p) (po q)) :=
  bsumr (tp.compr₂ (UU (ww o))) fun k a l b => bsumr _ fun t x u y => by
    --> ⊢ WP o (ai k t) (ai l u) = ((tp.compr₂ (UU (ww o))) (Dp 3 (ai k t))) (Dp 3 (ai l u))
    simp only [WP,WPT,fA,fB]; rw [mm _ rfl (WPs ..)]; /-> ⊢ WPf o (ai k t) (ai l u) = ((tp.compr₂ (UU (ww o))) (Dp 3 (ai k t))) (Dp 3 (ai l u)) -/ exact WPf_eq h ((F11 k a t x).trans_le PE) ((F11 l b u y).trans_le PE)
lemma WW_eq {o v} (h : o < 2) (k : v < 2) : WW o v = UU (ww o) (ww v) := by
  have : ∀ o < 2, ∀ v < 2, WWf o v = UU (ww v) (ww o) := fun o h v k => by
    --> h✝ : o✝ < 2;  k✝ : v✝ < 2  ⊢ WWf o v = (UU (ww v)) (ww o)
    rw [ww_eq k]; refine sumr fun t m => ?_
    --> t : ℕ;  m : t < wn v
    --> ⊢ WC v (wi v t) * (2 * WPf o (wi v t / ne) (wi v t % ne)) = WC v (wi v t) * ((UU ((tp (Dp 3 (wi v t / ne))) (Dp 3 (wi v t % ne)))) (ww o) + (UU ((tp (Dp 3 (wi v t % ne))) (Dp 3 (wi v t / ne)))) (ww o))
    obtain ⟨a,b⟩ := dml ((F24 v k).1 t m).1
    --> a : wi v t / ne < ne;  b : wi v t % ne < ne
    simp only [UUs _ (ww o)]; rw [← WPf_eq h a b,← WPf_eq h b a,WPs]; /-> ⊢ WC v (wi v t) * (2 * WPf o (wi v t % ne) (wi v t / ne)) = WC v (wi v t) * (WPf o (wi v t % ne) (wi v t / ne) + WPf o (wi v t % ne) (wi v t / ne)) -/ ring
  simp only [WW,WWT,fA,fB]; /-> ⊢ WWf (max o v) (min o v) = (UU (ww o)) (ww v) -/ exact mm _ ((this o h v k).trans (UUs ..)) (this v k o h)
lemma WG_eq (o) : ∑ j ∈ Js o, l2 (gg j) (gg j) = WG o := by
  simp only [WG,skip0,← sum_filter,Js]; refine sum_congr rfl fun j _ => ?_; rw [gg,bsum]; /-> j : ℕ;  x✝ : j ∈ {x ∈ range nj | ja x = o}  ⊢ ∑ i ∈ range ne, gd j i * ∑ j_1 ∈ range ne, gd j j_1 * (l2 (Dp 3 i)) (Dp 3 j_1) = ∑ x ∈ range ne, gd j x * ∑ b ∈ range ne, gd j b * SS x b -/ exact sumr fun a x => congrArg _ (sumr fun b y => by rw [SS_eq (x.trans_le EB) (y.trans_le EB)])
def PP (I : ℕ) : D2 := if I < MM*MM then tp (po (I/MM)) (po (I%MM)) else ww (I-MM*MM)
lemma Uf_eq {I J} (a : I < nI) (b : J < nI) : Uf I J = UU (PP I) (PP J) := by
  unfold nI at a b; unfold Uf PP; split_ifs
  --> a : I < MM * MM + 2;  b : J < MM * MM + 2;  h✝¹ : I < MM * MM;  h✝ : J < MM * MM
  --> ⊢ T6 (I / MM) (J / MM) (I % MM) (J % MM) = (UU ((tp (po (I / MM))) (po (I % MM)))) ((tp (po (J / MM))) (po (J % MM)))
  · exact T6_eq ..
  --> a : I < MM * MM + 2;  b : J < MM * MM + 2;  h✝¹ : I < MM * MM;  h✝ : ¬J < MM * MM
  --> ⊢ W2 (J - MM * MM) (I / MM) (I % MM) = (UU ((tp (po (I / MM))) (po (I % MM)))) (ww (J - MM * MM))
  · rw [W2_eq (by omega),UUs]
  --> a : I < MM * MM + 2;  b : J < MM * MM + 2;  h✝¹ : ¬I < MM * MM;  h✝ : J < MM * MM
  --> ⊢ W2 (I - MM * MM) (J / MM) (J % MM) = (UU (ww (I - MM * MM))) ((tp (po (J / MM))) (po (J % MM)))
  · exact W2_eq (by omega) _ _
  --> a : I < MM * MM + 2;  b : J < MM * MM + 2;  h✝¹ : ¬I < MM * MM;  h✝ : ¬J < MM * MM
  --> ⊢ WW (I - MM * MM) (J - MM * MM) = (UU (ww (I - MM * MM))) (ww (J - MM * MM))
  · exact WW_eq (by omega) (by omega)
lemma blk (f : ℕ → ℝ) : ∑ I ∈ range nI, f I = ∑ b ∈ range 4, ∑ i ∈ range (bn b), f (bi b i) := by
  rw [sum_sigma']; have a := F25.2.1; have b := F25.2.2
  --> a : ∀ I < nI, bk I < 4 ∧ bp I < bn (bk I) ∧ bi (bk I) (bp I) = I
  --> b : ∀ b < 4, ∀ i < bn b, bi b i < nI ∧ bk (bi b i) = b ∧ bp (bi b i) = i
  --> ⊢ ∑ I ∈ range nI, f I = ∑ x ∈ (range 4).sigma fun b => range (bn b), f (bi x.fst x.snd)
  refine sum_nbij' (fun I => ⟨bk I,bp I⟩) (fun p => bi p.1 p.2) ?_ ?_ ?_ ?_ ?_ <;> simp +contextual [a,b,Sigma.forall]
lemma QFb (A c) (h : ∀ I < nI, ∀ J < nI, bk I = bk J ∨ A I J = 0) : QF nI A c = ∑ b ∈ range 4, QF (bn b) (fun i j => A (bi b i) (bi b j)) fun i => c (bi b i) := by
  rw [QF,blk]; refine sumr fun b x => sumr fun i y => ?_
  --> b : ℕ;  x : b < 4;  i : ℕ;  y : i < bn b
  --> ⊢ ∑ j ∈ range nI, c (bi b i) * A (bi b i) j * c j = ∑ j ∈ range (bn b), (fun i => c (bi b i)) i * (fun i j => A (bi b i) (bi b j)) i j * (fun i => c (bi b i)) j
  rw [blk]; refine sum_eq_single_of_mem b (mem_range.2 x) fun d m n => sum_eq_zero fun j k => ?_
  --> d : ℕ;  m : d ∈ range 4;  n : d ≠ b;  j : ℕ;  k : j ∈ range (bn d)
  --> ⊢ c (bi b i) * A (bi b i) (bi d j) * c (bi d j) = 0
  have u := F25.2.2 b x i y; have v := F25.2.2 d (mem_range.1 m) j (mem_range.1 k)
  --> u : bi b i < nI ∧ bk (bi b i) = b ∧ bp (bi b i) = i
  --> v : bi d j < nI ∧ bk (bi d j) = d ∧ bp (bi d j) = j
  simp [(h _ u.1 _ v.1).resolve_left (by omega)]
def v2 (x : Space) : ℝ := 1/‖x‖-Gs nv pa pw ‖x‖+0.000011
lemma two (f : D2) (i : Integrable fun x : Space × Space => v2 (x.1-x.2)*(f.1 x*f.1 x)) : QF nI Zf (fun I => l4 (PP I) f) ≤ ∫ x : Space × Space, v2 (x.1-x.2)*(f.1 x*f.1 x) := by
  choose! c h using fun b (h : b < 4) => invl (n := bn b) (G := fun i j => Uf (bi b i) (bi b j)) (N := fun i j => Zf (bi b i) (bi b j))
    (fun c => (F27 b h c).trans_eq (QFc fun i x j y => by simp only [UB,x,y,and_self,if_true]))
    (fun c => (F28 b h c).trans_eq (QFc fun i x j y => congrArg₂ _ (if_pos ⟨x,y⟩) (sumr fun k z => congrArg₂ _ (if_pos ⟨z,x⟩) ((if_pos ⟨z,y⟩).trans (sumr fun l w => congrArg₂ _ (if_pos ⟨z,w⟩) (if_pos ⟨w,y⟩)))))) fun i => l4 (PP (bi b i)) f
  --> c : ℕ → ℕ → ℝ
  --> h : ∀ b < 4, (QF (bn b) (fun i j => Zf (bi b i) (bi b j)) fun i => (l4 (PP (bi b i))) f) ≤ 2 * ∑ i ∈ range (bn b), c b i * (l4 (PP (bi b i))) f - QF (bn b) (fun i j => Uf (bi b i) (bi b j)) (c b)
  obtain ⟨g,hg⟩ : ∃ g, g = ∑ I ∈ range nI, c (bk I) (bp I) • PP I := ⟨_,rfl⟩
  have a : QF nI Zf (fun I => l4 (PP I) f) ≤ 2*l4 g f-UU g g := by
    have : UU g g = QF nI Uf fun I => c (bk I) (bp I) := by rw [hg,bsum',QF]; refine sumr fun I a => sumr fun J b => ?_; /-> I : ℕ;  a : I < nI;  J : ℕ;  b : J < nI  ⊢ c (bk I) (bp I) * (UU (PP I)) (PP J) * c (bk J) (bp J) = c (bk I) (bp I) * Uf I J * c (bk J) (bp J) -/ rw [Uf_eq a b]
    rw [this,hg]; bil
    --> ⊢ (QF nI Zf fun I => (l4 (PP I)) f) ≤ 2 * ∑ x ∈ range nI, c (bk x) (bp x) * (l4 (PP x)) f - QF nI Uf fun I => c (bk I) (bp I)
    rw [QFb _ _ fun I a J b => (F26 I a J b).imp_right And.right,QFb _ _ fun I a J b => (F26 I a J b).imp_right And.left,blk,mul_sum,← sum_sub_distrib]
    --> ⊢ (∑ b ∈ range 4, QF (bn b) (fun i j => Zf (bi b i) (bi b j)) fun i => (l4 (PP (bi b i))) f) ≤ ∑ x ∈ range 4, (2 * ∑ i ∈ range (bn x), c (bk (bi x i)) (bp (bi x i)) * (l4 (PP (bi x i))) f - QF (bn x) (fun i j => Uf (bi x i) (bi x j)) fun i => c (bk (bi x i)) (bp (bi x i)))
    refine sum_le_sum fun b m => (h b (mem_range.1 m)).trans_eq ?_
    --> b : ℕ;  m : b ∈ range 4
    --> ⊢ 2 * ∑ i ∈ range (bn b), c b i * (l4 (PP (bi b i))) f - QF (bn b) (fun i j => Uf (bi b i) (bi b j)) (c b) = 2 * ∑ i ∈ range (bn b), c (bk (bi b i)) (bp (bi b i)) * (l4 (PP (bi b i))) f - QF (bn b) (fun i j => Uf (bi b i) (bi b j)) fun i => c (bk (bi b i)) (bp (bi b i))
    simp only [QF,sum_range,fun i : Fin (bn b) => F25.2.2 b (mem_range.1 m) i i.2]
  have n : ∀ᵐ x : Space × Space, 0 < ‖x.1-x.2‖ := (Measure.ae_prod_iff_ae_ae (measurableSet_lt (by fun_prop) (by fun_prop))).2 (.of_forall fun x => by simpa only [norm_sub_rev x] using aer x)
  refine a.trans ((((((dk f).mul (dk g).gr).mul (.const 1)).int.hi.mul 2).sub (UUh g g)).le i.hi (n.mono fun x p => ?_))
  --> x : Space × Space;  p : 0 < ‖x.1 - x.2‖
  --> ⊢ 2 * (1 * (↑g x * ↑f x)) - Gs nk ka kc ‖x.1 - x.2‖ * (↑g x * ↑g x) ≤ v2 (x.1 - x.2) * (↑f x * ↑f x)
  obtain ⟨u,v⟩ := rad2 p
  --> u : 0 < Gs nk ka kc ‖x.1 - x.2‖
  --> v : 1 ≤ Gs nk ka kc ‖x.1 - x.2‖ * (1 / ‖x.1 - x.2‖ - Gs nv pa pw ‖x.1 - x.2‖ + 11e-6)
  refine le_of_mul_le_mul_left ?_ u; unfold v2
  --> ⊢ Gs nk ka kc ‖x.1 - x.2‖ * (2 * (1 * (↑g x * ↑f x)) - …) ≤ Gs nk ka kc ‖x.1 - x.2‖ * ((1 / ‖x.1 - x.2‖ - Gs nv pa pw ‖x.1 - x.2‖ + 11e-6) * (↑f x * ↑f x))
  linarith [mul_le_mul_of_nonneg_right v (mul_self_nonneg (f.1 x)),sq_nonneg (f.1 x-Gs nk ka kc ‖x.1-x.2‖*g.1 x)]
end
section
open Numerics
variable [Fact Facts]
lemma Pos.tr {n A} (h : Pos (range n) A) (m) (L : ℕ → ℕ → ℝ) : 0 ≤ ∑ i ∈ range n, ∑ j ∈ range n, (∑ c ∈ range m, L i c*L j c)*A i j := by
  refine (sum_nonneg fun c (_ : c ∈ range m) => h (L · c)).trans_eq ?_
  --> ⊢ ∑ i ∈ range m, ∑ i_1 ∈ range n, ∑ j ∈ range n, L i_1 i * A i_1 j * L j i = …
  simp only [sum_mul]; rw [sum_comm]; refine sumr fun i _ => ?_; rw [sum_comm]; sc; /-> i : ℕ;  x✝⁴ : i < n;  x✝² : x✝³ ∈ range n;  x✝ : x✝¹ ∈ range m  ⊢ L i x✝¹ * A i x✝³ * L x✝³ x✝¹ = L i x✝¹ * L x✝³ x✝¹ * A i x✝³ -/ ring
lemma XXs (o I J) : XX o I J = XX o J I := by simp only [XX,XXT,fA,fB,max_comm,min_comm]
lemma Pos.xx {n A} (h : Pos (range n) A) (l : n ≤ nI) (o) : 0 ≤ ∑ i ∈ range n, ∑ j ∈ range n, XX o i j*A i j := by
  refine (sum_nonneg fun b (_ : b ∈ range 4) => h.tr (rk o b) fun I c => if bk I = b then Ld o I c/4194304 else 0).trans_eq ?_
  --> ⊢ ∑ i ∈ range 4, ∑ i_1 ∈ range n, ∑ j ∈ range n, (∑ c ∈ range (rk o i), (if bk i_1 = i then Ld o i_1 c / 4194304 else 0) * if bk j = i then Ld o j c / 4194304 else 0) * A i_1 j = …
  rw [sum_comm]; refine sumr fun i m => ?_; rw [sum_comm]; refine sumr fun j _ => ?_
  --> i : ℕ;  m : i < n;  j : ℕ;  x✝ : j < n
  --> ⊢ ∑ x ∈ range 4, (∑ c ∈ range (rk o x), (if bk i = x then Ld o i c / 4194304 else 0) * if bk j = x then Ld o j c / 4194304 else 0) * A i j = XX o i j * A i j
  rw [← sum_mul,sum_eq_single_of_mem (bk i) (mem_range.2 (F25.2.1 i (by omega)).1) fun b _ n => by simp [n.symm]]
  --> ⊢ (∑ c ∈ range (rk o (bk i)), (if bk i = bk i then Ld o i c / 4194304 else 0) * if bk j = bk i then Ld o j c / 4194304 else 0) * A i j = XX o i j * A i j
  congr 1; symm; simp only [XX,XXT,fA,fB]
  --> ⊢ Xf o (max i j) (min i j) = ∑ x ∈ range (rk o (bk i)), (if True then Ld o i x / 4194304 else 0) * if bk j = bk i then Ld o j x / 4194304 else 0
  by_cases e : bk j = bk i
  --> e : bk j = bk i
  · apply mm <;> simp only [Xf,skip0,e,if_true,sum_div] <;> sc <;> ring
  --> e : ¬bk j = bk i
  · apply mm <;> simp [Xf,e,Ne.symm e]
def S4 (f : ℕ → ℕ → ℕ → ℕ → ℝ) : ℝ := ∑ p : Fin MM, ∑ q : Fin MM, ∑ r : Fin MM, ∑ s : Fin MM, f p q r s
lemma S4e (f : ℕ → ℕ → ℕ → ℕ → ℝ) : ∑ I ∈ range (MM*MM), ∑ J ∈ range (MM*MM), f (I/MM) (I%MM) (J/MM) (J%MM) = S4 f := by
  simp only [sum_dm MM (f _ _)]; rw [sum_dm MM fun p q => ∑ r ∈ range MM, ∑ s ∈ range MM, f p q r s]; /-> ⊢ ∑ p ∈ range MM, ∑ q ∈ range MM, ∑ r ∈ range MM, ∑ s ∈ range MM, f p q r s = S4 f -/ simp only [S4,sum_range]
lemma S4a (f) : S4 f = S4 fun p q r s => f q p r s := sum_comm
lemma S4b (f) : S4 f = S4 fun p q r s => f p r q s := sum_congr rfl fun _ _ => sum_comm
lemma S4c (f) : S4 f = S4 fun p q r s => f p q s r := sum_congr rfl fun _ _ => sum_congr rfl fun _ _ => sum_comm
lemma sos {n g G} (h : RDM MM n g G) : 0 ≤ x0*n+∑ a ∈ range MM, ∑ b ∈ range MM, x1 a b*g a b+S4 fun a b c d => x2 a b c d*G a b c d := by
  have k : ∀ p q : Fin MM, ke p q = if p = q then 1 else 0 := by simp [ke,Fin.val_inj]
  have k' : kd = ke := by ext; /-> x✝¹ x✝ : ℕ  ⊢ kd x✝¹ x✝ = ke x✝¹ x✝ -/ simp [kd,ke]
  have m : ∀ q : Fin MM, ∀ p, (p*MM+q)/MM = p ∧ (p*MM+q)%MM = q := fun q p => by
    --> q : Fin MM;  p : ℕ  ⊢ (p * MM + ↑q) / MM = p ∧ (p * MM + ↑q) % MM = ↑q
    rw [mul_comm,Nat.mul_add_div q.pos,Nat.mul_add_mod,Nat.mod_eq_of_lt q.2,Nat.div_eq_of_lt q.2]; /-> ⊢ p + 0 = p ∧ ↑q = ↑q -/ simp
  have l : ∀ p q : Fin MM, p*MM+q < MM*MM := fun p q => by nlinarith [p.2,q.2]
  have a := h.S.xx (by unfold nI; omega) 0
  --> a : 0 ≤ ∑ i ∈ range (MM * MM + 1), ∑ j ∈ range (MM * MM + 1), XX 0 i j * if i < MM * MM then if j < MM * MM then kd (i / MM) (j / MM) * g (i % MM) (j % MM) + G (i % MM) (j / MM) (i / MM) (j % MM) else g (i / MM) (i % MM) else if j < MM * MM then g (j / MM) (j % MM) else n
  have b := h.T.xx (by unfold nI; omega) 1
  --> b : 0 ≤ ∑ i ∈ range (MM * MM), ∑ j ∈ range (MM * MM), XX 1 i j * (3 / 2 * kd (i / MM) (j / MM) * g (i % MM) (j % MM) - G (i % MM) (j / MM) (j % MM) (i / MM) - G (i % MM) (j / MM) (i / MM) (j % MM) / 2)
  have c := h.Q.xx (by unfold nI; omega) 2
  --> c : 0 ≤ ∑ i ∈ range (MM * MM), ∑ j ∈ range (MM * MM), XX 2 i j * ((4 * kd (i / MM) (j / MM) * kd (i % MM) (j % MM) - 2 * kd (i / MM) (j % MM) * kd (i % MM) (j / MM)) * n - 2 * kd (i / MM) (j / MM) * g (i % MM) (j % MM) - 2 * kd (i % MM) (j % MM) * g (i / MM) (j / MM) + kd (i / MM) (j % MM) * g (i % MM) (j / MM) + kd (i % MM) (j / MM) * g (i / MM) (j % MM) + G (i / MM) (i % MM) (j / MM) (j % MM))
  have d := h.N.tr MM YN
  --> d : 0 ≤ ∑ i ∈ range MM, ∑ j ∈ range MM, (∑ c ∈ range MM, YN i c * YN j c) * (5 * g i j - ∑ q ∈ range MM, G i q j q)
  have e := h.H.tr MM YH
  --> e : 0 ≤ ∑ i ∈ range MM, ∑ j ∈ range MM, (∑ c ∈ range MM, YH i c * YH j c) * (kd i j * (12 * n - 2 * ∑ q ∈ range MM, g q q) - 5 * g i j + ∑ q ∈ range MM, G i q j q)
  have f := add_nonneg (mul_nonneg (sq_nonneg (zz 0)) h.N0) (mul_nonneg (sq_nonneg (zz 1)) h.N2)
  --> f : 0 ≤ zz 0 ^ 2 * (6 * n - ∑ q ∈ range MM, g q q) + zz 1 ^ 2 * (30 * n - 10 * ∑ q ∈ range MM, g q q + ∑ p ∈ range MM, ∑ q ∈ range MM, G p q p q)
  have u : ∀ o, (S4 fun a b c d => X4 o c a b d*G a b c d) = S4 fun p q r s => X4 o p q r s*G q r p s := fun o => by rw [S4b,S4a]
  have v : (S4 fun a b c d => X4 1 d a b c*G a b c d) = S4 fun p q r s => X4 1 p q r s*G q r s p := by rw [S4c,S4b,S4a]
  have u0 := u 0; have u1 := u 1
  --> u0 : (S4 fun a b c d => X4 0 c a b d * G a b c d) = S4 fun p q r s => X4 0 p q r s * G q r p s
  --> u1 : (S4 fun a b c d => X4 1 c a b d * G a b c d) = S4 fun p q r s => X4 1 p q r s * G q r p s
  have w : ∀ (F : Fin MM → Fin MM → Fin MM → ℝ), ∑ a, ∑ b, ∑ p, F a b p = ∑ a, ∑ p, ∑ b, F a b p := fun _ => sum_congr rfl fun _ _ => sum_comm
  have w0 := (w fun a b p => X4 0 p a p b*g a b).trans sum_comm
  --> w0 : ∑ a, ∑ b, ∑ p, X4 0 ↑p ↑a ↑p ↑b * g ↑a ↑b = ∑ y, ∑ x, ∑ b, X4 0 ↑y ↑x ↑y ↑b * g ↑x ↑b
  have w1 := (w fun a b p => X4 1 p a p b*g a b).trans sum_comm
  --> w1 : ∑ a, ∑ b, ∑ p, X4 1 ↑p ↑a ↑p ↑b * g ↑a ↑b = ∑ y, ∑ x, ∑ b, X4 1 ↑y ↑x ↑y ↑b * g ↑x ↑b
  have w2 := (w fun a b p => X4 2 p a p b*g a b).trans sum_comm
  --> w2 : ∑ a, ∑ b, ∑ p, X4 2 ↑p ↑a ↑p ↑b * g ↑a ↑b = ∑ y, ∑ x, ∑ b, X4 2 ↑y ↑x ↑y ↑b * g ↑x ↑b
  have w3 := (w fun a b p => X4 2 p a b p*g a b).trans sum_comm
  --> w3 : ∑ a, ∑ b, ∑ p, X4 2 ↑p ↑a ↑b ↑p * g ↑a ↑b = ∑ y, ∑ x, ∑ b, X4 2 ↑y ↑x ↑b ↑y * g ↑x ↑b
  have w4 := w fun a b p => X4 2 a p b p*g a b
  --> w4 : ∑ a, ∑ b, ∑ p, X4 2 ↑a ↑p ↑b ↑p * g ↑a ↑b = ∑ a, ∑ p, ∑ b, X4 2 ↑a ↑p ↑b ↑p * g ↑a ↑b
  have w5 := w fun a b p => X4 2 a p p b*g a b
  --> w5 : ∑ a, ∑ b, ∑ p, X4 2 ↑a ↑p ↑p ↑b * g ↑a ↑b = ∑ a, ∑ p, ∑ b, X4 2 ↑a ↑p ↑p ↑b * g ↑a ↑b
  have w6 := w fun a b p => XN a b*G a p b p
  --> w6 : ∑ a, ∑ b, ∑ p, XN ↑a ↑b * G ↑a ↑p ↑b ↑p = ∑ a, ∑ p, ∑ b, XN ↑a ↑b * G ↑a ↑p ↑b ↑p
  have w7 := w fun a b p => XH a b*G a p b p
  --> w7 : ∑ a, ∑ b, ∑ p, XH ↑a ↑b * G ↑a ↑p ↑b ↑p = ∑ a, ∑ p, ∑ b, XH ↑a ↑b * G ↑a ↑p ↑b ↑p
  have w8 : ∑ p : Fin MM, XH p p*∑ q : Fin MM, g q q = ∑ q : Fin MM, (∑ p : Fin MM, XH p p)*g q q := by rw [← sum_mul,← mul_sum]
  simp only [← XN.eq_1,← XH.eq_1] at d e
  --> d : 0 ≤ ∑ x ∈ range MM, ∑ x_1 ∈ range MM, XN x x_1 * (5 * g x x_1 - ∑ q ∈ range MM, G x q x_1 q)
  --> e : 0 ≤ ∑ x ∈ range MM, ∑ x_1 ∈ range MM, XH x x_1 * (kd x x_1 * … - 5 * g x x_1 + ∑ q ∈ range MM, G x q x_1 q)
  simp only [sum_range_succ,sum_sq,XXs 0 _ (MM*MM)] at a b c
  --> b : 0 ≤ ∑ p ∈ range MM, ∑ q ∈ range MM, ∑ p_1 ∈ range MM, ∑ q_1 ∈ range MM, XX 1 (p * MM + q) (p_1 * MM + q_1) * (3 / 2 * kd ((p * MM + q) / MM) ((p_1 * MM + q_1) / MM) * g ((p * MM + q) % MM) ((p_1 * MM + q_1) % MM) - G ((p * MM + q) % MM) ((p_1 * MM + q_1) / MM) ((p_1 * MM + q_1) % MM) ((p * MM + q) / MM) - G ((p * MM + q) % MM) ((p_1 * MM + q_1) / MM) ((p * MM + q) / MM) ((p_1 * MM + q_1) % MM) / 2)
  simp only [sum_range,m,l,lt_self_iff_false,if_true,if_false,← X4.eq_1,k'] at a b c d e f
  --> a : 0 ≤ ∑ x, ∑ x_1, (∑ x_2, ∑ x_3, X4 0 ↑x ↑x_1 ↑x_2 ↑x_3 * (ke ↑x ↑x_2 * g ↑x_1 ↑x_3 + G ↑x_1 ↑x_2 ↑x ↑x_3) + XX 0 (MM * MM) (↑x * MM + ↑x_1) * g ↑x ↑x_1) + (∑ x, ∑ x_1, XX 0 (MM * MM) (↑x * MM + ↑x_1) * g ↑x ↑x_1 + XX 0 (MM * MM) (MM * MM) * n)
  --> b : 0 ≤ ∑ i, ∑ x, ∑ x_1, ∑ x_2, X4 1 ↑i ↑x ↑x_1 ↑x_2 * (3 / 2 * ke ↑i ↑x_1 * g ↑x ↑x_2 - G ↑x ↑x_1 ↑x_2 ↑i - G ↑x ↑x_1 ↑i ↑x_2 / 2)
  --> c : 0 ≤ ∑ i, ∑ x, ∑ x_1, ∑ x_2, X4 2 ↑i ↑x ↑x_1 ↑x_2 * ((4 * ke ↑i ↑x_1 * ke ↑x ↑x_2 - 2 * ke ↑i ↑x_2 * ke ↑x ↑x_1) * n - 2 * ke ↑i ↑x_1 * g ↑x ↑x_2 - 2 * ke ↑x ↑x_2 * g ↑i ↑x_1 + ke ↑i ↑x_2 * g ↑x ↑x_1 + ke ↑x ↑x_1 * g ↑i ↑x_2 + G ↑i ↑x ↑x_1 ↑x_2)
  --> d : 0 ≤ ∑ i, ∑ i_1, XN ↑i ↑i_1 * (5 * g ↑i ↑i_1 - ∑ i_2, G ↑i ↑i_2 ↑i_1 ↑i_2)
  --> e : 0 ≤ ∑ i, ∑ i_1, XH ↑i ↑i_1 * (ke ↑i ↑i_1 * (12 * n - 2 * ∑ i, g ↑i ↑i) - 5 * g ↑i ↑i_1 + ∑ i_2, G ↑i ↑i_2 ↑i_1 ↑i_2)
  --> f : 0 ≤ zz 0 ^ 2 * (6 * n - ∑ i, g ↑i ↑i) + zz 1 ^ 2 * (30 * n - 10 * ∑ i, g ↑i ↑i + ∑ i, ∑ i_1, G ↑i ↑i_1 ↑i ↑i_1)
  linear_combination (norm := skip) a+b+c+d+e+f-u0+u1/2+v-w0-3/2*w1+2*w2-w3+2*w4-w5-w6+w7-2*w8
  simp only [x0,x1,x2,S4,sum_range,k,mul_add,add_mul,mul_sub,sub_mul,mul_sum,sum_mul,sum_add_distrib,sum_sub_distrib,mul_ite,ite_mul,mul_one,one_mul,mul_zero,zero_mul,sum_ite_irrel,sum_const_zero,sum_ite_eq,sum_ite_eq',mem_univ,if_true,
    div_mul_eq_mul_div,← mul_div_assoc,← sum_div]
  simp only [mul_assoc,mul_left_comm _ (2:ℝ),mul_left_comm _ (3:ℝ),mul_left_comm _ (4:ℝ),mul_left_comm _ (5:ℝ),mul_left_comm _ (12:ℝ),mul_left_comm _ (10:ℝ),← mul_sum]
  linarith
lemma gpd {ι} [Fintype ι] {a : ℝ} (h : 0 < a) (q : ι → ℝ) (x : ι → Space) : 0 ≤ ∑ i, ∑ j, q i*q j*exp (-a*‖x i-x j‖^2) := by
  have p : 0 < 2*a := by positivity
  let g := fun (i) (z : Space) => ∏ k, exp (-(2*a)*(z k-x i k)^2)
  have d : ∀ i, Dk (g i) := fun i => Dk.p3 fun k => .gau p _
  have : ∀ i j, HI (fun z => g i z*g j z) (√(π/(2*a+2*a))^3*exp (-a*‖x i-x j‖^2)) := fun i j => ⟨((d j).mul (d i).gr).int,by
    --> i j : ι
    --> ⊢ ∫ (x : Space), (fun z => g i z * g j z) x = √(π / (2 * a + 2 * a)) ^ 3 * rexp (-a * ‖x i - x j‖ ^ 2)
    simp only [g,← prod_mul_distrib]
    --> ⊢ ∫ (x_1 : Space), ∏ x_2, rexp (-(2 * a) * (x_1.ofLp x_2 - (x i).ofLp x_2) ^ 2) * rexp (-(2 * a) * (x_1.ofLp x_2 - (x j).ofLp x_2) ^ 2) = …
    have m := fun P Q => (master p p.le P Q 0 0).2
    --> m : ∀ (P Q : ℝ), ∫ (x : ℝ), (fun x => Hh (2 * a) (x - P) 0 * Hh (2 * a) (x - Q) 0) x = √(π / (2 * a + 2 * a)) * (-1) ^ 0 * Hh (2 * a * (2 * a) / (2 * a + 2 * a)) (P - Q) (0 + 0)
    simp only [Hh0,add_zero,show 2*a*(2*a)/(2*a+2*a) = a by field_simp; ring] at m
    --> m : ∀ (P Q : ℝ), ∫ (x : ℝ), rexp (-(2 * a) * (x - P) ^ 2) * rexp (-(2 * a) * (x - Q) ^ 2) = √(π / (2 * a + 2 * a)) * (-1) ^ 0 * rexp (-a * (P - Q) ^ 2)
    rw [int3 fun k z => exp (-(2*a)*(z-x i k)^2)*exp (-(2*a)*(z-x j k)^2)]
    --> ⊢ ∏ k, ∫ (t : ℝ), rexp (-(2 * a) * (t - (x i).ofLp k) ^ 2) * rexp (-(2 * a) * (t - (x j).ofLp k) ^ 2) = …
    simp only [m,Fin.prod_univ_three,nsq,mul_add,exp_add,PiLp.sub_apply]; ring⟩
  refine nonneg_of_mul_nonneg_right (a := √(π/(2*a+2*a))^3) ((integral_nonneg fun z => mul_self_nonneg (∑ i, q i*g i z)).trans_eq (b := ∫ z, _) ?_) (by positivity)
  --> ⊢ ∫ (z : Space), (∑ i, q i * g i z) * ∑ i, q i * g i z = √(π / (2 * a + 2 * a)) ^ 3 * …
  rw [(HI.sum univ fun i _ => HI.sum univ fun j _ => (this i j).mul (q i*q j)).eq fun z => by rw [sum_mul_sum]; sc; /-> z : Space;  x✝³ : ι;  x✝² : x✝³ ∈ univ;  x✝¹ : ι;  x✝ : x✝¹ ∈ univ  ⊢ q x✝³ * g x✝³ z * (q x✝¹ * g x✝¹ z) = q x✝³ * q x✝¹ * (g x✝³ z * g x✝¹ z) -/ ring]
  --> ⊢ ∑ i, ∑ i_1, q i * q i_1 * (√(π / (2 * a + 2 * a)) ^ 3 * rexp (-a * ‖x i - x i_1‖ ^ 2)) = …
  simp only [mul_sum]; sc; /-> x✝³ : ι;  x✝² : x✝³ ∈ univ;  x✝¹ : ι;  x✝ : x✝¹ ∈ univ  ⊢ q x✝³ * q x✝¹ * (√(π / (2 * a + 2 * a)) ^ 3 * rexp (-a * ‖x x✝³ - x x✝¹‖ ^ 2)) = √(π / (2 * a + 2 * a)) ^ 3 * (q x✝³ * q x✝¹ * rexp (-a * ‖x x✝³ - x x✝¹‖ ^ 2)) -/ ring
def cE : ℝ := 8/RR-13*∑ k ∈ range nv, pw k-8*Gs nv pa pw RR-6*kap-15*0.000011
lemma potl (x : Cf 6) : ∑ i, v1 (x i)+∑ i, ∑ j ∈ Iio i, v2 (x i-x j)+cE ≤ Mol.potential x := by
  have w : ∀ (q : Fin 6 ⊕ Fin 2 → ℝ) (x : Fin 6 ⊕ Fin 2 → Space), 0 ≤ ∑ i, ∑ j, q i*q j*Gs nv pa pw ‖x i-x j‖ := fun q x => by
    --> q : Fin 6 ⊕ Fin 2 → ℝ;  x : Fin 6 ⊕ Fin 2 → Space
    --> ⊢ 0 ≤ ∑ i, ∑ j, q i * q j * Gs nv pa pw ‖x i - x j‖
    simp only [Gs,mul_sum,sum_comm (t := range nv)]; refine sum_nonneg fun k m => ?_
    --> k : ℕ;  m : k ∈ range nv
    --> ⊢ 0 ≤ ∑ x_1, ∑ x_2, q x_1 * q x_2 * (pw k * rexp (-pa k * ‖x x_1 - x x_2‖ ^ 2))
    simp only [mul_left_comm _ (pw k),← mul_sum]
    --> ⊢ 0 ≤ pw k * ∑ i, ∑ i_1, q i * q i_1 * rexp (-pa k * ‖x i - x i_1‖ ^ 2)
    rcases (F5.2.2.1 k (mem_range.1 m)).2 with h|h
    --> h : pw k = 0
    · simp [h]
    --> h : 0 < pw k ∧ 0 < pa k
    · exact mul_nonneg h.1.le (gpd h.2 _ _)
  have a := w (Sum.elim 1 ![-4,-2]) (Sum.elim x ![cA,cB])
  --> a : 0 ≤ ∑ i, ∑ j, Sum.elim 1 ![-4, -2] i * Sum.elim 1 ![-4, -2] j * Gs nv pa pw ‖Sum.elim x ![cA, cB] i - Sum.elim x ![cA, cB] j‖
  have z : ∑ k ∈ range nv, pw k = Gs nv pa pw 0 := by simp [Gs]
  have b := half_sum (fun i j => Gs nv pa pw ‖x i-x j‖) (by simp [norm_sub_rev])
  --> b : ∑ i, ∑ j < i, Gs nv pa pw ‖x i - x j‖ = (∑ i, ∑ j, Gs nv pa pw ‖x i - x j‖ - ∑ i, Gs nv pa pw ‖x i - x i‖) / 2
  have c : ∀ t : ℝ, ∑ i : Fin 6, ∑ j ∈ Iio i, t = 15*t := fun t => by simp [Fin.sum_univ_six]; /-> t : ℝ  ⊢ t + 2 * t + 3 * t + 4 * t + 5 * t = 15 * t -/ ring
  simp [Fintype.sum_sum_type,sum_add_distrib,norm_sub_rev cA,norm_sub_rev cB (x _),dAB,← mul_sum] at a b
  --> a : 0 ≤ ∑ a₁, ∑ i, Gs nv pa pw ‖x a₁ - x i‖ + (-(4 * ∑ x_1, Gs nv pa pw ‖x x_1 - cA‖) + -(2 * ∑ x_1, Gs nv pa pw ‖x x_1 - cB‖)) + (2 * 4 * Gs nv pa pw 7.929 + 4 * 4 * Gs nv pa pw 0 + -(4 * ∑ i, Gs nv pa pw ‖x i - cA‖) + (2 * 2 * Gs nv pa pw 0 + 4 * 2 * Gs nv pa pw 7.929 + -(2 * ∑ i, Gs nv pa pw ‖x i - cB‖)))
  --> b : ∑ i, ∑ j < i, Gs nv pa pw ‖x i - x j‖ = (∑ i, ∑ j, Gs nv pa pw ‖x i - x j‖ - 6 * Gs nv pa pw 0) / 2
  simp only [pot_eq,v1,v2,cE,sum_add_distrib,sum_sub_distrib,c,z,RR,← mul_sum]
  --> ⊢ 4 * ∑ i, Gs nv pa pw ‖x i - cA‖ + 2 * ∑ i, Gs nv pa pw ‖x i - cB‖ + ∑ x, kap - 4 * ∑ i, 1 / ‖x i - cA‖ - 2 * ∑ i, 1 / ‖x i - cB‖ + (∑ x_1, ∑ x_2 < x_1, 1 / ‖x x_1 - x x_2‖ - ∑ x_1, ∑ x_2 < x_1, Gs nv pa pw ‖x x_1 - x x_2‖ + 15 * 11e-6) + (8 / 7.929 - 13 * Gs nv pa pw 0 - 8 * Gs nv pa pw 7.929 - 6 * kap - 15 * 11e-6) ≤ ∑ x_1, ∑ j < x_1, 1 / ‖x x_1 - x j‖ - 2 * ∑ i, 1 / ‖x i - cB‖ - 4 * ∑ i, 1 / ‖x i - cA‖ + 8 / 7.929
  simp only [sum_const,card_univ,Fintype.card_fin,nsmul_eq_mul]; push_cast; /-> ⊢ … + 6 * kap - 4 * ∑ i, 1 / ‖x i - cA‖ - 2 * ∑ i, 1 / ‖x i - cB‖ + … + … ≤ … -/ linarith
lemma lower {ψ} (h : Mol.IsState ψ) : cE-x0 ≤ Mol.energy ψ := by
  obtain ⟨F,f,sm,n,e⟩ := spinlift h
  --> F : ↥(FS XS 6);  f : AS F;  sm : ∀ (s : Fin 6 → Bool), Sm fun x => ↑F (zp s x);  n : 0 < (ip F) F
  --> e : (∑ s, Mol.energy fun x => ↑F (zp s x)) = Mol.energy ψ * (ip F) F
  have h1 : ∀ i f, Sm f → Integrable (K1 v1 i f) := fun i f s =>
    ((((HI.sum univ fun k _ => (s.p2 (e6 i k)).int.hi).mul (1/2)).add (((s.d2.mul (v1g (continuous_apply i))).int.hi.sub ((s.d2.cn i cA).hi.mul 4)).sub ((s.d2.cn i cB).hi.mul 2))).of (fun x => by unfold K1 v1; ring) rfl).1
  have h2 : ∀ i j f, Sm f → Integrable (K2 v2 i j f) := fun i j f s =>
    ((((s.d2.ce i j).hi.sub (s.d2.mul (Gs_gr pa1 pw (f := fun x => ‖x i-x j‖) (by fun_prop))).int.hi).add (s.d2.int.hi.mul 0.000011)).of (fun x => by unfold K2 v2; ring) rfl).1
  have A := split f sm v1 v2 cE h1 h2 potl
  --> A : ((6 * ∑ s, ∫ (x : Cf 6), K1 v1 0 (fun x => ↑F (zp s x)) x) + 15 * ∑ s, ∫ (x : Cf 6), K2 v2 0 1 (fun x => ↑F (zp s x)) x) + cE * (ip F) F ≤ ∑ s, Mol.energy fun x => ↑F (zp s x)
  have B := lift1 sm v1 (h1 0) (range (MM+nj)) (fun i => vec (Yc (170+i))) N2 fun g => le_trans (le_of_eq (by unfold QF; sc; ring)) ((one1 g).trans (one2 g))
  --> B : ∑ i ∈ range (MM + nj), ∑ j ∈ range (MM + nj), N2 i j * gam F (orb (vec (Yc (170 + i)))) (orb (vec (Yc (170 + j)))) ≤ 6 * ∑ s, ∫ (x : Cf 6), K1 v1 0 (fun x => ↑F (zp s x)) x
  let w := fun o u v => ∑ j ∈ Js o, (an (orb (gg j) v) (an (orb (ff j) u) F)+an (orb (ff j) v) (an (orb (gg j) u) F))
  have C := lift2 sm v2 (h2 0 1) (range nI) PP (fun I u v => if I < MM*MM then an (orb (po (I%MM)) v) (an (orb (po (I/MM)) u) F) else w (I-MM*MM) u v) (fun I => by
    --> I : ℕ
    --> ⊢ Rp sm (PP I) fun u v => if I < MM * MM then (an (orb (po (I % MM)) v)) ((an (orb (po (I / MM)) u)) F) else w (I - MM * MM) u v
    unfold PP; split_ifs
    --> h✝ : I < MM * MM
    --> ⊢ Rp sm ((tp (po (I / MM))) (po (I % MM))) fun u v => (an (orb (po (I % MM)) v)) ((an (orb (po (I / MM)) u)) F)
    · exact rep_tp sm _ _
    --> h✝ : ¬I < MM * MM  ⊢ Rp sm (ww (I - MM * MM)) fun u v => w (I - MM * MM) u v
    · intro u v s z; simp only [w,ww]; bil; simp only [← rep_tp sm _ _ u v s z]; simp only [Submodule.coe_sum,Finset.sum_apply,Submodule.coe_add,Pi.add_apply]) Zf
    fun g i => le_trans (le_of_eq (by unfold QF; sc; ring)) (two g i)
  --> C : ∑ i ∈ range nI, ∑ j ∈ range nI, Zf i j * ∑ t, ∑ u, (ip (if i < MM * MM then (an (orb (po (i % MM)) u)) ((an (orb (po (i / MM)) t)) F) else w (i - MM * MM) t u)) (if j < MM * MM then (an (orb (po (j % MM)) u)) ((an (orb (po (j / MM)) t)) F) else w (j - MM * MM) t u) ≤ ∑ s, ∫ (x : Cf 6), K2 v2 0 1 (fun x => ↑F (zp s x)) x
  have R := rdm MM (fun p => orb (po p)) (fun p q s t a b => by rw [orb_ip,po_on a b]) f
  --> R : RDM MM ((ip F) F) (fun p q => gam F (orb (po p)) (orb (po q))) fun p q r s => Gam F (orb (po p)) (orb (po q)) (orb (po r)) (orb (po s))
  have D := sos R
  --> D : 0 ≤ x0 * (ip F) F + ∑ a ∈ range MM, ∑ b ∈ range MM, x1 a b * gam F (orb (po a)) (orb (po b)) + S4 fun a b c d => x2 a b c d * Gam F (orb (po a)) (orb (po b)) (orb (po c)) (orb (po d))
  have W : ∀ o < 2, 15*(1/(2*WG o)*∑ u, ∑ v, ip (w o u v) (w o u v)) ≤ ∑ j ∈ Js o, gam F (orb (ff j)) (orb (ff j)) := fun o l => by
    --> o : ℕ;  l : o < 2
    --> ⊢ 15 * (1 / (2 * WG o) * ∑ u, ∑ v, (ip (w o u v)) (w o u v)) ≤ ∑ j ∈ Js o, gam F (orb (ff j)) (orb (ff j))
    have p := F25.1 o l
    --> p : 0 < WG o
    have := wbound f (Js o) ff gg _ p (WG_eq o) (w o) fun _ _ => rfl
    --> this : 15 * ∑ u, ∑ v, (ip (w o u v)) (w o u v) ≤ 2 * WG o * ∑ j ∈ Js o, gam F (orb (ff j)) (orb (ff j))
    field_simp; /-> ⊢ 15 * ∑ u, ∑ v, (ip (w o u v)) (w o u v) ≤ 2 * WG o * ∑ j ∈ Js o, gam F (orb (ff j)) (orb (ff j)) -/ linarith
  clear_value w
  have J : ∑ j ∈ Js 0, gam F (orb (ff j)) (orb (ff j))+∑ j ∈ Js 1, gam F (orb (ff j)) (orb (ff j)) ≤ ∑ j ∈ range nj, gam F (orb (ff j)) (orb (ff j)) := by
    simp only [Js,sum_filter,← sum_add_distrib]; refine sum_le_sum fun j _ => ?_
    --> j : ℕ;  x✝ : j ∈ range nj
    --> ⊢ ((if ja j = 0 then gam F (orb (ff j)) (orb (ff j)) else 0) + if ja j = 1 then gam F (orb (ff j)) (orb (ff j)) else 0) ≤ gam F (orb (ff j)) (orb (ff j))
    have : 0 ≤ gam F (orb (ff j)) (orb (ff j)) := mul_nonneg (by simp) (sum_nonneg fun _ _ => ipp _)
    split_ifs <;> first | omega | linarith
  have z : ∀ m (i : Fin m) j, ¬i.1 = m+j ∧ ¬m+j = i.1 := by omega
  have y : ∀ m j : ℕ, ¬m+j < m := by omega
  simp only [sum_range_add] at B
  simp only [sum_range,N2,ke,z,y,Fin.is_lt,and_true,and_false,if_true,if_false,po_vec,ff_vec,zero_mul,sum_const_zero,add_zero,zero_add,Nat.add_left_cancel_iff,Fin.val_inj,Nat.cast_ite,Nat.cast_zero,Nat.cast_one,ite_mul,one_mul,sum_ite_eq,mem_univ] at B J D
  --> B : (∑ x, ∑ x_1, x1 ↑x ↑x_1 * gam F (orb (po ↑x)) (orb (po ↑x_1)) + ∑ x, if ↑x ∈ range nj then gam F (orb (ff ↑x)) (orb (ff ↑x)) else 0) ≤ …
  --> J : … ≤ ∑ i, gam F (orb (ff ↑i)) (orb (ff ↑i))
  --> D : 0 ≤ x0 * (ip F) F + ∑ i, ∑ i_1, x1 ↑i ↑i_1 * gam F (orb (po ↑i)) (orb (po ↑i_1)) + …
  simp only [nI,sum_range_add] at C
  simp only [sum_range,Zf,z,y,Fin.is_lt,and_true,and_false,if_true,if_false,zero_mul,sum_const_zero,add_zero,zero_add,Nat.add_left_cancel_iff,Fin.val_inj,ite_mul,sum_ite_eq,mem_univ,Nat.add_sub_cancel_left,neg_div] at C
  --> C : (∑ x, ∑ x_1, (x2 (↑x / MM) (↑x % MM) (↑x_1 / MM) (↑x_1 % MM) + x2 (↑x % MM) (↑x / MM) (↑x_1 % MM) (↑x_1 / MM)) * ∑ x_2, ∑ x_3, (ip ((an (orb (po (↑x % MM)) x_3)) ((an (orb (po (↑x / MM)) x_2)) F))) ((an (orb (po (↑x_1 % MM)) x_3)) ((an (orb (po (↑x_1 / MM)) x_2)) F)) + ∑ i, if ↑i ∈ range 2 then -(1 / (2 * WG ↑i)) * ∑ x, ∑ x_1, (ip (w (↑i) x x_1)) (w (↑i) x x_1) else 0) ≤ …
  have X := S4e fun p q r s => (x2 p q r s+x2 q p s r)*∑ t, ∑ u, ip (an (orb (po q) u) (an (orb (po p) t) F)) (an (orb (po s) u) (an (orb (po r) t) F))
  --> X : ∑ I ∈ range (MM * MM), ∑ J ∈ range (MM * MM), (x2 (I / MM) (I % MM) (J / MM) (J % MM) + x2 (I % MM) (I / MM) (J % MM) (J / MM)) * ∑ t, ∑ u, (ip ((an (orb (po (I % MM)) u)) ((an (orb (po (I / MM)) t)) F))) ((an (orb (po (J % MM)) u)) ((an (orb (po (J / MM)) t)) F)) = S4 fun p q r s => (x2 p q r s + x2 q p s r) * ∑ t, ∑ u, (ip ((an (orb (po q) u)) ((an (orb (po p) t)) F))) ((an (orb (po s) u)) ((an (orb (po r) t)) F))
  simp only [sum_range] at X; rw [X,Fin.sum_univ_two] at C
  --> C : (S4 fun p q r s => (x2 p q r s + x2 q p s r) * ∑ t, ∑ u, (ip ((an (orb (po q) u)) ((an (orb (po p) t)) F))) ((an (orb (po s) u)) ((an (orb (po r) t)) F))) + ((if ↑0 ∈ range 2 then -(1 / (2 * WG ↑0)) * ∑ x, ∑ x_1, (ip (w (↑0) x x_1)) (w (↑0) x x_1) else 0) + if ↑1 ∈ range 2 then -(1 / (2 * WG ↑1)) * ∑ x, ∑ x_1, (ip (w (↑1) x x_1)) (w (↑1) x x_1) else 0) ≤ …
  --> X : ∑ i, ∑ i_1, (x2 (↑i / MM) (↑i % MM) (↑i_1 / MM) (↑i_1 % MM) + x2 (↑i % MM) (↑i / MM) (↑i_1 % MM) (↑i_1 / MM)) * ∑ t, ∑ u, (ip ((an (orb (po (↑i % MM)) u)) ((an (orb (po (↑i / MM)) t)) F))) ((an (orb (po (↑i_1 % MM)) u)) ((an (orb (po (↑i_1 / MM)) t)) F)) = …
  have Y : (S4 fun a b c d => x2 a b c d*Gam F (orb (po a)) (orb (po b)) (orb (po c)) (orb (po d))) = S4 fun a b c d => x2 b a d c*Gam F (orb (po a)) (orb (po b)) (orb (po c)) (orb (po d)) := by
    rw [S4a,S4c]; congr 1; funext a b c d; /-> a b c d : ℕ  ⊢ x2 b a d c * Gam F (orb (po b)) (orb (po a)) (orb (po d)) (orb (po c)) = … -/ exact congrArg _ (R.sy ..)
  simp only [S4,Gam,mul_left_comm _ (30:ℝ),← mul_sum,add_mul,sum_add_distrib,Fin.val_zero,Fin.val_one] at C D Y
  --> D : 0 ≤ … + 30 * ∑ i, ∑ i_1, ∑ i_2, ∑ i_3, x2 ↑i ↑i_1 ↑i_2 ↑i_3 * ∑ u, ∑ v, (ip ((an (orb (po ↑i_1) v)) ((an (orb (po ↑i) u)) F))) ((an (orb (po ↑i_3) v)) ((an (orb (po ↑i_2) u)) F))
  --> Y : 30 * ∑ i, ∑ i_1, ∑ i_2, ∑ i_3, x2 ↑i ↑i_1 ↑i_2 ↑i_3 * ∑ u, ∑ v, (ip ((an (orb (po ↑i_1) v)) ((an (orb (po ↑i) u)) F))) ((an (orb (po ↑i_3) v)) ((an (orb (po ↑i_2) u)) F)) = 30 * ∑ i, ∑ i_1, ∑ i_2, ∑ i_3, x2 ↑i_1 ↑i ↑i_3 ↑i_2 * ∑ u, ∑ v, (ip ((an (orb (po ↑i_1) v)) ((an (orb (po ↑i) u)) F))) ((an (orb (po ↑i_3) v)) ((an (orb (po ↑i_2) u)) F))
  rw [if_pos (by decide),if_pos (by decide)] at C
  simp only [mem_range,Fin.is_lt,if_true] at B
  --> B : … + ∑ x, gam F (orb (ff ↑x)) (orb (ff ↑x)) ≤ …
  refine le_of_mul_le_mul_right ?_ n
  --> ⊢ (cE - x0) * (ip F) F ≤ Mol.energy ψ * (ip F) F
  linarith [W 0 (by omega),W 1 (by omega)]
end
section
section Gauss6
open Matrix ProbabilityTheory
abbrev V6 := Fin 6 → ℝ
abbrev M6 := Matrix (Fin 6) (Fin 6) ℝ
def Good (M C : M6) (D : ℝ) : Prop := ∃ (L N : M6) (d : V6), (∀ k, 0 < d k) ∧ L.det = 1 ∧ N*L = 1 ∧ M = L*diagonal d*Lᵀ ∧ C = Nᵀ*diagonal (fun k => (d k)⁻¹)*N ∧ D = ∏ k, d k
def ga (M : M6) (h x : V6) : ℝ := exp (-(x ⬝ᵥ M *ᵥ x)+2*(h ⬝ᵥ x))
lemma marg0 {d : V6} (p : ∀ k, 0 < d k) (l : V6) (v : NNReal) (hv : (v:ℝ) = (∑ k, (d k)⁻¹*l k^2)/2) {F : ℝ → ℝ} (c : Continuous F) :
    ∫ y : V6, (∏ k, exp (-d k*y k^2))*F (l ⬝ᵥ y) = (∏ k, √(π/d k))*∫ z, F z ∂gaussianReal 0 v := by
  let w : V6 → NNReal := fun y => .mk (∏ k, exp (-d k*y k^2)) (by positivity)
  let Z : NNReal := .mk (∏ k, √(π/d k)) (by positivity)
  have dw : Dk fun y => (w y:ℝ) := (Dk.pi fun k => Dk.gau (p k) 0).of (by simp [w])
  have mw : Measurable w := dw.1.measurable.subtype_mk
  have : IsFiniteMeasure (volume.withDensity fun y => w y) := by simpa using isFiniteMeasure_withDensity_ofReal dw.int.2
  have ml : Measurable fun y : V6 => l ⬝ᵥ y := by unfold dotProduct; /-> ⊢ Measurable fun y => ∑ i, l i * y i -/ fun_prop
  have e : (volume.withDensity fun y => w y).map (l ⬝ᵥ ·) = Z • gaussianReal 0 v := Measure.ext_of_charFun (funext fun t => by
    --> t : ℝ
    --> ⊢ charFun (Measure.map (fun x => l ⬝ᵥ x) (ℙ.withDensity fun y => ↑(w y))) t = charFun (Z • gaussianReal 0 v) t
    rw [charFun_apply_real,charFun_apply_real,integral_smul_nnreal_measure,← charFun_apply_real (μ := gaussianReal 0 v),charFun_gaussianReal,integral_map ml.aemeasurable (by fun_prop),integral_withDensity_eq_integral_smul mw]
    --> ⊢ ∫ (x : V6), w x • Complex.exp (↑t * ↑(l ⬝ᵥ x) * Complex.I) ∂ℙ = Z • Complex.exp (↑t * ↑0 * Complex.I - ↑↑v * ↑t ^ 2 / 2)
    refine Eq.trans ?_ ((GaussianFourier.integral_cexp_neg_sum_mul_add (b := fun k => d k) p fun k => t*l k*Complex.I).trans ?_)
    --> ⊢ … = ∫ (v : Fin 6 → ℝ), Complex.exp (-∑ i, ↑(d i) * ↑(v i) ^ 2 + ∑ i, ↑t * ↑(l i) * Complex.I * ↑(v i))
    · ic y; simp only [NNReal.smul_def,w,NNReal.coe_mk,← exp_sum,Complex.real_smul,Complex.ofReal_exp,← Complex.exp_add]; congr 1
      --> y : V6
      --> ⊢ ↑(∑ x, -d x * y x ^ 2) + ↑t * ↑(l ⬝ᵥ y) * Complex.I = -∑ i, ↑(d i) * ↑(y i) ^ 2 + ∑ i, ↑t * ↑(l i) * Complex.I * ↑(y i)
      simp [dotProduct,Fin.sum_univ_six]; /-> ⊢ ↑t * (↑(l 0) * ↑(y 0) + ↑(l 1) * ↑(y 1) + ↑(l 2) * ↑(y 2) + ↑(l 3) * ↑(y 3) + ↑(l 4) * ↑(y 4) + ↑(l 5) * ↑(y 5)) * Complex.I = ↑t * ↑(l 0) * Complex.I * ↑(y 0) + ↑t * ↑(l 1) * Complex.I * ↑(y 1) + ↑t * ↑(l 2) * Complex.I * ↑(y 2) + ↑t * ↑(l 3) * Complex.I * ↑(y 3) + ↑t * ↑(l 4) * Complex.I * ↑(y 4) + ↑t * ↑(l 5) * Complex.I * ↑(y 5) -/ ring
    --> ⊢ ∏ i, (↑π / ↑(d i)) ^ (1 / 2) * Complex.exp ((↑t * ↑(l i) * Complex.I) ^ 2 / (4 * ↑(d i))) = …
    · simp only [NNReal.smul_def,Z,NNReal.coe_mk,Complex.real_smul,prod_mul_distrib,← Complex.exp_sum,Complex.ofReal_prod]; congr 1
      --> ⊢ ∏ x, (↑π / ↑(d x)) ^ (1 / 2) = ∏ i, ↑√(π / d i)
      · refine prod_congr rfl fun k _ => ?_; have := p k; rw [sqrt_eq_rpow,Complex.ofReal_cpow (by positivity)]; /-> k : Fin 6;  x✝ : k ∈ univ;  this : 0 < d k  ⊢ (↑π / ↑(d k)) ^ (1 / 2) = ↑(π / d k) ^ ↑(1 / 2) -/ simp
      --> ⊢ Complex.exp (∑ x, (↑t * ↑(l x) * Complex.I) ^ 2 / (4 * ↑(d x))) = …
      · congr 1; rw [hv]; simp [mul_pow,Fin.sum_univ_six]; /-> ⊢ -(↑t ^ 2 * ↑(l 0) ^ 2) / (4 * ↑(d 0)) + -(↑t ^ 2 * ↑(l 1) ^ 2) / (4 * ↑(d 1)) + -(↑t ^ 2 * ↑(l 2) ^ 2) / (4 * ↑(d 2)) + -(↑t ^ 2 * ↑(l 3) ^ 2) / (4 * ↑(d 3)) + -(↑t ^ 2 * ↑(l 4) ^ 2) / (4 * ↑(d 4)) + -(↑t ^ 2 * ↑(l 5) ^ 2) / (4 * ↑(d 5)) = -(((↑(d 0))⁻¹ * ↑(l 0) ^ 2 + (↑(d 1))⁻¹ * ↑(l 1) ^ 2 + (↑(d 2))⁻¹ * ↑(l 2) ^ 2 + (↑(d 3))⁻¹ * ↑(l 3) ^ 2 + (↑(d 4))⁻¹ * ↑(l 4) ^ 2 + (↑(d 5))⁻¹ * ↑(l 5) ^ 2) / 2 * ↑t ^ 2 / 2) -/ ring)
  have := congrArg (fun μ => ∫ z, F z ∂μ) e
  --> this : ∫ (z : ℝ), F z ∂Measure.map (fun x => l ⬝ᵥ x) (ℙ.withDensity fun y => ↑(w y)) = ∫ (z : ℝ), F z ∂Z • gaussianReal 0 v
  simp only [integral_smul_nnreal_measure] at this
  --> this : … = Z • ∫ (z : ℝ), F z ∂gaussianReal 0 v
  rwa [integral_map ml.aemeasurable c.aestronglyMeasurable,integral_withDensity_eq_integral_smul mw] at this
lemma qd (L : M6) (d x : V6) : x ⬝ᵥ (Lᵀ*diagonal d*L) *ᵥ x = ∑ k, d k*(L *ᵥ x) k^2 := by
  rw [← mulVec_mulVec,← mulVec_mulVec,dotProduct_mulVec,vecMul_transpose]; simp only [dotProduct,mulVec_diagonal]; sc; /-> x✝¹ : Fin 6;  x✝ : x✝¹ ∈ univ  ⊢ (L *ᵥ x) x✝¹ * (d x✝¹ * (L *ᵥ x) x✝¹) = d x✝¹ * (L *ᵥ x) x✝¹ ^ 2 -/ ring
def ZZ (C : M6) (D : ℝ) (h : V6) : ℝ := √π^6/√D*exp (h ⬝ᵥ C *ᵥ h)
@[fun_prop] lemma Gr.ev {ι} [Fintype ι] (i : ι) : Gr fun x : ι → ℝ => x i := .lin (by fun_prop) fun x => norm_le_pi_norm x i
lemma Gr.dot (l : V6) : Gr fun x : V6 => l ⬝ᵥ x := Gr.sum _ fun i _ => (Gr.const _).mul (.ev i)
def hk (h : V6) (k : Fin 3) : V6 := if k = 2 then h else 0
def G6 (M : M6) (h : V6) (x : Cf 6) : ℝ := ∏ k, ga M (hk h k) fun i => x i k
def trL : Cf 6 ≃L[ℝ] (Fin 3 → V6) := LinearEquiv.toContinuousLinearEquiv
  { toFun := fun x k i => x i k, invFun := fun y i => WithLp.toLp 2 fun k => y k i, map_add' := fun _ _ => rfl, map_smul' := fun _ _ => rfl, left_inv := fun _ => rfl, right_inv := fun _ => rfl }
instance : (volume : Measure V6).IsAddHaarMeasure := Measure.pi.isAddHaarMeasure _
instance : (volume : Measure (Fin 3 → V6)).IsAddHaarMeasure := Measure.pi.isAddHaarMeasure _
lemma ex_c : ∃ c > 0, ∀ f : Fin 3 → V6 → ℝ, ∫ x : Cf 6, ∏ k, f k (fun i => x i k) = c*∏ k, ∫ y, f k y := by
  have : (volume.map trL).IsAddHaarMeasure := trL.toAddEquiv.isAddHaarMeasure_map volume trL.continuous trL.symm.continuous
  refine ⟨(volume.map trL).addHaarScalarFactor volume,Measure.addHaarScalarFactor_pos_of_isAddHaarMeasure _ _,fun f => ?_⟩
  --> f : Fin 3 → V6 → ℝ  ⊢ … = ↑((Measure.map ⇑trL ℙ).addHaarScalarFactor ℙ) * ∏ k, ∫ (y : V6), f k y
  have := congrArg (fun μ => ∫ y : Fin 3 → V6, ∏ k, f k (y k) ∂μ) (Measure.isAddLeftInvariant_eq_smul (volume.map trL) volume)
  --> this : ∫ (y : Fin 3 → V6), ∏ k, f k (y k) ∂Measure.map ⇑trL ℙ = ∫ (y : Fin 3 → V6), ∏ k, f k (y k) ∂(Measure.map ⇑trL ℙ).addHaarScalarFactor ℙ • ℙ
  simp only [integral_smul_nnreal_measure,integral_fintype_prod_volume_eq_prod] at this
  --> this : … = … • ∏ i, ∫ (x : V6), f i x
  exact (trL.toHomeomorph.measurableEmbedding.integral_map fun y => ∏ k, f k (y k)).symm.trans this
def c6 := ex_c.choose
lemma c6p : 0 < c6 := ex_c.choose_spec.1
lemma dk6 {f : Fin 3 → V6 → ℝ} (h : ∀ k, Dk (f k)) : Dk fun x : Cf 6 => ∏ k, f k fun i => x i k := (Dk.pi h).cl trL trL.continuous trL.symm fun _ => rfl
lemma tint {s : ℝ} (p : 0 < s) (d : ℝ) : IntegrableOn (fun t => (1/√(1+t^2*s))^3*exp (-(t^2/(1+t^2*s))*d^2)) (Set.Ioi 0) ∧
    ∫ t in Set.Ioi 0, (1/√(1+t^2*s))^3*exp (-(t^2/(1+t^2*s))*d^2) = Numerics.boys 0 (d*d/s)/√s := by
  have c : Continuous fun u : ℝ => exp (-(d*d/s)*u^2) := by fun_prop
  have P := fun u => (c.integral_hasStrictDerivAt 0 u).hasDerivAt
  --> P : ∀ (u : ℝ), HasDerivAt (fun u => ∫ (x : ℝ) in 0..u, rexp (-(d * d / s) * x ^ 2)) (rexp (-(d * d / s) * u ^ 2)) u
  have D : ∀ t ∈ Set.Ici (0:ℝ), HasDerivAt (fun t => (∫ u in 0..sin (arctan (t*√s)), exp (-(d*d/s)*u^2))/√s) ((1/√(1+t^2*s))^3*exp (-(t^2/(1+t^2*s))*d^2)) t := fun t _ =>
    (((P _).comp t ((hasDerivAt_id' t).mul_const √s).arctan.sin).div_const _).congr_deriv (by
      --> t : ℝ;  x✝ : t ∈ Set.Ici 0
      --> ⊢ rexp (-(d * d / s) * sin (arctan (t * √s)) ^ 2) * (cos (arctan (t * √s)) * (1 / (1 + (t * √s) ^ 2) * (1 * √s))) / √s = …
      have q : 0 < 1+t^2*s := by positivity
      simp only [sin_arctan,cos_arctan,pow_succ _ 2,div_pow,mul_pow,sq_sqrt p.le,sq_sqrt q.le]; /-> ⊢ rexp (-(d * d / s) * (t ^ 2 * s / (1 + t ^ 2 * s))) * (1 / √(1 + t ^ 2 * s) * (1 / (1 + t ^ 2 * s) * (1 * √s))) / √s = 1 ^ 2 / (1 + t ^ 2 * s) * (1 / √(1 + t ^ 2 * s)) * … -/ field_simp)
  have T := ((P _).continuousAt.tendsto.comp ((continuous_sin.tendsto _).comp ((tendsto_arctan_atTop.mono_right nhdsWithin_le_nhds).comp (tendsto_id.atTop_mul_const (sqrt_pos.2 p))))).div_const √s
  --> T : Tendsto (fun a => ((fun u => ∫ (x : ℝ) in 0..u, rexp (-(d * d / s) * x ^ 2)) ∘ sin ∘ arctan ∘ fun x => id x * √s) a / √s) atTop (𝓝 ((∫ (x : ℝ) in 0..sin (π / 2), rexp (-(d * d / s) * x ^ 2)) / √s))
  exact ⟨integrableOn_Ioi_deriv_of_nonneg' D (fun _ _ => by positivity) T,by rw [integral_Ioi_of_hasDerivAt_of_nonneg' D (fun _ _ => by positivity) T]; /-> ⊢ (∫ (x : ℝ) in 0..sin (π / 2), rexp (-(d * d / s) * x ^ 2)) / √s - (∫ (u : ℝ) in 0..sin (arctan (0 * √s)), rexp (-(d * d / s) * u ^ 2)) / √s = Numerics.boys 0 (d * d / s) / √s -/ simp [Numerics.boys]⟩
def Z3 (C : M6) (D : ℝ) (h : V6) : ℝ := c6*√π^18*(1/√D^3*exp (h ⬝ᵥ C *ᵥ h))
namespace Good
variable {M C : M6} {D : ℝ} (G : Good M C D)
include G
lemma sy : Mᵀ = M ∧ Cᵀ = C := by obtain ⟨L,N,d,p,t,i,rfl,rfl,-⟩ := G; /-> L N : M6;  d : V6;  p : ∀ (k : Fin 6), 0 < d k;  t : det L = 1;  i : N * L = 1  ⊢ (L * diagonal d * Lᵀ)ᵀ = L * diagonal d * Lᵀ ∧ ((Nᵀ * diagonal fun k => (d k)⁻¹) * N)ᵀ = (Nᵀ * diagonal fun k => (d k)⁻¹) * N -/ simp [Matrix.mul_assoc]
lemma cm (x) : M *ᵥ C *ᵥ x = x := by
  obtain ⟨L,N,d,p,t,i,rfl,rfl,-⟩ := G
  --> L N : M6;  d : V6;  p : ∀ (k : Fin 6), 0 < d k;  t : det L = 1;  i : N * L = 1
  --> ⊢ (L * diagonal d * Lᵀ) *ᵥ ((Nᵀ * diagonal fun k => (d k)⁻¹) * N) *ᵥ x = x
  simp only [← mulVec_mulVec]
  --> ⊢ L *ᵥ diagonal d *ᵥ Lᵀ *ᵥ Nᵀ *ᵥ (diagonal fun k => (d k)⁻¹) *ᵥ N *ᵥ x = x
  rw [mulVec_mulVec _ Lᵀ,← transpose_mul,i,transpose_one,one_mulVec,mulVec_mulVec _ (diagonal d)]
  --> ⊢ L *ᵥ (diagonal d * diagonal fun k => (d k)⁻¹) *ᵥ N *ᵥ x = x
  simp [(p _).ne',mul_eq_one_comm.1 i]
lemma csy (x y) : x ⬝ᵥ C *ᵥ y = y ⬝ᵥ C *ᵥ x := by rw [dotProduct_mulVec,← mulVec_transpose,G.sy.2,dotProduct_comm]
lemma pos {l} (h : l ≠ 0) : 0 < l ⬝ᵥ C *ᵥ l := by
  obtain ⟨L,N,d,p,t,i,-,rfl,-⟩ := G
  --> L N : M6;  d : V6;  p : ∀ (k : Fin 6), 0 < d k;  t : det L = 1;  i : N * L = 1
  --> ⊢ 0 < l ⬝ᵥ ((Nᵀ * diagonal fun k => (d k)⁻¹) * N) *ᵥ l
  obtain ⟨k,e⟩ := Function.ne_iff.1 (show N *ᵥ l ≠ 0 from fun z => h (by simpa [mul_eq_one_comm.1 i] using congrArg (L *ᵥ ·) z))
  --> k : Fin 6;  e : (N *ᵥ l) k ≠ 0 k
  rw [qd]; /-> ⊢ 0 < ∑ k, (d k)⁻¹ * (N *ᵥ l) k ^ 2 -/ exact sum_pos' (fun k _ => by have := p k; positivity) ⟨k,mem_univ _,mul_pos (inv_pos.2 (p k)) (sq_pos_iff.2 e)⟩
lemma marg (h : V6) : Dk (ga M h) ∧ ∀ l : V6, ∃ v : NNReal, (v:ℝ) = l ⬝ᵥ C *ᵥ l/2 ∧ ∀ F : ℝ → ℝ, Continuous F →
    ∫ x, ga M h x*F (l ⬝ᵥ x) = ZZ C D h*∫ z, F (z+l ⬝ᵥ C *ᵥ h) ∂gaussianReal 0 v := by
  have a := G.cm h
  --> a : M *ᵥ C *ᵥ h = h
  have b : (C *ᵥ h) ᵥ* M = h := by rw [← mulVec_transpose,G.sy.1,a]
  unfold ZZ; generalize C *ᵥ h = μ at *
  --> μ : Fin 6 → ℝ;  a : M *ᵥ μ = h;  b : μ ᵥ* M = h
  --> ⊢ Dk (ga M h) ∧ ∀ (l : V6), ∃ v, ↑v = l ⬝ᵥ C *ᵥ l / 2 ∧ ∀ (F : ℝ → ℝ), Continuous F → ∫ (x : V6), ga M h x * F (l ⬝ᵥ x) = √π ^ 6 / √D * rexp (h ⬝ᵥ μ) * ∫ (z : ℝ), F (z + l ⬝ᵥ μ) ∂gaussianReal 0 v
  have e : ∀ x, ga M h x = exp (h ⬝ᵥ μ)*exp (-((x-μ) ⬝ᵥ M *ᵥ (x-μ))) := fun x => by
    --> x : V6  ⊢ ga M h x = rexp (h ⬝ᵥ μ) * rexp (-((x - μ) ⬝ᵥ M *ᵥ (x - μ)))
    rw [ga,← exp_add]; congr 1; simp only [mulVec_sub,dotProduct_sub,sub_dotProduct,a,dotProduct_mulVec μ,b,dotProduct_comm _ h]; /-> ⊢ -(x ⬝ᵥ M *ᵥ x) + 2 * h ⬝ᵥ x = h ⬝ᵥ μ + -(x ⬝ᵥ M *ᵥ x - h ⬝ᵥ x - (h ⬝ᵥ x - h ⬝ᵥ μ)) -/ ring
  obtain ⟨L,N,d,p,t,i,rfl,rfl,rfl⟩ := G
  --> L N : M6;  d : V6;  p : ∀ (k : Fin 6), 0 < d k;  t : det L = 1;  i : N * L = 1
  --> a : (L * diagonal d * Lᵀ) *ᵥ μ = h;  b : μ ᵥ* (L * diagonal d * Lᵀ) = h
  --> e : ∀ (x : V6), ga (L * diagonal d * Lᵀ) h x = rexp (h ⬝ᵥ μ) * rexp (-((x - μ) ⬝ᵥ (L * diagonal d * Lᵀ) *ᵥ (x - μ)))
  --> ⊢ Dk (ga (L * diagonal d * Lᵀ) h) ∧ ∀ (l : V6), ∃ v, ↑v = l ⬝ᵥ ((Nᵀ * diagonal fun k => (d k)⁻¹) * N) *ᵥ l / 2 ∧ ∀ (F : ℝ → ℝ), Continuous F → ∫ (x : V6), ga (L * diagonal d * Lᵀ) h x * F (l ⬝ᵥ x) = √π ^ 6 / √(∏ k, d k) * rexp (h ⬝ᵥ μ) * …
  have q := qd Lᵀ d; rw [transpose_transpose] at q
  --> q : ∀ (x : V6), x ⬝ᵥ (L * diagonal d * Lᵀ) *ᵥ x = ∑ k, d k * (Lᵀ *ᵥ x) k ^ 2
  simp only [q,← sum_neg_distrib,exp_sum,← neg_mul] at e
  --> e : ∀ (x : V6), ga (L * diagonal d * Lᵀ) h x = rexp (h ⬝ᵥ μ) * ∏ x_1, rexp (-d x_1 * (Lᵀ *ᵥ (x - μ)) x_1 ^ 2)
  have j : ∀ x, Nᵀ *ᵥ Lᵀ *ᵥ x = x := fun x => by rw [mulVec_mulVec,← transpose_mul,mul_eq_one_comm.1 i]; /-> x : Fin 6 → ℝ  ⊢ 1ᵀ *ᵥ x = x -/ simp
  constructor
  --> ⊢ Dk (ga (L * diagonal d * Lᵀ) h)
  · exact ((((Dk.pi fun k => Dk.gau (p k) 0).cl (Lᵀ *ᵥ ·) (by fun_prop) Nᵀ.mulVecLin.toContinuousLinearMap j).comp (L := fun x => x-μ) (by fun_prop) 1 ‖μ‖ (by simp) fun x => by simpa using norm_add_le (x-μ) μ).mul (.const (exp (h ⬝ᵥ μ)))).of fun x => by simp only [e,sub_zero]
  --> ⊢ ∀ (l : V6), ∃ v, ↑v = l ⬝ᵥ ((Nᵀ * diagonal fun k => (d k)⁻¹) * N) *ᵥ l / 2 ∧ ∀ (F : ℝ → ℝ), Continuous F → ∫ (x : V6), ga (L * diagonal d * Lᵀ) h x * F (l ⬝ᵥ x) = √π ^ 6 / √(∏ k, d k) * rexp (h ⬝ᵥ μ) * ∫ (z : ℝ), F (z + l ⬝ᵥ μ) ∂gaussianReal 0 v
  intro l; rw [qd]
  --> l : V6  ⊢ ∃ v, ↑v = (∑ k, (d k)⁻¹ * (N *ᵥ l) k ^ 2) / 2 ∧ …
  refine ⟨.mk _ (div_nonneg (sum_nonneg fun k _ => by have := p k; positivity) zero_le_two),rfl,fun F c => ?_⟩
  --> F : ℝ → ℝ;  c : Continuous F
  --> ⊢ … = … * ∫ (z : ℝ), F (z + l ⬝ᵥ μ) ∂gaussianReal 0 (NNReal.mk ((∑ i, (d i)⁻¹ * (N *ᵥ l) i ^ 2) / 2) ⋯)
  have m := marg0 p (N *ᵥ l) (.mk ((∑ k, (d k)⁻¹*(N *ᵥ l) k^2)/2) (div_nonneg (sum_nonneg fun k _ => by have := p k; positivity) zero_le_two)) rfl (F := fun z => F (z+l ⬝ᵥ μ)) (by fun_prop)
  --> m : ∫ (y : V6), (∏ k, rexp (-d k * y k ^ 2)) * F (N *ᵥ l ⬝ᵥ y + l ⬝ᵥ μ) = (∏ k, √(π / d k)) * ∫ (z : ℝ), F (z + l ⬝ᵥ μ) ∂gaussianReal 0 (NNReal.mk ((∑ k, (d k)⁻¹ * (N *ᵥ l) k ^ 2) / 2) ⋯)
  have z : ∏ k, √(π/d k) = √π^6/√(∏ k, d k) := by simp [sqrt_div pi_pos.le,sqrt_prod _ fun k _ => (p k).le]
  have v : volume.map (toLin' Lᵀ) = volume := by rw [map_matrix_volume_pi_eq_smul_volume_pi (by simp [t])]; /-> ⊢ ENNReal.ofReal |Lᵀ.det⁻¹| • ℙ = ℙ -/ simp [t]
  rw [z,← v,integral_map (LinearMap.continuous_on_pi _).aemeasurable (Continuous.aestronglyMeasurable (by unfold dotProduct; fun_prop))] at m
  --> m : ∫ (x : Fin 6 → ℝ), (∏ k, rexp (-d k * (toLin' Lᵀ) x k ^ 2)) * F (N *ᵥ l ⬝ᵥ (toLin' Lᵀ) x + l ⬝ᵥ μ) = √π ^ 6 / √(∏ k, d k) * …
  rw [mul_comm _ (exp _),mul_assoc (exp _),← m,← integral_const_mul,← integral_add_right_eq_self _ μ]; ic x
  --> x : Fin 6 → ℝ
  --> ⊢ ga (L * diagonal d * Lᵀ) h (x + μ) * F (l ⬝ᵥ (x + μ)) = rexp (h ⬝ᵥ μ) * ((∏ k, rexp (-d k * (toLin' Lᵀ) x k ^ 2)) * F (N *ᵥ l ⬝ᵥ (toLin' Lᵀ) x + l ⬝ᵥ μ))
  rw [e]; simp only [add_sub_cancel_right,toLin'_apply,dotProduct_add,mul_assoc]
  --> ⊢ rexp (h ⬝ᵥ μ) * ((∏ x_1, rexp (-d x_1 * (Lᵀ *ᵥ x) x_1 ^ 2)) * F (l ⬝ᵥ x + l ⬝ᵥ μ)) = rexp (h ⬝ᵥ μ) * ((∏ k, rexp (-d k * (Lᵀ *ᵥ x) k ^ 2)) * F (N *ᵥ l ⬝ᵥ Lᵀ *ᵥ x + l ⬝ᵥ μ))
  rw [← vecMul_transpose N,← dotProduct_mulVec,j]
lemma i0 (h) : ∫ x, ga M h x = ZZ C D h := by
  obtain ⟨v,-,e⟩ := (G.marg h).2 0; /-> v : NNReal;  e : ∀ (F : ℝ → ℝ), Continuous F → ∫ (x : V6), ga M h x * F (0 ⬝ᵥ x) = ZZ C D h * ∫ (z : ℝ), F (z + 0 ⬝ᵥ C *ᵥ h) ∂gaussianReal 0 v -/ simpa using e (fun _ => 1) continuous_const
lemma i2 (h l : V6) (m : ℝ) : HI (fun x => ga M h x*(l ⬝ᵥ x-m)^2) (ZZ C D h*(l ⬝ᵥ C *ᵥ l/2+(l ⬝ᵥ C *ᵥ h-m)^2)) := by
  refine ⟨((G.marg h).1.mul' (((Gr.dot l).sub (.const m)).pow 2)).int,?_⟩
  --> ⊢ ∫ (x : V6), (fun x => ga M h x * (l ⬝ᵥ x - m) ^ 2) x = ZZ C D h * (l ⬝ᵥ C *ᵥ l / 2 + (l ⬝ᵥ C *ᵥ h - m) ^ 2)
  obtain ⟨v,s,e⟩ := (G.marg h).2 l
  --> v : NNReal;  s : ↑v = l ⬝ᵥ C *ᵥ l / 2
  --> e : ∀ (F : ℝ → ℝ), Continuous F → ∫ (x : V6), ga M h x * F (l ⬝ᵥ x) = ZZ C D h * ∫ (z : ℝ), F (z + l ⬝ᵥ C *ᵥ h) ∂gaussianReal 0 v
  rw [e (fun z => (z-m)^2) (by fun_prop),← s]; congr 1; simp only [add_sub_assoc]; generalize l ⬝ᵥ C *ᵥ h-m = a
  --> a : ℝ  ⊢ ∫ (z : ℝ), (z + a) ^ 2 ∂gaussianReal 0 v = ↑v + a ^ 2
  have := variance_eq_sub (memLp_id_gaussianReal' (μ := 0+a) (v := v) 2 (by simp))
  --> this : Var[id; gaussianReal (0 + a) v] = ∫ (x : ℝ), (id ^ 2) x ∂gaussianReal (0 + a) v - (∫ (x : ℝ), id x ∂gaussianReal (0 + a) v) ^ 2
  simp only [variance_id_gaussianReal,Pi.pow_apply,id,integral_id_gaussianReal] at this
  --> this : ↑v = ∫ (x : ℝ), x ^ 2 ∂gaussianReal (0 + a) v - (0 + a) ^ 2
  rw [← gaussianReal_map_add_const,integral_map (by fun_prop) (by fun_prop)] at this; /-> this : ↑v = ∫ (x : ℝ), (x + a) ^ 2 ∂gaussianReal 0 v - (0 + a) ^ 2 -/ linarith
lemma ie (h : V6) {l} (n : l ≠ 0) (m t : ℝ) : ∫ x, ga M h x*exp (-t^2*(l ⬝ᵥ x-m)^2) = ZZ C D h*(1/√(1+t^2*(l ⬝ᵥ C *ᵥ l))*exp (-(t^2/(1+t^2*(l ⬝ᵥ C *ᵥ l)))*(l ⬝ᵥ C *ᵥ h-m)^2)) := by
  obtain ⟨v,hs,e⟩ := (G.marg h).2 l
  --> v : NNReal;  hs : ↑v = l ⬝ᵥ C *ᵥ l / 2
  --> e : ∀ (F : ℝ → ℝ), Continuous F → ∫ (x : V6), ga M h x * F (l ⬝ᵥ x) = ZZ C D h * ∫ (z : ℝ), F (z + l ⬝ᵥ C *ᵥ h) ∂gaussianReal 0 v
  have p := G.pos n
  --> p : 0 < l ⬝ᵥ C *ᵥ l
  rw [e (fun z => exp (-t^2*(z-m)^2)) (by fun_prop)]; congr 1; simp only [add_sub_assoc]; generalize l ⬝ᵥ C *ᵥ h-m = a; generalize l ⬝ᵥ C *ᵥ l = s at *
  --> a s : ℝ;  hs : ↑v = s / 2;  p : 0 < s
  --> ⊢ ∫ (z : ℝ), rexp (-t ^ 2 * (z + a) ^ 2) ∂gaussianReal 0 v = 1 / √(1 + t ^ 2 * s) * rexp (-(t ^ 2 / (1 + t ^ 2 * s)) * a ^ 2)
  rw [integral_gaussianReal_eq_integral_smul (by rintro rfl; simp at hs; linarith),((master (inv_pos.2 p) (sq_nonneg t) 0 (-a) 0 0).mul (√(2*π*(s/2)))⁻¹).eq fun x => by
    --> x : ℝ
    --> ⊢ gaussianPDFReal 0 v x • rexp (-t ^ 2 * (x + a) ^ 2) = (√(2 * π * (s / 2)))⁻¹ * (Hh s⁻¹ (x - 0) 0 * Hh (t ^ 2) (x - -a) 0)
    simp only [gaussianPDFReal,hs,Hh0,smul_eq_mul,sub_neg_eq_add]; /-> ⊢ (√(2 * π * (s / 2)))⁻¹ * rexp (-(x - 0) ^ 2 / (2 * (s / 2))) * rexp (-t ^ 2 * (x + a) ^ 2) = (√(2 * π * (s / 2)))⁻¹ * (rexp (-s⁻¹ * (x - 0) ^ 2) * rexp (-t ^ 2 * (x + a) ^ 2)) -/ field_simp]
  --> ⊢ (√(2 * π * (s / 2)))⁻¹ * (√(π / (s⁻¹ + t ^ 2)) * (-1) ^ 0 * Hh (s⁻¹ * t ^ 2 / (s⁻¹ + t ^ 2)) (0 - -a) (0 + 0)) = …
  rw [add_zero,Hh0,← mul_assoc]; congr 1
  --> ⊢ (√(2 * π * (s / 2)))⁻¹ * (√(π / (s⁻¹ + t ^ 2)) * (-1) ^ 0) = 1 / √(1 + t ^ 2 * s)
  · rw [← sq_eq_sq₀ (by positivity) (by positivity)]; simp (disch := positivity) only [div_pow,mul_pow,inv_pow,sq_sqrt]; /-> ⊢ (2 * π * (s / 2))⁻¹ * (π / (s⁻¹ + t ^ 2) * ((-1) ^ 0) ^ 2) = 1 ^ 2 / (1 + t ^ 2 * s) -/ field_simp
  --> ⊢ rexp (-(s⁻¹ * t ^ 2 / (s⁻¹ + t ^ 2)) * (0 - -a) ^ 2) = rexp (-(t ^ 2 / (1 + t ^ 2 * s)) * a ^ 2)
  · congr 1; field_simp; /-> ⊢ -(t ^ 2 * (0 - -a) ^ 2) = -(t ^ 2 * a ^ 2) -/ ring
lemma dk (h) : Dk (G6 M h) := dk6 fun _ => (G.marg _).1
lemma p3 (h) (f : Fin 3 → V6 → ℝ) (g : ∀ k, Gr (f k)) (v : Fin 3 → ℝ) (e : ∀ k, ∫ x, ga M (hk h k) x*f k x = ZZ C D (hk h k)*v k) :
    HI (fun x => G6 M h x*∏ k, f k fun i => x i k) (Z3 C D h*∏ k, v k) := by
  simp only [G6,← prod_mul_distrib]
  --> ⊢ HI (fun x => ∏ x_1, (ga M (hk h x_1) fun i => (x i).ofLp x_1) * f x_1 fun i => (x i).ofLp x_1) (Z3 C D h * ∏ k, v k)
  refine ⟨(dk6 fun k => (G.marg _).1.mul' (g k)).int,(ex_c.choose_spec.2 fun k x => ga M (hk h k) x*f k x).trans ?_⟩
  --> ⊢ ex_c.choose * ∏ k, ∫ (y : V6), ga M (hk h k) y * f k y = Z3 C D h * ∏ k, v k
  change c6*_ = _
  --> ⊢ c6 * ∏ k, ∫ (y : V6), ga M (hk h k) y * f k y = Z3 C D h * ∏ k, v k
  simp only [e]; simp [Fin.prod_univ_three,hk,ZZ,Z3]; /-> ⊢ c6 * (√π ^ 6 / √D * v 0 * (√π ^ 6 / √D * v 1) * (√π ^ 6 / √D * rexp (h ⬝ᵥ C *ᵥ h) * v 2)) = c6 * √π ^ 18 * ((√D ^ 3)⁻¹ * rexp (h ⬝ᵥ C *ᵥ h)) * (v 0 * v 1 * v 2) -/ ring
lemma ov (h) : ∫ x, G6 M h x = Z3 C D h := by simpa using (G.p3 h (fun _ _ => 1) (fun _ => .const 1) 1 (by simp [G.i0])).2
lemma kin (h l : V6) (i k) (m : ℝ) : HI (fun x => G6 M h x*(((l ⬝ᵥ fun i => x i k)-m)*(((M i-l) ⬝ᵥ fun i => x i k)-(hk h k i-m))))
    (Z3 C D h*((l i-l ⬝ᵥ C *ᵥ l)/2-(l ⬝ᵥ C *ᵥ hk h k-m)^2)) := by
  have := G.p3 h (fun j x => if j = k then (l ⬝ᵥ x-m)*((M i-l) ⬝ᵥ x-(hk h k i-m)) else 1) (fun j => by split_ifs; /-> j : Fin 3;  h✝ : j = k  ⊢ Gr fun x => (l ⬝ᵥ x - m) * ((M i - l) ⬝ᵥ x - (hk h k i - m)) -/ exacts [((Gr.dot _).sub (.const _)).mul ((Gr.dot _).sub (.const _)),.const 1])
    (fun j => if j = k then (l i-l ⬝ᵥ C *ᵥ l)/2-(l ⬝ᵥ C *ᵥ hk h k-m)^2 else 1) fun j => by
    --> j : Fin 3
    --> ⊢ (∫ (x : V6), ga M (hk h j) x * if j = k then (l ⬝ᵥ x - m) * ((M i - l) ⬝ᵥ x - (hk h k i - m)) else 1) = ZZ C D (hk h j) * if j = k then (l i - l ⬝ᵥ C *ᵥ l) / 2 - (l ⬝ᵥ C *ᵥ hk h k - m) ^ 2 else 1
    split_ifs with e; swap; /-> e : ¬j = k  ⊢ ∫ (x : V6), ga M (hk h j) x * 1 = ZZ C D (hk h j) * 1 -/ simp [G.i0]
    --> e : j = k
    --> ⊢ ∫ (x : V6), ga M (hk h j) x * ((l ⬝ᵥ x - m) * ((M i - l) ⬝ᵥ x - (hk h k i - m))) = ZZ C D (hk h j) * ((l i - l ⬝ᵥ C *ᵥ l) / 2 - (l ⬝ᵥ C *ᵥ hk h k - m) ^ 2)
    rw [e]; generalize hk h k = h
    --> ⊢ ∫ (x : V6), ga M h x * ((l ⬝ᵥ x - m) * ((M i - l) ⬝ᵥ x - (h i - m))) = ZZ C D h * ((l i - l ⬝ᵥ C *ᵥ l) / 2 - (l ⬝ᵥ C *ᵥ h - m) ^ 2)
    rw [((((G.i2 h (M i) (h i)).sub (G.i2 h l m)).sub (G.i2 h (M i-l) (h i-m))).mul (1/2)).eq fun x => by simp only [sub_dotProduct]; /-> x : V6  ⊢ ga M h x * ((l ⬝ᵥ x - m) * (M i ⬝ᵥ x - l ⬝ᵥ x - (h i - m))) = 1 / 2 * (ga M h x * (M i ⬝ᵥ x - h i) ^ 2 - ga M h x * (l ⬝ᵥ x - m) ^ 2 - ga M h x * (M i ⬝ᵥ x - l ⬝ᵥ x - (h i - m)) ^ 2) -/ ring]
    --> ⊢ 1 / 2 * (ZZ C D h * (M i ⬝ᵥ C *ᵥ M i / 2 + (M i ⬝ᵥ C *ᵥ h - h i) ^ 2) - ZZ C D h * (l ⬝ᵥ C *ᵥ l / 2 + (l ⬝ᵥ C *ᵥ h - m) ^ 2) - ZZ C D h * ((M i - l) ⬝ᵥ C *ᵥ (M i - l) / 2 + ((M i - l) ⬝ᵥ C *ᵥ h - (h i - m)) ^ 2)) = …
    have c : ∀ x, M i ⬝ᵥ C *ᵥ x = x i := fun x => congrFun (G.cm x) i
    simp only [mulVec_sub,sub_dotProduct,dotProduct_sub,G.csy l (M i),c]; /-> ⊢ 1 / 2 * (ZZ C D h * (M i i / 2 + (h i - h i) ^ 2) - … - ZZ C D h * ((M i i - l i - (l i - l ⬝ᵥ C *ᵥ l)) / 2 + (h i - l ⬝ᵥ C *ᵥ h - (h i - m)) ^ 2)) = … -/ ring
  --> this : HI (fun x => G6 M h x * ∏ k_1, if k_1 = k then ((l ⬝ᵥ fun i => (x i).ofLp k_1) - m) * (((M i - l) ⬝ᵥ fun i => (x i).ofLp k_1) - (hk h k i - m)) else 1) (Z3 C D h * ∏ k_1, if k_1 = k then (l i - l ⬝ᵥ C *ᵥ l) / 2 - (l ⬝ᵥ C *ᵥ hk h k - m) ^ 2 else 1)
  simpa only [prod_ite_eq',mem_univ,if_true] using this
lemma co (h : V6) {l} (n : l ≠ 0) (m : ℝ) (r : Cf 6 → Space) (c : Continuous r) (e : ∀ x k, r x k = (l ⬝ᵥ fun i => x i k)-if k = 2 then m else 0) :
    ∫ x, 1/‖r x‖*G6 M h x = Z3 C D h*(2/√π/√(l ⬝ᵥ C *ᵥ l)*Numerics.boys 0 ((l ⬝ᵥ C *ᵥ h-m)*(l ⬝ᵥ C *ᵥ h-m)/(l ⬝ᵥ C *ᵥ l))) := by
  have a : ∀ t : ℝ, HI (fun x => G6 M h x*exp (-‖r x‖^2*t^2)) (Z3 C D h*((1/√(1+t^2*(l ⬝ᵥ C *ᵥ l)))^3*exp (-(t^2/(1+t^2*(l ⬝ᵥ C *ᵥ l)))*(l ⬝ᵥ C *ᵥ h-m)^2))) := fun t =>
    (G.p3 h _ (fun k => .gau (sq_nonneg t) ((Gr.dot l).sub (.const _)).1) _ fun k => G.ie _ n (if k = 2 then m else 0) t).of
      (fun x => by simp only [← e,← exp_sum,nsq,Fin.sum_univ_three]; congr 2; ring) (by congr 1; rw [Fin.prod_univ_three]; simp [hk]; /-> t : ℝ  ⊢ (√(1 + t ^ 2 * l ⬝ᵥ C *ᵥ l) ^ 3)⁻¹ * rexp (-(t ^ 2 / (1 + t ^ 2 * l ⬝ᵥ C *ᵥ l) * (l ⬝ᵥ C *ᵥ h - m) ^ 2)) = (√(1 + t ^ 2 * l ⬝ᵥ C *ᵥ l))⁻¹ * (√(1 + t ^ 2 * l ⬝ᵥ C *ᵥ l))⁻¹ * ((√(1 + t ^ 2 * l ⬝ᵥ C *ᵥ l))⁻¹ * rexp (-(t ^ 2 / (1 + t ^ 2 * l ⬝ᵥ C *ᵥ l) * (l ⬝ᵥ C *ᵥ h - m) ^ 2))) -/ ring)
  have T := tint (G.pos n) (l ⬝ᵥ C *ᵥ h-m)
  --> T : IntegrableOn (fun t => (1 / √(1 + t ^ 2 * l ⬝ᵥ C *ᵥ l)) ^ 3 * rexp (-(t ^ 2 / (1 + t ^ 2 * l ⬝ᵥ C *ᵥ l)) * (l ⬝ᵥ C *ᵥ h - m) ^ 2)) (Set.Ioi 0) ℙ ∧ ∫ (t : ℝ) in Set.Ioi 0, (1 / √(1 + t ^ 2 * l ⬝ᵥ C *ᵥ l)) ^ 3 * rexp (-(t ^ 2 / (1 + t ^ 2 * l ⬝ᵥ C *ᵥ l)) * (l ⬝ᵥ C *ᵥ h - m) ^ 2) = Numerics.boys 0 ((l ⬝ᵥ C *ᵥ h - m) * (l ⬝ᵥ C *ᵥ h - m) / l ⬝ᵥ C *ᵥ l) / √(l ⬝ᵥ C *ᵥ l)
  have s := integral_integral_swap (μ := volume.restrict (Set.Ioi 0)) (ν := volume) (f := fun t x => G6 M h x*exp (-‖r x‖^2*t^2))
    ((integrable_prod_iff (Continuous.aestronglyMeasurable (by have := (G.dk h).1; unfold Function.uncurry; fun_prop))).2 ⟨.of_forall fun t => (a t).1,
      (T.1.const_mul _).congr (.of_forall fun t => ((a t).eq fun x => norm_of_nonneg (by simp only [Function.uncurry,G6,ga]; positivity)).symm)⟩)
  --> s : ∫ (x : ℝ) in Set.Ioi 0, ∫ (y : Cf 6), G6 M h y * rexp (-‖r y‖ ^ 2 * x ^ 2) = ∫ (y : Cf 6), ∫ (x : ℝ) in Set.Ioi 0, G6 M h y * rexp (-‖r y‖ ^ 2 * x ^ 2)
  simp only [(a _).2,integral_const_mul,T.2,integral_gaussian_Ioi] at s
  --> s : Z3 C D h * (Numerics.boys 0 ((l ⬝ᵥ C *ᵥ h - m) * (l ⬝ᵥ C *ᵥ h - m) / l ⬝ᵥ C *ᵥ l) / √(l ⬝ᵥ C *ᵥ l)) = ∫ (y : Cf 6), G6 M h y * (√(π / ‖r y‖ ^ 2) / 2)
  trans 2/√π*∫ x, G6 M h x*(√(π/‖r x‖^2)/2)
  --> ⊢ ∫ (x : Cf 6), 1 / ‖r x‖ * G6 M h x = 2 / √π * ∫ (x : Cf 6), G6 M h x * (√(π / ‖r x‖ ^ 2) / 2)
  · rw [← integral_const_mul]; ic x; rw [sqrt_div pi_pos.le,sqrt_sq (by simp)]; /-> x : Cf 6  ⊢ 1 / ‖r x‖ * G6 M h x = 2 / √π * (G6 M h x * (√π / ‖r x‖ / 2)) -/ field_simp
  --> ⊢ 2 / √π * ∫ (x : Cf 6), G6 M h x * (√(π / ‖r x‖ ^ 2) / 2) = …
  · rw [← s]; /-> ⊢ 2 / √π * (Z3 C D h * (… / √(l ⬝ᵥ C *ᵥ l))) = Z3 C D h * (2 / √π / √(l ⬝ᵥ C *ᵥ l) * Numerics.boys 0 ((l ⬝ᵥ C *ᵥ h - m) * (l ⬝ᵥ C *ᵥ h - m) / l ⬝ᵥ C *ᵥ l)) -/ ring
lemma cb (h : V6) {l} (n : l ≠ 0) (m : ℝ) (r : Cf 6 → Space) (c : Continuous r) (e : ∀ x k, r x k = (l ⬝ᵥ fun i => x i k)-if k = 2 then m else 0)
    (q s d w : ℝ) (hs : s = l ⬝ᵥ C *ᵥ l) (hd : d = l ⬝ᵥ C *ᵥ h-m) (hw : w = q*(1/√D^3*exp (h ⬝ᵥ C *ᵥ h))) : q*∫ x, 1/‖r x‖*G6 M h x ≤ c6*√π^18*Numerics.cou s d w := by
  have p := G.pos n; have := c6p
  --> p : 0 < l ⬝ᵥ C *ᵥ l;  this : 0 < c6
  rw [G.co h n m r c e,← hs,← hd]; rw [← hs] at p
  --> p : 0 < s
  --> ⊢ q * (Z3 C D h * (2 / √π / √s * Numerics.boys 0 (d * d / s))) ≤ c6 * √π ^ 18 * Numerics.cou s d w
  trans c6*√π^18*(w*(2/√π/√s*Numerics.boys 0 (d*d/s))); rw [hw,Z3]; /-> ⊢ q * (c6 * √π ^ 18 * (1 / √D ^ 3 * rexp (h ⬝ᵥ C *ᵥ h)) * …) ≤ c6 * √π ^ 18 * (q * (1 / √D ^ 3 * rexp (h ⬝ᵥ C *ᵥ h)) * (2 / √π / √s * Numerics.boys 0 (d * d / s))) -/ exact le_of_eq (by ring)
  --> ⊢ c6 * √π ^ 18 * (w * (2 / √π / √s * Numerics.boys 0 (d * d / s))) ≤ c6 * √π ^ 18 * Numerics.cou s d w
  gcongr; unfold Numerics.cou Numerics.spi; split_ifs; swap; /-> h✝ : ¬|w| < 1e-12  ⊢ w * (2 / √π / √s * Numerics.boys 0 (d * d / s)) ≤ w * 2 / √π / √s * Numerics.boys 0 (d * d / s) -/ exact le_of_eq (by ring)
  --> h✝ : |w| < 1e-12  ⊢ w * (2 / √π / √s * Numerics.boys 0 (d * d / s)) ≤ |w| * (1 + 1 / s)
  have b : |Numerics.boys 0 (d*d/s)| ≤ 1*|1-0| := intervalIntegral.norm_integral_le_of_norm_le_const (E := ℝ) fun t _ => by have := mul_self_nonneg d; simp; /-> t : ℝ;  x✝ : t ∈ Set.uIoc 0 1;  this : 0 ≤ d * d  ⊢ 0 ≤ d * d / s * t ^ 2 -/ positivity
  have o : 1 ≤ √π := one_le_sqrt.2 (by linarith [pi_gt_three])
  refine (le_abs_self _).trans ?_; rw [abs_mul,abs_mul,abs_of_pos (a := 2/√π/√s) (by positivity)]; gcongr; grw [b,← o]
  --> ⊢ 2 / 1 / √s * (1 * |1 - 0|) ≤ 1 + 1 / s
  simp; field_simp; /-> ⊢ 2 * s ≤ √s * (s + 1) -/ nlinarith [sq_sqrt p.le,mul_nonneg (sqrt_nonneg s) (sq_nonneg (√s-1))]
end Good
end Gauss6
def bi6 (E : ℝ) (f g : Cf 6 → ℝ) (x : Cf 6) : ℝ := 1/2*∑ i, ∑ k, pD (e6 i k) f x*pD (e6 i k) g x+Mol.potential x*(f x*g x)-E*(f x*g x)
def H6 : Submodule ℝ (Cf 6 → ℝ) where
  carrier := {f | ContDiff ℝ (⊤:ℕ∞) f ∧ Dk f ∧ ∀ i k, Dk (pD (e6 i k) f)}
  add_mem' a b := ⟨a.1.add b.1,a.2.1.add b.2.1,fun i k => by rw [pD_add (a.1.differentiable (by simp)) (b.1.differentiable (by simp))]; /-> ⊢ Dk (pD (e6 i k) a✝ + pD (e6 i k) b✝) -/ exact (a.2.2 i k).add (b.2.2 i k)⟩
  zero_mem' := ⟨contDiff_const,Dk.zero,fun i k => Dk.zero.of (by simp [pD])⟩
  smul_mem' c _ a := ⟨a.1.const_smul c,a.2.1.mul (.const c),fun i k => ((a.2.2 i k).mul (.const c)).of (pD_mul _ _ _)⟩
lemma H6d (f : H6) : Differentiable ℝ f.1 := f.2.1.differentiable (by simp)
lemma bi6i (E) (f g : H6) : Integrable (bi6 E f.1 g.1) :=
  have d := g.2.2.1.mul f.2.2.1.gr
  ((((HI.sum _ fun i _ => HI.sum _ fun k _ => ((g.2.2.2 i k).mul (f.2.2.2 i k).gr).int.hi).mul _).add d.pot).sub (d.int.hi.mul E)).1
def bf0 (E : ℝ) (f g : H6) : ℝ := ∫ x, bi6 E f.1 g.1 x
lemma bf0s (E f g) : bf0 E f g = bf0 E g f := by simp only [bf0,bi6,mul_comm]
lemma bf0a (E f g h) : bf0 E (f+g) h = bf0 E f h+bf0 E g h := ((bi6i E f h).hi.add (bi6i E g h).hi).eq fun x => by
  --> ⊢ bi6 E (↑(f + g)) (↑h) x = bi6 E (↑f) (↑h) x + bi6 E (↑g) (↑h) x
  simp only [bi6,Submodule.coe_add,pD_add (H6d f) (H6d g),Pi.add_apply,add_mul,sum_add_distrib]; ring
lemma bf0m (E) (c : ℝ) (f h) : bf0 E (c • f) h = c*bf0 E f h := ((bi6i E f h).hi.mul c).eq fun x => by
  --> ⊢ bi6 E (↑(c • f)) (↑h) x = c * bi6 E (↑f) (↑h) x
  simp only [bi6,Submodule.coe_smul,pD_smul (H6d f),Pi.smul_apply,smul_eq_mul,mul_assoc,← mul_sum]; /-> ⊢ 1 / 2 * (c * ∑ i, ∑ i_1, pD (e6 i i_1) (↑f) x * pD (e6 i i_1) (↑h) x) + Mol.potential x * (c * (↑f x * ↑h x)) - E * (c * (↑f x * ↑h x)) = c * (1 / 2 * ∑ i, ∑ k, pD (e6 i k) (↑f) x * pD (e6 i k) (↑h) x + Mol.potential x * (↑f x * ↑h x) - E * (↑f x * ↑h x)) -/ ring
def bf (E : ℝ) : H6 →ₗ[ℝ] H6 →ₗ[ℝ] ℝ := LinearMap.mk₂ ℝ (bf0 E) (bf0a E) (bf0m E) (fun f g h => by simp only [bf0s E f,bf0a]) (fun c f h => by simp [bf0s E f,bf0m])
lemma bf_ap (E f g) : bf E f g = ∫ x, bi6 E f.1 g.1 x := rfl
def P6 (σ : Equiv.Perm (Fin 6)) : H6 →ₗ[ℝ] H6 := ⟨⟨fun f => ⟨fun x => f.1 (x ∘ σ),f.2.1.comp (pL σ).contDiff,f.2.2.1.perm σ,
  σ.surjective.forall.2 fun i k => ((f.2.2.2 i k).perm σ).of (pD_perm _ _ _ _)⟩,fun _ _ => rfl⟩,fun _ _ => rfl⟩
lemma P6_ap (σ f) : (P6 σ f).1 = fun x => f.1 (x ∘ σ) := rfl
lemma bfP (E σ f g) : bf E (P6 σ f) (P6 σ g) = bf E f g := by
  simp only [bf_ap]; refine .trans ?_ (int_perm σ _); ic x
  --> x : Cf 6  ⊢ bi6 E (↑((P6 σ) f)) (↑((P6 σ) g)) x = bi6 E (↑f) (↑g) (x ∘ ⇑σ)
  unfold bi6; rw [pot_perm,← Equiv.sum_comp σ]; /-> ⊢ 1 / 2 * ∑ i, ∑ k, pD (e6 (σ i) k) (↑((P6 σ) f)) x * pD (e6 (σ i) k) (↑((P6 σ) g)) x + Mol.potential x * (↑((P6 σ) f) x * ↑((P6 σ) g) x) - E * (↑((P6 σ) f) x * ↑((P6 σ) g) x) = 1 / 2 * ∑ i, ∑ k, pD (e6 i k) (↑f) (x ∘ ⇑σ) * pD (e6 i k) (↑g) (x ∘ ⇑σ) + Mol.potential x * (↑f (x ∘ ⇑σ) * ↑g (x ∘ ⇑σ)) - E * (↑f (x ∘ ⇑σ) * ↑g (x ∘ ⇑σ)) -/ simp only [P6_ap,pD_perm]
lemma cutoff {E} (f : H6) (p : Pauli 3 f.1) (h : bf E f f < 0) : ∃ ψ, Mol.IsState ψ ∧ Mol.energy ψ ≤ E := by
  obtain ⟨χ,s,c,o,y⟩ : ∃ χ : Cf 6 → ℝ, ContDiff ℝ (⊤:ℕ∞) χ ∧ HasCompactSupport χ ∧ χ 0 = 1 ∧ ∀ (σ : Equiv.Perm (Fin 6)) (x : Cf 6), χ (x ∘ σ) = χ x := by
    let b : ContDiffBump (0:Space) := ⟨1,2,by simp,by simp⟩
    refine ⟨fun x => ∏ i, b (x i),contDiff_prod fun i _ => b.contDiff.comp (by fun_prop),.intro (isCompact_univ_pi fun _ => b.hasCompactSupport) fun x n => ?_,by simp [b.one_of_mem_closedBall (x := 0) (by simp [b])],fun σ x => Equiv.prod_comp σ fun i => b (x i)⟩
    --> x : Cf 6;  n : x ∉ Set.univ.pi fun x => tsupport ↑b  ⊢ ∏ i, ↑b (x i) = 0
    simp at n; obtain ⟨i,n⟩ := n; /-> i : Fin 6;  n : x i ∉ tsupport ↑b -/ exact prod_eq_zero (mem_univ i) (image_eq_zero_of_notMem_tsupport n)
  have k : ∀ B F : Cf 6 → ℝ, Dk B → Integrable F → ∃ v : ℝ → ℝ, Continuous v ∧ ∀ t : ℝ, HI (fun x => B (t•x)*F x) (v t) := fun B F b i => by
    --> B F : Cf 6 → ℝ;  b : Dk B;  i : Integrable F volume
    --> ⊢ ∃ v, Continuous v ∧ ∀ (t : ℝ), HI (fun x => B (t • x) * F x) (v t)
    obtain ⟨C,l⟩ := b.bd; have := b.1
    --> C : ℝ;  l : ∀ (x : Cf 6), |B x| ≤ C;  this : Continuous B
    have j := fun t : ℝ => i.bdd_mul (f := fun x => B (t•x)) (Continuous.aestronglyMeasurable (by fun_prop)) (.of_forall fun x => l _)
    --> j : ∀ (t : ℝ), Integrable (fun x => B (t • x) * F x) volume
    exact ⟨_,continuous_of_dominated (fun t => (j t).1) (fun t => .of_forall fun x => norm_mul_le_of_le (l _) le_rfl) (i.norm.const_mul C) (.of_forall fun x => by fun_prop),fun t => (j t).hi⟩
  have d := Dk.cs s.continuous c; have d' := Dk.pd s c
  --> d : Dk χ;  d' : ∀ (v : Cf 6), Dk (pD v χ)
  obtain ⟨u,uc,hu⟩ := k _ _ (d.mul d.gr) (bi6i E f f)
  --> u : ℝ → ℝ;  uc : Continuous u
  --> hu : ∀ (t : ℝ), HI (fun x => χ (t • x) * χ (t • x) * bi6 E (↑f) (↑f) x) (u t)
  choose v vc hv using fun i j => k _ _ ((d' (e6 i j)).mul d.gr) ((f.2.2.2 i j).mul f.2.2.1.gr).int
  --> v : Fin 6 → Fin 3 → ℝ → ℝ;  vc : ∀ (i : Fin 6) (j : Fin 3), Continuous (v i j)
  --> hv : ∀ (i : Fin 6) (j : Fin 3) (t : ℝ), HI (fun x => χ (t • x) * pD (e6 i j) χ (t • x) * (↑f x * pD (e6 i j) (↑f) x)) (v i j t)
  choose w wc hw using fun i j => k _ _ ((d' (e6 i j)).mul (d' (e6 i j)).gr) (f.2.2.1.mul f.2.2.1.gr).int
  --> w : Fin 6 → Fin 3 → ℝ → ℝ;  wc : ∀ (i : Fin 6) (j : Fin 3), Continuous (w i j)
  --> hw : ∀ (i : Fin 6) (j : Fin 3) (t : ℝ), HI (fun x => pD (e6 i j) χ (t • x) * pD (e6 i j) χ (t • x) * (↑f x * ↑f x)) (w i j t)
  have C : Continuous fun t => u t+∑ i, ∑ j, (t*v i j t+t^2/2*w i j t) := by fun_prop
  obtain ⟨t,t0,l⟩ := ((C.tendsto 0).eventually_lt_const (u := 0) (by simpa [← (hu 0).2,o,bf_ap] using h)).exists_gt
  --> t : ℝ;  t0 : 0 < t;  l : u t + ∑ i, ∑ j, (t * v i j t + t ^ 2 / 2 * w i j t) < 0
  obtain ⟨g,hg⟩ : ∃ g : Cf 6 → ℝ, g = fun x => χ (t•x)*f.1 x := ⟨_,rfl⟩
  have gs : ContDiff ℝ (⊤:ℕ∞) g := hg ▸ (s.comp (by fun_prop)).mul f.2.1
  have gc : HasCompactSupport g := hg ▸ (c.comp_smul t0.ne').mul_right
  have gd : ∀ v x, pD v g x = χ (t•x)*pD v f.1 x+f.1 x*(t*pD v χ (t•x)) := fun v x => by
    --> vc : ∀ (i : Fin 6) (j : Fin 3), Continuous (v✝ i j)
    --> hv : ∀ (i : Fin 6) (j : Fin 3) (t : ℝ), HI … (v✝ i j t)
    --> C : Continuous fun t => u t + ∑ i, ∑ j, (t * v✝ i j t + t ^ 2 / 2 * w i j t)
    --> l : u t + ∑ i, ∑ j, (t * v✝ i j t + t ^ 2 / 2 * w i j t) < 0;  v x : Cf 6
    --> ⊢ pD v g x = χ (t • x) * pD v (↑f) x + ↑f x * (t * pD v χ (t • x))
    have := (((s.differentiable (by simp)) (t•x)).hasFDerivAt.comp x ((hasFDerivAt_id x).const_smul t)).fun_mul (H6d f x).hasFDerivAt
    --> this : HasFDerivAt (fun i => (χ ∘ HSMul.hSMul t) i * ↑f i) ((χ ∘ HSMul.hSMul t) x • fderiv ℝ (↑f) x + ↑f x • fderiv ℝ χ (t • x) ∘SL (t • ContinuousLinearMap.id ℝ (Cf 6))) x
    rw [pD,hg]; erw [this.fderiv]; /-> ⊢ ((χ ∘ HSMul.hSMul t) x • fderiv ℝ (↑f) x + ↑f x • fderiv ℝ χ (t • x) ∘SL (t • ContinuousLinearMap.id ℝ (Cf 6))) v = … -/ simp [pD]
  have I := ((hu t).add (HI.sum univ fun i _ => HI.sum univ fun j _ => ((hv i j t).mul t).add ((hw i j t).mul (t^2/2)))).of (g := bi6 E g g) (fun x => by
    --> x : Cf 6
    --> ⊢ bi6 E g g x = χ (t • x) * χ (t • x) * bi6 E (↑f) (↑f) x + ∑ i, ∑ i_1, (t * (χ (t • x) * pD (e6 i i_1) χ (t • x) * (↑f x * pD (e6 i i_1) (↑f) x)) + t ^ 2 / 2 * (pD (e6 i i_1) χ (t • x) * pD (e6 i i_1) χ (t • x) * (↑f x * ↑f x)))
    simp only [bi6,gd]; simp only [hg,Fin.sum_univ_six,Fin.sum_univ_three]; ring) rfl
  --> I : HI (bi6 E g g) (u t + ∑ i, ∑ i_1, (t * v i i_1 t + t ^ 2 / 2 * w i i_1 t))
  have g2 := (Dk.cs gs.continuous gc).mul (Dk.cs gs.continuous gc).gr
  --> g2 : Dk fun x => g x * g x
  have en : Mol.energy g = _ := (I.add (g2.int.hi.mul E)).eq fun x => by rw [kin_eq,bi6]; /-> x : Cf 6  ⊢ 1 / 2 * ∑ i, ∑ k, pD (e6 i k) g x * pD (e6 i k) g x + Mol.potential x * g x ^ 2 = 1 / 2 * ∑ i, ∑ k, pD (e6 i k) g x * pD (e6 i k) g x + Mol.potential x * (g x * g x) - E * (g x * g x) + E * (g x * g x) -/ ring
  --> en : Mol.energy g = u t + ∑ i, ∑ i_1, (t * v i i_1 t + t ^ 2 / 2 * w i i_1 t) + E * ∫ (x : Cf 6), g x * g x
  obtain ⟨x,n⟩ : ∃ x, g x ≠ 0 := by
    by_contra! z; rw [← I.2,funext z] at l; /-> l : ∫ (x : Cf 6), bi6 E (fun x => 0) (fun x => 0) x < 0;  z : ∀ (x : Cf 6), g x = 0  ⊢ False -/ simp [bi6,pD] at l
  have N : 0 < ∫ x, g x*g x := integral_pos_of_integrable_nonneg_nonzero g2.1 g2.int (fun _ => mul_self_nonneg _) (mul_self_ne_zero.2 n)
  have q : (√(∫ x, g x*g x))⁻¹^2 = (∫ x, g x*g x)⁻¹ := by rw [inv_pow,sq_sqrt N.le]
  refine ⟨fun x => (√(∫ x, g x*g x))⁻¹*g x,⟨contDiff_const.mul gs,gc.mul_left,fun i j a b x => ?_,?_⟩,?_⟩
  --> n : g x✝ ≠ 0;  i j : Fin 6;  a : i ≠ j;  b : ↑i < 3 ↔ ↑j < 3;  x : Fin 6 → Space
  --> ⊢ (fun x => (√(∫ (x : Cf 6), g x * g x))⁻¹ * g x) (x ∘ ⇑(Equiv.swap i j)) = -(fun x => (√(∫ (x : Cf 6), g x * g x))⁻¹ * g x) x
  · have : χ (t • (x ∘ Equiv.swap i j)) = χ (t • x) := y _ (t • x)
    simp only [hg,p i j a b x,this]; /-> ⊢ (√(∫ (x : Cf 6), χ (t • x) * ↑f x * (χ (t • x) * ↑f x)))⁻¹ * (χ (t • x) * -↑f x) = -((√(∫ (x : Cf 6), χ (t • x) * ↑f x * (χ (t • x) * ↑f x)))⁻¹ * (χ (t • x) * ↑f x)) -/ ring
  --> ⊢ ∫ (x : Fin 6 → Space), (fun x => (√(∫ (x : Cf 6), g x * g x))⁻¹ * g x) x ^ 2 = 1
  · simp only [mul_pow,q,integral_const_mul]; simp only [sq]; /-> ⊢ (∫ (x : Cf 6), g x * g x)⁻¹ * ∫ (a : Fin 6 → Space), g a * g a = 1 -/ exact inv_mul_cancel₀ N.ne'
  --> ⊢ (Mol.energy fun x => (√(∫ (x : Cf 6), g x * g x))⁻¹ * g x) ≤ E
  · rw [en_smul,q,inv_mul_le_iff₀ N,en]; /-> ⊢ u t + ∑ i, ∑ i_1, (t * v i i_1 t + t ^ 2 / 2 * w i i_1 t) + E * ∫ (x : Cf 6), g x * g x ≤ (∫ (x : Cf 6), g x * g x) * E -/ linarith
end
section
section Upper
open Numerics
def mx (m : ℕ → ℕ → ℝ) : M6 := .of fun a b => m a b
lemma ldl (m : ℕ → ℕ → ℝ) (s : ∀ a b, m a b = m b a) (w00 w10 l10 w11 w20 l20 w21 l21 w22 w30 l30 w31 l31 w32 l32 w33 w40 l40 w41 l41 w42 l42 w43 l43 w44 w50 l50 w51 l51 w52 l52 w53 l53 w54 l54 w55 n10 n21 n20 n32 n31 n30 n43 n42 n41 n40 n54 n53 n52 n51 n50 v00 v10 v11 v20 v21 v22 v30 v31 v32 v33 v40 v41 v42 v43 v44 v50 v51 v52 v53 v54 v55 c00 c10 c11 c20 c21 c22 c30 c31 c32 c33 c40 c41 c42 c43 c44 c50 c51 c52 c53 c54 c55 : ℝ) (hw00 : w00 = m 0 0) (hw10 : w10 = m 1 0) (hl10 : l10 = w10/w00) (hw11 : w11 = m 1 1 - w10*l10) (hw20 : w20 = m 2 0) (hl20 : l20 = w20/w00) (hw21 : w21 = m 2 1 - w20*l10 … (2687 more characters)
    (p : 0 < min w00 (min w11 (min w22 (min w33 (min w44 w55))))) : Good (mx m) !![c00,c10,c20,c30,c40,c50;c10,c11,c21,c31,c41,c51;c20,c21,c22,c32,c42,c52;c30,c31,c32,c33,c43,c53;c40,c41,c42,c43,c44,c54;c50,c51,c52,c53,c54,c55] (w00*w11*w22*w33*w44*w55) := by
  simp only [lt_min_iff] at p; obtain ⟨p0,p1,p2,p3,p4,p5⟩ := p
  refine ⟨!![1,0,0,0,0,0;l10,1,0,0,0,0;l20,l21,1,0,0,0;l30,l31,l32,1,0,0;l40,l41,l42,l43,1,0;l50,l51,l52,l53,l54,1],!![1,0,0,0,0,0;n10,1,0,0,0,0;n20,n21,1,0,0,0;n30,n31,n32,1,0,0;n40,n41,n42,n43,1,0;n50,n51,n52,n53,n54,1],![w00,w11,w22,w33,w44,w55],fun k => by fin_cases k <;> assumption,?_,?_,?_,?_,by simp [Fin.prod_univ_six]⟩
  · rw [Matrix.det_of_lowerTriangular _ fun i j (h : i < j) => by fin_cases i <;> fin_cases j <;> first | exact absurd h (by decide) | rfl]; simp [Fin.prod_univ_six]
  · ext i j; rw [Matrix.mul_apply,Fin.sum_univ_six]; fin_cases i <;> fin_cases j <;> simp [hn10,hn20,hn21,hn30,hn31,hn32,hn40,hn41,hn42,hn43,hn50,hn51,hn52,hn53,hn54] <;> ring
  · have e10 := (eq_div_iff p0.ne').1 hl10; have e20 := (eq_div_iff p0.ne').1 hl20; have e21 := (eq_div_iff p1.ne').1 hl21; have e30 := (eq_div_iff p0.ne').1 hl30; have e31 := (eq_div_iff p1.ne').1 hl31; have e32 := (eq_div_iff p2.ne').1 hl32; have e40 := (eq_div_iff p0.ne').1 hl40; have e41 := (eq_div_iff p1.ne').1 hl41; have e42 := (eq_div_iff p2.ne').1 hl42; have e43 := (eq_div_iff p3.ne').1 hl43; have e50 := (eq_div_iff p0.ne').1 hl50; have e51 := (eq_div_iff p1.ne').1 hl51; have e52 := (eq_div_iff p2.ne').1 hl52; have e53 := (eq_div_iff p3.ne').1 hl53; have e54 := (eq_div_iff p4.ne').1 hl54
    clear hl10 hl20 hl21 hl30 hl31 hl32 hl40 hl41 hl42 hl43 hl50 hl51 hl52 hl53 hl54 hn10 hn21 hn20 hn32 hn31 hn30 hn43 hn42 hn41 hn40 hn54 hn53 hn52 hn51 hn50 hv00 hv10 hv11 hv20 hv21 hv22 hv30 hv31 hv32 hv33 hv40 hv41 hv42 hv43 hv44 hv50 hv51 hv52 hv53 hv54 hv55 hc00 hc10 hc11 hc20 hc21 hc22 hc30 hc31 hc32 hc33 hc40 hc41 hc42 hc43 hc44 hc50 hc51 hc52 hc53 hc54 hc55
    subst e10 e20 e21 e30 e31 e32 e40 e41 e42 e43 e50 e51 e52 e53 e54
    ext i j; rw [Matrix.mul_apply,Fin.sum_univ_six]; simp only [Matrix.mul_diagonal,Matrix.transpose_apply]; fin_cases i <;> fin_cases j
    · simp [mx]; linear_combination -hw00
    · simp [mx]; linear_combination -hw10+s 0 1
    · simp [mx]; linear_combination -hw20+s 0 2
    · simp [mx]; linear_combination -hw30+s 0 3
    · simp [mx]; linear_combination -hw40+s 0 4
    · simp [mx]; linear_combination -hw50+s 0 5
    · simp [mx]; linear_combination -hw10
    · simp [mx]; linear_combination -hw11
    · simp [mx]; linear_combination -hw21+s 1 2
    · simp [mx]; linear_combination -hw31+s 1 3
    · simp [mx]; linear_combination -hw41+s 1 4
    … (24 more lines like those above)
    · simp [mx]; linear_combination -hw55
  · ext i j; rw [Matrix.mul_apply,Fin.sum_univ_six]; simp only [Matrix.mul_diagonal,Matrix.transpose_apply]; fin_cases i <;> fin_cases j <;> simp [-mul_eq_mul_right_iff,hv00,hv10,hv11,hv20,hv21,hv22,hv30,hv31,hv32,hv33,hv40,hv41,hv42,hv43,hv44,hv50,hv51,hv52,hv53,hv54,hv55,hc00,hc10,hc11,hc20,hc21,hc22,hc30,hc31,hc32,hc33,hc40,hc41,hc42,hc43,hc44,hc50,hc51,hc52,hc53,hc54,hc55] <;> ring
lemma GAs (i a b) : GA i a b = GA i b a := by simp only [GA,max_comm,min_comm]
lemma elt_eq (i j p) (P : 0 < piv i j p) : ∃ (C : ℕ → ℕ → ℝ) (D w : ℝ) (h mu : ℕ → ℝ), Good (mx fun a b => GA i a b+GA j (pm p a) (pm p b)) (mx C) D ∧
    (∀ a, h a = GB i a+GB j (pm p a)) ∧ (∀ a, mu a = ∑ b ∈ range 6, C a b*h b) ∧ w = GC i*GC j*sg p/√D^3*exp (∑ a ∈ range 6, h a*mu a) ∧
    elt i j p = w*(3*∑ a ∈ range 6, (GA i a a-∑ b ∈ range 6, GQ i a b*C a b)-2*∑ a ∈ range 6, (∑ b ∈ range 6, GA i a b*mu b-GB i a)^2+8/RR-zz 2)+
      ∑ a ∈ range 6, (∑ b ∈ range a, cou (C a a+C b b-2*C a b) (mu a-mu b) w+cou (C a a) (mu a+5.286) (-2*w)+cou (C a a) (mu a-2.643) (-4*w)) := by
  generalize e : elt i j p = v
  --> v : ℝ;  e : elt i j p = v  ⊢ ∃ C D w h mu, … ∧ … ∧ … ∧ … ∧ v = …
  unfold elt at e; extract_lets -merge m w00 w10 l10 w11 w20 l20 w21 l21 w22 w30 l30 w31 l31 w32 l32 w33 w40 l40 w41 l41 w42 l42 w43 l43 w44 w50 l50 w51 l51 w52 l52 w53 l53 w54 l54 w55 n10 n21 n20 n32 n31 n30 n43 n42 n41 n40 n54 n53 n52 n51 n50 v00 v10 v11 v20 v21 v22 v30 v31 v32 v33 v40 v41 v42 v43 v44 v50 v51 v52 v53 v54 v55 c00 c10 c11 c20 c21 c22 c30 c31 c32 c33 c40 c41 c42 c43 c44 c50 c51 c52 c53 c54 c55 C h mu D w at e
  --> m : ℕ → ℕ → ℝ
  --> w00 w10 l10 w11 w20 l20 w21 l21 w22 w30 l30 w31 l31 w32 l32 w33 w40 l40 w41 l41 w42 l42 w43 l43 w44 w50 l50 w51 l51 w52 l52 w53 l53 w54 l54 w55 n10 n21 n20 n32 n31 n30 n43 n42 n41 n40 n54 n53 n52 n51 n50 v00 v10 v11 v20 v21 v22 v30 v31 v32 v33 v40 v41 v42 v43 v44 v50 v51 v52 v53 v54 v55 c00 c10 c11 c20 c21 c22 c30 c31 c32 c33 c40 c41 c42 c43 c44 c50 c51 c52 c53 c54 c55 : ℝ
  --> C : ℕ → ℕ → ℝ;  h mu : ℕ → ℝ;  D w : ℝ
  --> e : w * (3 * ∑ a ∈ range 6, (GA i a a - ∑ b ∈ range 6, GQ i a b * C a b) - 2 * ∑ a ∈ range 6, (∑ b ∈ range 6, GA i a b * mu b - GB i a) ^ 2 + 8 / RR - zz 2) + ∑ a ∈ range 6, (∑ b ∈ range a, cou (C a a + C b b - 2 * C a b) (mu a - mu b) w + cou (C a a) (mu a + 5.286) (-2 * w) + cou (C a a) (mu a - 2.643) (-4 * w)) = v
  have G := ldl m (fun a b => by simp only [m,GAs i a b,GAs j (pm p a) (pm p b)]) w00 w10 l10 w11 w20 l20 w21 l21 w22 w30 l30 w31 l31 w32 l32 w33 w40 l40 w41 l41 w42 l42 w43 l43 w44 w50 l50 w51 l51 w52 l52 w53 l53 w54 l54 w55 n10 n21 n20 n32 n31 n30 n43 n42 n41 n40 n54 n53 n52 n51 n50 v00 v10 v11 v20 v21 v22 v30 v31 v32 v33 v40 v41 v42 v43 v44 v50 v51 v52 v53 v54 v55 c00 c10 c11 c20 c21 c22 c30 c31 c32 c33 c40 c41 c42 c43 c44 c50 c51 c52 c53 c54 c55  rfl rfl rfl rfl rfl rfl rfl rfl rfl rfl rfl rfl rfl rfl rfl rfl rfl rfl rfl rfl rfl rfl rfl rfl rfl rfl rfl rfl rfl rfl rfl rfl rfl rfl rfl rfl rfl rfl rfl rfl rfl rfl rfl rfl rfl rfl rfl rfl rfl rfl rfl rfl rfl rfl rfl rfl rfl rfl rfl rfl rfl rfl rfl rfl rfl rfl rfl rfl rfl rfl rfl rfl rfl rfl rfl rfl rfl rfl rfl rfl rfl rfl rfl rfl rfl rfl rfl rfl rfl rfl rfl rfl rfl P
  --> G : Good (mx m) !![c00, c10, c20, c30, c40, c50; c10, c11, c21, c31, c41, c51; c20, c21, c22, c32, c42, c52; c30, c31, c32, c33, c43, c53; c40, c41, c42, c43, c44, c54; c50, c51, c52, c53, c54, c55] (w00 * w11 * w22 * w33 * w44 * w55)
  refine ⟨C,D,w,h,mu,(congrArg (Good (mx m) · D) ?_).mp G,fun _ => rfl,fun _ => rfl,rfl,e.symm⟩
  --> ⊢ !![c00, c10, c20, c30, c40, c50; c10, c11, c21, c31, c41, c51; c20, c21, c22, c32, c42, c52; c30, c31, c32, c33, c43, c53; c40, c41, c42, c43, c44, c54; c50, c51, c52, c53, c54, c55] = mx C
  clear G e; clear_value w mu c55 c54 c53 c52 c51 c50 c44 c43 c42 c41 c40 c33 c32 c31 c30 c22 c21 c20 c11 c10 c00
  ext a b; /-> a b : Fin 6  ⊢ … a b = mx C a b -/ fin_cases a <;> fin_cases b <;> rfl
lemma G6m (A B a b x) : G6 A a x*G6 B b x = G6 (A+B) (a+b) x := by
  simp only [G6,← prod_mul_distrib,ga,← exp_add]; refine prod_congr rfl fun k _ => congrArg _ ?_
  --> k : Fin 3;  x✝ : k ∈ univ
  --> ⊢ (-((fun i => (x i).ofLp k) ⬝ᵥ Matrix.mulVec A fun i => (x i).ofLp k) + 2 * hk a k ⬝ᵥ fun i => (x i).ofLp k) + (-((fun i => (x i).ofLp k) ⬝ᵥ Matrix.mulVec B fun i => (x i).ofLp k) + 2 * hk b k ⬝ᵥ fun i => (x i).ofLp k) = -((fun i => (x i).ofLp k) ⬝ᵥ Matrix.mulVec (A + B) fun i => (x i).ofLp k) + 2 * hk (a + b) k ⬝ᵥ fun i => (x i).ofLp k
  unfold hk; /-> ⊢ (… + 2 * (if k = 2 then a else 0) ⬝ᵥ fun i => (x i).ofLp k) + (… + 2 * (if k = 2 then b else 0) ⬝ᵥ fun i => (x i).ofLp k) = … + 2 * (if k = 2 then a + b else 0) ⬝ᵥ fun i => (x i).ofLp k -/ split_ifs <;> simp [Matrix.add_mulVec] <;> ring
lemma G6s (A a) : ContDiff ℝ (⊤:ℕ∞) (G6 A a) := by
  unfold G6; simp only [ga,Matrix.mulVec,dotProduct]; /-> ⊢ ContDiff ℝ ↑⊤ fun x => ∏ k, rexp (-∑ x_1, (x x_1).ofLp k * ∑ x_2, A x_1 x_2 * (x x_2).ofLp k + 2 * ∑ x_1, hk a k x_1 * (x x_1).ofLp k) -/ exact contDiff_prod fun k _ => by fun_prop
lemma G6d {A : M6} (s : ∀ i j, A i j = A j i) (a i k x) : pD (e6 i k) (G6 A a) x = -2*((A i ⬝ᵥ fun i => x i k)-hk a k i)*G6 A a x := by
  refine pD_line ((G6s A a).differentiable (by simp) x) ?_
  --> ⊢ HasDerivAt (fun t => G6 A a (x + t • e6 i k)) (-2 * ((A i ⬝ᵥ fun i => (x i).ofLp k) - hk a k i) * G6 A a x) 0
  have e : ∀ t : ℝ, G6 A a (x+t•e6 i k) = exp (-2*((A i ⬝ᵥ fun i => x i k)-hk a k i)*t-A i i*t^2)*G6 A a x := fun t => by
    --> t : ℝ  ⊢ G6 A a (x + t • e6 i k) = rexp (… * t - A i i * t ^ 2) * G6 A a x
    have u : ∀ c, (fun j => (x+t•e6 i k : Cf 6) j c) = (fun j => x j c)+if c = k then t • Pi.single i 1 else 0 := fun c => by
      --> c : Fin 3
      --> ⊢ (fun j => ((x + t • e6 i k) j).ofLp c) = (fun j => (x j).ofLp c) + if c = k then t • Pi.single i 1 else 0
      ext j; /-> j : Fin 6  ⊢ ((x + t • e6 i k) j).ofLp c = ((fun j => (x j).ofLp c) + if c = k then t • Pi.single i 1 else 0) j -/ by_cases h : j = i <;> by_cases g : c = k <;> simp [e6,ax_ap,h,g]
    simp only [G6,u]; simp only [Fintype.prod_eq_mul_prod_compl k,← mul_assoc]; congr 1
    --> ⊢ ga A (hk a k) ((fun j => (x j).ofLp k) + if True then t • Pi.single i 1 else 0) = rexp (-2 * ((A i ⬝ᵥ fun j => (x j).ofLp k) - hk a k i) * t - A i i * t ^ 2) * ga A (hk a k) fun j => (x j).ofLp k
    · simp only [if_true,ga,← exp_add]; congr 1; generalize (fun j => x j k) = y
      --> y : Fin 6 → (fun x => ℝ) k
      --> ⊢ -((y + t • Pi.single i 1) ⬝ᵥ Matrix.mulVec A (y + t • Pi.single i 1)) + 2 * hk a k ⬝ᵥ (y + t • Pi.single i 1) = -2 * (A i ⬝ᵥ y - hk a k i) * t - A i i * t ^ 2 + (-(y ⬝ᵥ Matrix.mulVec A y) + 2 * hk a k ⬝ᵥ y)
      have c : y ⬝ᵥ A.col i = A i ⬝ᵥ y := by simp [dotProduct,s _ i,mul_comm]
      have d : A.mulVec y i = A i ⬝ᵥ y := rfl
      simp [Matrix.mulVec_add,Matrix.mulVec_smul,c,d]; /-> ⊢ -(t * (A i ⬝ᵥ y + t * A i i)) + (-(t * A i ⬝ᵥ y) + -(y ⬝ᵥ Matrix.mulVec A y)) + 2 * (hk a k ⬝ᵥ y + t * hk a k i) = -(2 * (A i ⬝ᵥ y - hk a k i) * t) - A i i * t ^ 2 + … -/ ring
    --> ⊢ ∏ x_1 ∈ {k}ᶜ, ga A (hk a x_1) ((fun j => (x j).ofLp x_1) + if x_1 = k then t • Pi.single i 1 else 0) = ∏ x_1 ∈ {k}ᶜ, ga A (hk a x_1) fun i => (x i).ofLp x_1
    · exact prod_congr rfl fun j m => by rw [if_neg (by simpa using m),add_zero]
  simp only [e]
  --> ⊢ HasDerivAt (fun t => rexp (… * t - A i i * t ^ 2) * G6 A a x) (-2 * ((A i ⬝ᵥ fun i => (x i).ofLp k) - hk a k i) * G6 A a x) 0
  exact ((((hasDerivAt_id' (0:ℝ)).const_mul _).fun_sub ((hasDerivAt_pow 2 (0:ℝ)).const_mul _)).exp.mul_const _).congr_deriv (by simp)
variable [Fact Facts]
lemma G6h {i} (h : i < nG) : G6 (mx (GA i)) (fun a => GB i a) ∈ H6 := by
  obtain ⟨C,D,_,_,_,G,-⟩ := elt_eq i i 0 (F3 i h i (by omega) 0 (by omega))
  --> C : ℕ → ℕ → ℝ;  D w✝² : ℝ;  w✝¹ w✝ : ℕ → ℝ
  --> G : Good (mx fun a b => GA i a b + GA i (pm 0 a) (pm 0 b)) (mx C) D
  rw [show (mx fun a b => GA i a b+GA i (pm 0 a) (pm 0 b)) = mx (GA i)+mx (GA i) by ext a b; simp [mx,F0 0 (by omega) _ a.2,F0 0 (by omega) _ b.2]] at G
  --> G : Good (mx (GA i) + mx (GA i)) (mx C) D
  generalize (fun a : Fin 6 => GB i a) = b
  --> b : Fin 6 → ℝ  ⊢ G6 (mx (GA i)) b ∈ H6
  have d : Dk (G6 (mx (GA i)) b) := ⟨(G6s _ _).continuous,fun k => by
    --> k : ℝ  ⊢ ∃ C, ∀ (x : Cf 6), |G6 (mx (GA i)) b x| ≤ C * rexp (-k * ‖x‖)
    obtain ⟨c,l⟩ := (G.dk (b+b)).2 (2*k)
    --> c : ℝ;  l : ∀ (x : Cf 6), |G6 (mx (GA i) + mx (GA i)) (b + b) x| ≤ c * rexp (-(2 * k) * ‖x‖)
    refine ⟨√c,fun x => abs_le_of_sq_le_sq ?_ (by positivity)⟩
    --> x : Cf 6  ⊢ G6 (mx (GA i)) b x ^ 2 ≤ (√c * rexp (-k * ‖x‖)) ^ 2
    rw [mul_pow,sq_sqrt (Cnn (l 0)),sq,sq,G6m,← exp_add]; /-> ⊢ G6 (mx (GA i) + mx (GA i)) (b + b) x ≤ c * rexp (-k * ‖x‖ + -k * ‖x‖) -/ exact (le_abs_self _).trans ((l x).trans_eq (by congr 2; /-> ⊢ -(2 * k) * ‖x‖ = -k * ‖x‖ + -k * ‖x‖ -/ ring))⟩
  exact ⟨G6s _ _,d,fun j k => (d.mul ((Gr.const _).mul ((Gr.sum _ fun a _ => (Gr.const _).mul (.lin (by fun_prop) fun x => (PiLp.norm_apply_le (x a) k).trans (norm_le_pi_norm x a))).sub (.const _)))).of (G6d (fun _ _ => GAs ..) b j k)⟩
def Gi (i : ℕ) : H6 := if h : i < nG then ⟨_,G6h h⟩ else 0
def pr (p : Fin 72) : Equiv.Perm (Fin 6) := ⟨fun a => ⟨pinv p a,(F0 p p.2 a a.2).2.1⟩,fun a => ⟨pm p a,(F0 p p.2 a a.2).1⟩,fun a => Fin.ext (F0 p p.2 a a.2).2.2.2.1,fun a => Fin.ext (F0 p p.2 a a.2).2.2.1⟩
lemma G6p (A : M6) (a : V6) (σ : Equiv.Perm (Fin 6)) (x : Cf 6) : G6 A a (x ∘ σ) = G6 (.of fun i j => A (σ.symm i) (σ.symm j)) (fun i => a (σ.symm i)) x := by
  refine prod_congr rfl fun k _ => congrArg _ (congrArg₂ _ (congrArg _ ?_) (congrArg _ ?_)) <;> refine Fintype.sum_equiv σ _ _ fun i => ?_
  --> k : Fin 3;  x✝ : k ∈ univ;  i : Fin 6
  --> ⊢ (fun i => ((x ∘ ⇑σ) i).ofLp k) i * Matrix.mulVec A (fun i => ((x ∘ ⇑σ) i).ofLp k) i = (fun i => (x i).ofLp k) (σ i) * ….mulVec (fun i => (x i).ofLp k) (σ i)
  · simp only [Matrix.mulVec,dotProduct]; /-> ⊢ ((x ∘ ⇑σ) i).ofLp k * ∑ x_1, A i x_1 * ((x ∘ ⇑σ) x_1).ofLp k = (x (σ i)).ofLp k * ∑ x_1, Matrix.of (fun i j => …) (σ i) x_1 * (x x_1).ofLp k -/ exact congrArg _ (Fintype.sum_equiv σ _ _ fun j => by simp)
  --> k : Fin 3;  x✝ : k ∈ univ;  i : Fin 6
  --> ⊢ hk a k i * (fun i => ((x ∘ ⇑σ) i).ofLp k) i = hk (fun i => a ((Equiv.symm σ) i)) k (σ i) * (fun i => (x i).ofLp k) (σ i)
  · unfold hk; /-> ⊢ (if k = 2 then a else 0) i * (fun i => ((x ∘ ⇑σ) i).ofLp k) i = (if k = 2 then fun i => a ((Equiv.symm σ) i) else 0) (σ i) * (fun i => (x i).ofLp k) (σ i) -/ split_ifs <;> simp
lemma elt_le {i j} (hi : i < nG) (hj : j < i+1) (p : Fin 72) : GC i*GC j*sg p*bf (zz 2) (Gi i) (P6 (pr p) (Gi j)) ≤ c6*√π^18*elt i j p := by
  obtain ⟨C,D,w,h,mu,G,eh,em,ew,e⟩ := elt_eq i j p (F3 i hi j hj p p.2)
  --> C : ℕ → ℕ → ℝ;  D w : ℝ;  h mu : ℕ → ℝ
  --> G : Good (mx fun a b => GA i a b + GA j (pm (↑p) a) (pm (↑p) b)) (mx C) D
  --> eh : ∀ (a : ℕ), h a = GB i a + GB j (pm (↑p) a);  em : ∀ (a : ℕ), mu a = ∑ b ∈ range 6, C a b * h b
  --> ew : w = GC i * GC j * sg ↑p / √D ^ 3 * rexp (∑ a ∈ range 6, h a * mu a)
  --> e : elt i j ↑p = w * (3 * ∑ a ∈ range 6, (GA i a a - ∑ b ∈ range 6, GQ i a b * C a b) - 2 * ∑ a ∈ range 6, (∑ b ∈ range 6, GA i a b * mu b - GB i a) ^ 2 + 8 / RR - zz 2) + ∑ a ∈ range 6, (∑ b ∈ range a, cou (C a a + C b b - 2 * C a b) (mu a - mu b) w + cou (C a a) (mu a + 5.286) (-2 * w) + cou (C a a) (mu a - 2.643) (-4 * w))
  generalize GC i*GC j*sg p = q at *
  --> q : ℝ;  ew : w = q / √D ^ 3 * rexp (∑ a ∈ range 6, h a * mu a)
  --> ⊢ q * ((bf (zz 2)) (Gi i)) ((P6 (pr p)) (Gi j)) ≤ c6 * √π ^ 18 * elt i j ↑p
  set B := mx fun a b => GA j (pm p a) (pm p b)
  set M := mx fun a b => GA i a b+GA j (pm p a) (pm p b)
  let H : V6 := fun a => h a
  have f1 : (Gi i).1 = G6 (mx (GA i)) fun a => GB i a := by simp [Gi,hi]
  have f2 : (P6 (pr p) (Gi j)).1 = G6 B fun a => GB j (pm p a) := by rw [P6_ap,Gi,dif_pos (by omega)]; /-> ⊢ (fun x => ↑⟨G6 (mx (GA j)) fun a => GB j ↑a, ⋯⟩ (x ∘ ⇑(pr p))) = G6 B fun a => GB j (pm ↑p ↑a) -/ exact funext (G6p _ _ _)
  have m : ∀ x, G6 (mx (GA i)) (fun a => GB i a) x*G6 B (fun a => GB j (pm p a)) x = G6 M H x := fun x => by rw [G6m]; simp only [H,eh]; /-> x : Cf 6  ⊢ G6 (mx (GA i) + B) ((fun a => GB i ↑a) + fun a => GB j (pm ↑p ↑a)) x = G6 M (fun a => GB i ↑a + GB j (pm ↑p ↑a)) x -/ rfl
  have u : (mx C).mulVec H = fun a : Fin 6 => mu a := by ext a; rw [em,sum_range]; /-> a : Fin 6  ⊢ Matrix.mulVec (mx C) H a = ∑ i, C ↑a ↑i * h ↑i -/ rfl
  have w' : w = q*(1/√D^3*exp (H ⬝ᵥ (mx C).mulVec H)) := by rw [ew,u,sum_range]; simp only [dotProduct,H]; /-> ⊢ q / √D ^ 3 * rexp (∑ i, h ↑i * mu ↑i) = q * (1 / √D ^ 3 * rexp (∑ i, h ↑i * mu ↑i)) -/ ring
  have z : q*Z3 (mx C) D H = c6*√π^18*w := by rw [w',Z3]; /-> ⊢ q * (c6 * √π ^ 18 * (1 / √D ^ 3 * rexp (H ⬝ᵥ Matrix.mulVec (mx C) H))) = c6 * √π ^ 18 * (q * (1 / √D ^ 3 * rexp (H ⬝ᵥ Matrix.mulVec (mx C) H))) -/ ring
  rw [bf_ap,f1,f2,((((HI.sum univ fun a _ => HI.sum univ fun k _ => G.kin H (mx (GA i) a) a k (hk (fun a => GB i a) k a)).mul 2).add (G.dk H).pot).sub ((G.dk H).int.hi.mul (zz 2))).eq fun x => by
    --> x : Cf 6
    --> ⊢ bi6 (zz 2) (G6 (mx (GA i)) fun a => GB i ↑a) (G6 B fun a => GB j (pm ↑p ↑a)) x = 2 * ∑ i_1, ∑ i_2, G6 M H x * (((mx (GA i) i_1 ⬝ᵥ fun i => (x i).ofLp i_2) - hk (fun a => GB i ↑a) i_2 i_1) * (((M i_1 - mx (GA i) i_1) ⬝ᵥ fun i => (x i).ofLp i_2) - (hk H i_2 i_1 - hk (fun a => GB i ↑a) i_2 i_1))) + Mol.potential x * G6 M H x - zz 2 * G6 M H x
    simp only [bi6,m]; congr 2; simp only [mul_sum]; refine sum_congr rfl fun a _ => sum_congr rfl fun k _ => ?_
    --> a : Fin 6;  x✝¹ : a ∈ univ;  k : Fin 3;  x✝ : k ∈ univ
    --> ⊢ 1 / 2 * (pD (e6 a k) (G6 (mx (GA i)) fun a => GB i ↑a) x * pD (e6 a k) (G6 B fun a => GB j (pm ↑p ↑a)) x) = 2 * (G6 M H x * (((mx (GA i) a ⬝ᵥ fun i => (x i).ofLp k) - hk (fun a => GB i ↑a) k a) * (((M a - mx (GA i) a) ⬝ᵥ fun i => (x i).ofLp k) - (hk H k a - hk (fun a => GB i ↑a) k a))))
    rw [G6d (A := mx (GA i)) (fun _ _ => GAs ..),G6d (A := B) (fun _ _ => GAs ..),← m,show M a-mx (GA i) a = B a by ext; /-> ⊢ (M a - mx (GA i) a) x✝ = B a x✝ -/ simp [M,B,mx],
      show hk H k a = hk (fun a => GB i a) k a+hk (fun a => GB j (pm p a)) k a by unfold hk; split_ifs <;> simp [H,eh]]; ring]
  have K : ∑ a, ∑ k, ((mx (GA i) a a-mx (GA i) a ⬝ᵥ (mx C).mulVec (mx (GA i) a))/2-(mx (GA i) a ⬝ᵥ (mx C).mulVec (hk H k)-hk (fun a => GB i a) k a)^2) =
      3/2*∑ a ∈ range 6, (GA i a a-∑ b ∈ range 6, GQ i a b*C a b)-∑ a ∈ range 6, (∑ b ∈ range 6, GA i a b*mu b-GB i a)^2 := by
    simp only [Fin.sum_univ_three,hk,Fin.reduceEq,if_true,if_false,u,GQ,sum_range]
    simp only [Matrix.mulVec,dotProduct,mx,Matrix.of_apply,Fin.sum_univ_six,Pi.zero_apply]; ring
  have cs : ∀ a b : Fin 6, C b a = C a b := fun a b => congrFun₂ G.sy.2 a b
  have V : q*∑ a, ((∑ b ∈ Iio a, ∫ x, 1/‖x a-x b‖*G6 M H x)-2*(∫ x, 1/‖x a-cB‖*G6 M H x)-4*(∫ x, 1/‖x a-cA‖*G6 M H x)) ≤
      c6*√π^18*∑ a ∈ range 6, (∑ b ∈ range a, cou (C a a+C b b-2*C a b) (mu a-mu b) w+cou (C a a) (mu a+5.286) (-2*w)+cou (C a a) (mu a-2.643) (-4*w)) := by
    rw [sum_range,mul_sum,mul_sum]; refine sum_le_sum fun a _ => ?_
    --> a : Fin 6;  x✝ : a ∈ univ
    --> ⊢ q * … ≤ c6 * √π ^ 18 * (∑ b ∈ range ↑a, cou (C ↑a ↑a + C b b - 2 * C (↑a) b) (mu ↑a - mu b) w + cou (C ↑a ↑a) (mu ↑a + 5.286) (-2 * w) + cou (C ↑a ↑a) (mu ↑a - 2.643) (-4 * w))
    have c1 := G.cb H (l := Pi.single a 1) (by simp) (-5.286) (fun x => x a-cB) (by fun_prop) (fun x k => by fin_cases k <;> simp [cB]) (-2*q) (C a a) (mu a+5.286) (-2*w) (by simp [mx]) (by simp [u]) (by rw [w']; /-> ⊢ -2 * (q * (1 / √D ^ 3 * rexp (H ⬝ᵥ Matrix.mulVec (mx C) H))) = -2 * q * (1 / √D ^ 3 * rexp (H ⬝ᵥ Matrix.mulVec (mx C) H)) -/ ring)
    --> c1 : -2 * q * ∫ (x : Cf 6), 1 / ‖x a - cB‖ * G6 M H x ≤ c6 * √π ^ 18 * cou (C ↑a ↑a) (mu ↑a + 5.286) (-2 * w)
    have c2 := G.cb H (l := Pi.single a 1) (by simp) 2.643 (fun x => x a-cA) (by fun_prop) (fun x k => by fin_cases k <;> simp [cA]) (-4*q) (C a a) (mu a-2.643) (-4*w) (by simp [mx]) (by simp [u]) (by rw [w']; /-> ⊢ -4 * (q * (1 / √D ^ 3 * rexp (H ⬝ᵥ Matrix.mulVec (mx C) H))) = -4 * q * (1 / √D ^ 3 * rexp (H ⬝ᵥ Matrix.mulVec (mx C) H)) -/ ring)
    --> c2 : -4 * q * ∫ (x : Cf 6), 1 / ‖x a - cA‖ * G6 M H x ≤ c6 * √π ^ 18 * cou (C ↑a ↑a) (mu ↑a - 2.643) (-4 * w)
    have c3 := sum_le_sum fun b (n : b ∈ Iio a) => G.cb H (l := Pi.single a 1-Pi.single b 1) (fun e => by simpa [(mem_Iio.1 n).ne'] using congrFun e a) 0 (fun x => x a-x b) (by fun_prop) (by simp) q (C a a+C b b-2*C a b) (mu a-mu b) w (by simp [mx,Matrix.mulVec_sub,cs a b]; ring) (by simp [u]) w'
    --> c3 : ∑ i < a, q * ∫ (x : Cf 6), 1 / ‖x a - x i‖ * G6 M H x ≤ ∑ i < a, c6 * √π ^ 18 * cou (C ↑a ↑a + C ↑i ↑i - 2 * C ↑a ↑i) (mu ↑a - mu ↑i) w
    rw [← mul_sum,← mul_sum] at c3; rw [← Nat.Iio_eq_range,← Fin.map_valEmbedding_Iio,sum_map]; simp only [Fin.valEmbedding_apply]; /-> c3 : q * ∑ i < a, … ≤ c6 * √π ^ 18 * ∑ i < a, …  ⊢ … ≤ c6 * √π ^ 18 * (∑ x < a, cou (C ↑a ↑a + C ↑x ↑x - 2 * C ↑a ↑x) (mu ↑a - mu ↑x) w + … + …) -/ linarith
  simp only [← mul_sum]; rw [K,e,G.ov,RR]
  linear_combination V+(3*∑ a ∈ range 6, (GA i a a-∑ b ∈ range 6, GQ i a b*C a b)-2*∑ a ∈ range 6, (∑ b ∈ range 6, GA i a b*mu b-GB i a)^2+8/7.929-zz 2)*z
def Sy (i : ℕ) : H6 := ∑ p : Fin 72, sg p • P6 (pr p) (Gi i)
lemma SyP (p : Fin 72) (i) : P6 (pr p) (Sy i) = sg p • Sy i := by
  have f := fun q : Fin 72 => F1 p p.2 q q.2
  --> f : ∀ (q : Fin 72), pmul ↑p ↑q < 72 ∧ pdiv (↑p) (pmul ↑p ↑q) = ↑q ∧ sg ↑q = sg ↑p * sg (pmul ↑p ↑q) ∧ ∀ a < 6, pinv (pmul ↑p ↑q) a = pinv (↑p) (pinv (↑q) a)
  simp only [Sy,map_sum,map_smul,smul_sum,smul_smul]
  --> ⊢ ∑ x, sg ↑x • (P6 (pr p)) ((P6 (pr x)) (Gi i)) = ∑ x, (sg ↑p * sg ↑x) • (P6 (pr x)) (Gi i)
  refine Fintype.sum_bijective (fun q : Fin 72 => (⟨pmul p q,(f q).1⟩ : Fin 72)) (Finite.injective_iff_bijective.1 fun a b e => Fin.ext (by rw [← (f a).2.1,Fin.mk.inj e,(f b).2.1])) _ _ fun q => ?_
  --> q : Fin 72
  --> ⊢ sg ↑q • (P6 (pr p)) ((P6 (pr q)) (Gi i)) = (sg ↑p * sg ↑⟨pmul ↑p ↑q, ⋯⟩) • (P6 (pr ⟨pmul ↑p ↑q, ⋯⟩)) (Gi i)
  rw [show pr ⟨pmul p q,(f q).1⟩ = pr p*pr q from Equiv.ext fun a => Fin.ext ((f q).2.2.2 a a.2)]; /-> ⊢ sg ↑q • (P6 (pr p)) ((P6 (pr q)) (Gi i)) = (sg ↑p * sg ↑⟨pmul ↑p ↑q, ⋯⟩) • (P6 (pr p * pr q)) (Gi i) -/ exact congrArg (· • P6 (pr p*pr q) (Gi i)) (f q).2.2.1
lemma upper : ∃ ψ, Mol.IsState ψ ∧ Mol.energy ψ ≤ zz 2 := by
  refine cutoff (∑ i ∈ range nG, GC i • Sy i) (fun a b n s x => ?_) ?_
  --> a b : Fin 6;  n : a ≠ b;  s : ↑a < 3 ↔ ↑b < 3;  x : Fin 6 → Space
  --> ⊢ ↑(∑ i ∈ range nG, GC i • Sy i) (x ∘ ⇑(Equiv.swap a b)) = -↑(∑ i ∈ range nG, GC i • Sy i) x
  · obtain ⟨l,g,e⟩ := ((F2 a a.2 b b.2).resolve_left (by omega)).resolve_left (by omega)
    --> l : psw ↑a ↑b < 72;  g : sg (psw ↑a ↑b) = -1
    --> e : ∀ c < 6, pinv (psw ↑a ↑b) c = if c = ↑a then ↑b else if c = ↑b then ↑a else c
    have : pr ⟨_,l⟩ = Equiv.swap a b := Equiv.ext fun c => Fin.ext ((e c c.2).trans (by rw [Equiv.swap_apply_def]; /-> c : Fin 6  ⊢ (if ↑c = ↑a then ↑b else if ↑c = ↑b then ↑a else ↑c) = ↑(if c = a then b else if c = b then a else c) -/ split_ifs <;> omega))
    --> this : pr ⟨psw ↑a ↑b, l⟩ = Equiv.swap a b
    have k : ∀ i, (Sy i).1 (x ∘ Equiv.swap a b) = -(Sy i).1 x := fun i => by simpa [this,P6_ap,g] using congrArg (·.1 x) (SyP ⟨_,l⟩ i)
    simp [k]
  --> ⊢ ((bf (zz 2)) (∑ i ∈ range nG, GC i • Sy i)) (∑ i ∈ range nG, GC i • Sy i) < 0
  have k : ∀ i < nG, ∀ j < i+1, GC i*bf (zz 2) (Sy i) (Sy j)*GC j ≤ 72*(c6*√π^18)*∑ p ∈ range 72, elt i j p := fun i a j b => by
    --> i : ℕ;  a : i < nG;  j : ℕ;  b : j < i + 1
    --> ⊢ GC i * ((bf (zz 2)) (Sy i)) (Sy j) * GC j ≤ 72 * (c6 * √π ^ 18) * ∑ p ∈ range 72, elt i j p
    have : ∀ p : Fin 72, sg p*bf (zz 2) (P6 (pr p) (Gi i)) (Sy j) = bf (zz 2) (Gi i) (Sy j) := fun p => by rw [← bfP _ (pr p) (Gi i),SyP]; /-> p : Fin 72  ⊢ sg ↑p * ((bf (zz 2)) ((P6 (pr p)) (Gi i))) (Sy j) = ((bf (zz 2)) ((P6 (pr p)) (Gi i))) (sg ↑p • Sy j) -/ bil
    have s := sum_le_sum fun p (_ : p ∈ univ) => elt_le a b p
    --> s : ∑ i_1, GC i * GC j * sg ↑i_1 * ((bf (zz 2)) (Gi i)) ((P6 (pr i_1)) (Gi j)) ≤ ∑ i_1, c6 * √π ^ 18 * elt i j ↑i_1
    rw [Sy]; bil; simp only [this]; rw [sum_const,Sy]; bil
    --> ⊢ (GC i * #univ • ∑ x, sg ↑x * ((bf (zz 2)) (Gi i)) ((P6 (pr x)) (Gi j))) * GC j ≤ …
    simp only [mul_assoc,← mul_sum] at s; simp only [sum_range,card_univ,Fintype.card_fin,nsmul_eq_mul]; push_cast; /-> s : GC i * (GC j * ∑ i_1, sg ↑i_1 * …) ≤ c6 * (√π ^ 18 * ∑ i_1, elt i j ↑i_1)  ⊢ GC i * (72 * …) * GC j ≤ 72 * (c6 * √π ^ 18) * ∑ i_1, elt i j ↑i_1 -/ linarith
  have p : 0 < 72*(c6*√π^18) := by have := c6p; /-> this : 0 < c6 -/ positivity
  rw [bsum',tri_sum _ _ fun i _ j _ => by rw [show bf _ (Sy i) (Sy j) = bf _ (Sy j) (Sy i) from bf0s ..]; /-> i : ℕ;  x✝¹ : i < nG;  j : ℕ;  x✝ : j < nG  ⊢ GC i * ((bf (zz 2)) (Sy j)) (Sy i) * GC j = GC j * ((bf (zz 2)) (Sy j)) (Sy i) * GC i -/ ring]
  --> ⊢ ∑ i ∈ range nG, (2 * ∑ j ∈ range i, GC i * ((bf (zz 2)) (Sy i)) (Sy j) * GC j + GC i * ((bf (zz 2)) (Sy i)) (Sy i) * GC i) < 0
  refine lt_of_le_of_lt ?_ (mul_neg_of_pos_of_neg p F4)
  --> ⊢ … ≤ 72 * (c6 * √π ^ 18) * ∑ i ∈ range nG, (∑ j ∈ range i, 2 * ∑ p ∈ range 72, elt i j p + ∑ p ∈ range 72, elt i i p)
  rw [mul_sum]; refine sum_le_sum fun i m => ?_; rw [mem_range] at m
  --> i : ℕ;  m : i < nG  ⊢ … + … ≤ 72 * (c6 * √π ^ 18) * …
  have := sum_le_sum fun j (n : j ∈ range i) => k i m j (by simp at n; /-> j : ℕ;  n : j < i  ⊢ j < i + 1 -/ omega)
  --> this : ∑ i_1 ∈ range i, GC i * ((bf (zz 2)) (Sy i)) (Sy i_1) * GC i_1 ≤ ∑ i_1 ∈ range i, 72 * (c6 * √π ^ 18) * ∑ p ∈ range 72, elt i i_1 p
  rw [← mul_sum] at this ⊢; /-> this : … ≤ 72 * (c6 * √π ^ 18) * ∑ i_1 ∈ range i, ∑ p ∈ range 72, elt i i_1 p  ⊢ … ≤ 72 * (c6 * √π ^ 18) * (2 * ∑ i_1 ∈ range i, ∑ p ∈ range 72, elt i i_1 p + ∑ p ∈ range 72, elt i i p) -/ linarith [k i m i (by omega)]
end Upper
end
theorem main : Facts → Claim (-17.614394) ∧ ¬Claim (-17.568199) := by
  intro h
  --> h : Facts
  have : Fact Facts := ⟨h⟩
  obtain ⟨ψ,s,e⟩ := _root_.upper
  --> ψ : (Fin 6 → Space) → ℝ;  s : Mol.IsState ψ;  e : Mol.energy ψ ≤ Numerics.zz 2
  have b : ∀ x ∈ Mol.energy '' {ψ | Mol.IsState ψ}, (-17.614394:ℝ) ≤ x := by
    rintro _ ⟨φ,p,rfl⟩; /-> φ : (Fin 6 → Space) → ℝ;  p : φ ∈ {ψ | Mol.IsState ψ}  ⊢ -17.614394 ≤ Mol.energy φ -/ exact le_trans F13.1 (_root_.lower p)
  exact ⟨le_csInf ⟨_,ψ,s,rfl⟩ b,not_le.2 (((csInf_le ⟨_,b⟩ ⟨ψ,s,rfl⟩).trans e).trans_lt F13.2)⟩
end
```
